# Confined C₃H₄O₃: bounds proved in Lean

## Problem

I want rigorous lower and upper bounds on the ground-state energy of pyruvic acid (C₃H₄O₃) under confinement, in hartree. A hard wall, on which the wave function vanishes, keeps the electrons between the planes x = ±3 bohr. Otherwise the Hamiltonian is the nonrelativistic Coulomb one, with fixed point nuclei, and the energy includes their repulsion. The Lean file below gives their positions in bohr.

## Result

The exact value is between -354.164 and -339.6732. The bounds differ by 4.1% of the size of the lower one.

## The claim in Lean 4

```lean
import Mathlib

open MeasureTheory

abbrev Space := EuclideanSpace ℝ (Fin 3)

/-- `N` quantum particles: their masses, their potential energy, and a condition on their wave function. -/
structure Particles (N : ℕ) where
  mass : Fin N → ℝ
  potential : (Fin N → Space) → ℝ
  Allowed : ((Fin N → Space) → ℝ) → Prop

def Particles.IsState {N : ℕ} (S : Particles N) (ψ : (Fin N → Space) → ℝ) : Prop :=
  ContDiff ℝ (⊤ : ℕ∞) ψ ∧ HasCompactSupport ψ ∧ S.Allowed ψ ∧ ∫ x, ψ x ^ 2 = 1

noncomputable def kinetic {N : ℕ} (mass : Fin N → ℝ) (ψ : (Fin N → Space) → ℝ)
    (x : Fin N → Space) : ℝ :=
  ∑ i, ∑ k, fderiv ℝ ψ x (Pi.single i (EuclideanSpace.single k 1)) ^ 2 / (2 * mass i)

noncomputable def Particles.energy {N : ℕ} (S : Particles N) (ψ : (Fin N → Space) → ℝ) : ℝ :=
  ∫ x, (kinetic S.mass ψ x + S.potential x * ψ x ^ 2)

noncomputable def Particles.groundEnergy {N : ℕ} (S : Particles N) : ℝ :=
  sInf (S.energy '' {ψ | S.IsState ψ})

/-- The Pauli principle for electrons, of which the first `up` have spin up and the rest spin down. -/
def Pauli {N : ℕ} (up : ℕ) (ψ : (Fin N → Space) → ℝ) : Prop :=
  ∀ i j : Fin N, i ≠ j → (i.val < up ↔ j.val < up) → ∀ x, ψ (x ∘ Equiv.swap i j) = -ψ x

/-- The Coulomb energy of electrons at `x`, among nuclei given as (charge, position). -/
noncomputable def coulomb {N : ℕ} (nuclei : List (ℝ × Space)) (x : Fin N → Space) : ℝ :=
  ∑ i, ((∑ j ∈ Finset.Iio i, 1 / ‖x i - x j‖) - (nuclei.map fun n => n.1 / ‖x i - n.2‖).sum)

/-- The Coulomb repulsion of the nuclei, with each pair counted once. -/
noncomputable def nuclearRepulsion : List (ℝ × Space) → ℝ
  | [] => 0
  | n :: rest => (rest.map fun m => n.1 * m.1 / ‖n.2 - m.2‖).sum + nuclearRepulsion rest

/-- `N` electrons, `up` of them with spin up, among fixed nuclei. -/
noncomputable def molecule (N up : ℕ) (nuclei : List (ℝ × Space)) : Particles N where
  mass _ := 1
  potential x := coulomb nuclei x + nuclearRepulsion nuclei
  Allowed := Pauli up

/-- The same particles, with a further condition on their wave function. -/
def Particles.restrict {N : ℕ} (S : Particles N) (P : ((Fin N → Space) → ℝ) → Prop) : Particles N :=
  { S with Allowed := fun ψ => S.Allowed ψ ∧ P ψ }

/-- The same particles, with `V` added to their potential energy. -/
def Particles.perturb {N : ℕ} (S : Particles N) (V : (Fin N → Space) → ℝ) : Particles N :=
  { S with potential := fun x => S.potential x + V x }

/-- The energy levels, by the min-max principle. They are counted from 0, with multiplicity. -/
noncomputable def Particles.level {N : ℕ} (S : Particles N) (k : ℕ) : ℝ :=
  sInf {E | ∃ ψ : Fin (k + 1) → (Fin N → Space) → ℝ, ∀ c : Fin (k + 1) → ℝ, ∑ a, c a ^ 2 = 1 →
    S.IsState (∑ a, c a • ψ a) ∧ S.energy (∑ a, c a • ψ a) ≤ E}

noncomputable def mean {N : ℕ} (f ψ : (Fin N → Space) → ℝ) : ℝ :=
  ∫ x, f x * ψ x ^ 2

/-- The value of `A` in the ground state, or its least value if there are several: the lower limit of
`A ψ` as the energy of `ψ` tends to the lowest. -/
noncomputable def Particles.groundValue {N : ℕ} (S : Particles N) (A : ((Fin N → Space) → ℝ) → ℝ) : ℝ :=
  sSup {a | ∃ ε > 0, ∀ ψ, S.IsState ψ → S.energy ψ ≤ S.groundEnergy + ε → a ≤ A ψ}

/-- The same particles, kept inside `region` by a hard wall. -/
def Particles.confine {N : ℕ} (S : Particles N) (region : Set Space) : Particles N :=
  S.restrict fun ψ => ∀ x, ψ x ≠ 0 → ∀ i, x i ∈ region

noncomputable def nuclei : List (ℝ × Space) :=
  [(6, !₂[0.006, -1.511, 3.256]), (6, !₂[-0.001, 0.576, 1.353]), (8, !₂[-0.008, 2.796, 1.817]),
   (6, !₂[0, -0.399, -1.398]), (8, !₂[-0.009, -2.604, -1.953]), (8, !₂[0.009, 1.471, -3.059]),
   (1, !₂[-1.621, -2.727, 2.934]), (1, !₂[-0.033, -0.749, 5.161]), (1, !₂[1.685, -2.668, 2.983]),
   (1, !₂[0.004, 0.84, -4.784])]

def region : Set Space :=
  {r | |r 0| < 3}

noncomputable def quantity : ℝ :=
  ((molecule 46 23 nuclei).confine region).groundEnergy

def Claim (bound : ℝ) : Prop :=
  bound ≤ quantity
```

## Numerical facts

These assertions were checked in ball arithmetic. The proof assumes them, as the proposition `Facts` about exact real numbers, with their definitions in the namespace `Numerics`. A body of `...` stands for an array in the certificate.

```python
# Left out here: 61 repetitive lines, which define qm_gauss_derivative, qm_gauss_coefficient, qm_boys_down, qm_hermite_coulomb, qm_oscillator, qm_cell, qm_below_gaussian, qm_below_shell, qm_below_soft, qm_below_power, qm_below_poles, qm_eliminate.

def hrec(n: Nat, t: Nat, p: Real, x: Real, a: Real, b: Real) -> Real:
    return b if n == 0 else hrec(n - 1, t + 1, p, x, b, p * (x * b + t * a))

def hpol(t: Nat, p: Real, x: Real) -> Real:
    return 1 if t == 0 else hrec(t - 1, 1, p, x, 1, p * x)

def hder(t: Nat, p: Real, x: Real) -> Real:
    return hpol(t, -2 * p, x) * exp(-p * x ** 2)

def sgn(n: Nat, x: Real) -> Real:
    return x if n % 2 == 0 else -x

def ecf(i: Nat, j: Nat, t: Nat, a: Real) -> Real:
    return 0 if i + j < t else (
        ecf(i - 1, j, t, a) + (0 if t == 0 else a * ecf(i - 1, j, t - 1, a))
    ) if i > 0 else (
        -ecf(i, j - 1, t, a) + (0 if t == 0 else (1 - a) * ecf(i, j - 1, t - 1, a))
    ) if j > 0 else 1

def mid(a: Real, A: Real, b: Real, B: Real) -> Real:
    return (a * A + b * B) / (a + b)

def pex(i: Nat, a: Real, A: Real, j: Nat, b: Real, B: Real, t: Nat) -> Real:
    return 0 if i + j < t else ecf(i, j, t, a / (a + b)) * hder(i + j - t, a * b / (a + b), A - B)

def ov1(i: Nat, a: Real, A: Real, j: Nat, b: Real, B: Real) -> Real:
    return sgn(j, sqrt(pi / (a + b)) * hder(i + j, a * b / (a + b), A - B))

def nlf(L: Nat) -> Nat:
    return (L + 1) * (L + 2) * (L + 3) // 6

def mon(m: Nat, k: Nat) -> Nat: ...

def nucZ(a: Nat) -> Real:
    return real(6) if a == 0 else real(6) if a == 1 else real(8) if a == 2 else real(6) if a == 3 else real(8) if a == 4 else real(8) if a == 5 else real(1)

def pick(k: Nat, x: Real, y: Real, z: Real) -> Real:
    return x if k == 0 else y if k == 1 else z

@table(10, 3)
def nucX(a: Nat, k: Nat) -> Real:
    return (pick(k, 0.006, -1.511, 3.256) if a == 0 else pick(k, -0.001, 0.576, 1.353) if a == 1 else pick(k, -0.008, 2.796, 1.817) if a == 2
        else pick(k, 0, -0.399, -1.398) if a == 3 else pick(k, -0.009, -2.604, -1.953) if a == 4 else pick(k, 0.009, 1.471, -3.059) if a == 5
        else pick(k, -1.621, -2.727, 2.934) if a == 6 else pick(k, -0.033, -0.749, 5.161) if a == 7 else pick(k, 1.685, -2.668, 2.983) if a == 8
        else pick(k, 0.004, 0.84, -4.784))

assert all(mon(m, 0) + mon(m, 1) + mon(m, 2) <= L for L in range(6) for m in range(nlf(L)))

def ov3(m: Nat, a: Real, x: Real, y: Real, z: Real, n: Nat, b: Real, X: Real, Y: Real, Z: Real) -> Real:
    return ov1(mon(m, 0), a, x, mon(n, 0), b, X) * ov1(mon(m, 1), a, y, mon(n, 1), b, Y) * ov1(mon(m, 2), a, z, mon(n, 2), b, Z)
def kin3(m: Nat, a: Real, x: Real, y: Real, z: Real, n: Nat, b: Real, X: Real, Y: Real, Z: Real) -> Real:
    t = ov1(mon(m, 0), a, x, mon(n, 0), b, X)
    u = ov1(mon(m, 1), a, y, mon(n, 1), b, Y)
    v = ov1(mon(m, 2), a, z, mon(n, 2), b, Z)
    return (ov1(mon(m, 0) + 1, a, x, mon(n, 0) + 1, b, X) * u * v + t * ov1(mon(m, 1) + 1, a, y, mon(n, 1) + 1, b, Y) * v + t * u * ov1(mon(m, 2) + 1, a, z, mon(n, 2) + 1, b, Z)) / 2
def cou3(t: Nat, u: Nat, v: Nat, d: Nat, a: Real, b: Real, x: Real, y: Real, z: Real) -> Real:
    return 2 * pi ** 2 * sqrt(pi / (a + b)) / (a * b) * sgn(d, qm_hermite_coulomb(a * b / (a + b), t, u, v, x, y, z))
def gfac(c: Real, a: Real, b: Real, x: Real, y: Real, z: Real) -> Real:
    return c * (sqrt(pi / (a + b)) ** 3 * exp(-(a * b / (a + b)) * (x ** 2 + y ** 2 + z ** 2)))
def posv(x: Real) -> Real:
    return x if 0.0000001 < x else 0.0000001
def kron(i: Nat, j: Nat, x: Real) -> Real:
    return x if i == j else 0
enuc = sum(nucZ(a) * nucZ(b) / sqrt(sum((nucX(a, k) - nucX(b, k)) ** 2 for k in range(3))) for a in range(10) for b in range(a))

def kid(i: Nat, k: Nat, x: Real, h: Real) -> Real:
    return x - h if i // 2 ** k % 2 == 0 else x + h

def gap2(d: Real, h: Real) -> Real:
    return max(abs(d) - h, 0) ** 2

# A constant below c exp(-a |r|^2) on the cube with centre (x, y, z) and half width h.
def flat(c: Real, a: Real, x: Real, y: Real, z: Real, h: Real) -> Real:
    return 0 if 0 <= c and 0 < a else c * exp(-a * (gap2(x, h) + gap2(y, h) + gap2(z, h)))

def outside(c: Real, a: Real, x: Real, y: Real, z: Real, R: Real) -> Real:
    return 0 if 0 <= c and 0 < a else c * exp(-a * max(R - max(abs(x), max(abs(y), abs(z))), 0) ** 2)

# The value g at the centre, if the function is to be bounded by its tangent, and otherwise 0.
def tang(c: Real, a: Real, x: Real, y: Real, z: Real, m: Real) -> Real:
    return c * exp(-a * (x * x + y * y + z * z)) if m < 0.99999 else 0

def lift(c: Real, a: Real, x: Real, y: Real, z: Real, h: Real, m: Real, g: Real) -> Real:
    return (g * (1 - 3 * abs(a) * h * h) if 0 <= c else g * (1 + m * m * (0.5 + m * 0.25))) if m < 0.99999 else flat(c, a, x, y, z, h)

def spread(a: Real, x: Real, y: Real, z: Real, h: Real) -> Real:
    return 2 * abs(a) * h * (abs(x) + abs(y) + abs(z))

def prodlow(a: Real, b: Real, c: Real, d: Real, A: Real, B: Real, C: Real, D: Real, h: Real) -> Real:
    s = h * (abs(b) + abs(c) + abs(d))
    S = h * (abs(B) + abs(C) + abs(D))
    return min(min(a - s, A - S), a * A - h * (abs(a * B + A * b) + abs(a * C + A * c) + abs(a * D + A * d)) - s * S - 1)

def nea0(i: Nat) -> Real: ...
def nec(i: Nat) -> Real: ...
def nsf0() -> Nat: ...
def ntt0() -> Nat: ...
def eea0(i: Nat) -> Real: ...
def eec(i: Nat) -> Real: ...
def ndd0() -> Nat: ...
def mu0() -> Real: ...
def hy() -> Real: ...
def neps() -> Real: ...
def eeps() -> Real: ...
def isa(i: Nat) -> Real: ...
def isc(i: Nat) -> Real: ...
def isn() -> Nat: ...
def ida(i: Nat) -> Real: ...
def idc(i: Nat) -> Real: ...
def idn() -> Nat: ...
def mesh(i: Nat, j: Nat) -> Real: ...
def meshn(i: Nat) -> Nat: ...

nsf = nsf0()
ntt = ntt0()
ndd = ndd0()
def nea(j: Nat) -> Real:
    return posv(nea0(j))
def eea(j: Nat) -> Real:
    return posv(eea0(j))
@table(meshn(0), 9)
def rad0(i: Nat, k: Nat) -> Real:
    return qm_below_poles(hy(), -1, 8, mesh(0, i), mesh(0, i + 1), k) + qm_below_soft(1, mu0(), 8, mesh(0, i), mesh(0, i + 1), k) + sum(qm_below_gaussian(nec(j), nea(j), 8, mesh(0, i), mesh(0, i + 1), k) for j in range(nsf + ntt))
@table(meshn(1), 9)
def rad1(i: Nat, k: Nat) -> Real:
    return qm_below_poles(0, 1, 8, mesh(1, i), mesh(1, i + 1), k) + qm_below_soft(-1, mu0(), 8, mesh(1, i), mesh(1, i + 1), k) + sum(qm_below_gaussian(-eec(j), eea(j), 8, mesh(1, i), mesh(1, i + 1), k) for j in range(6 + ndd))
@table(meshn(2), 9)
def rad2(i: Nat, k: Nat) -> Real:
    return sum(qm_below_gaussian(0 if j + l == 0 else nec(nsf + j) * isc(l), nea(nsf + j) + isa(l), 8, mesh(2, i), mesh(2, i + 1), k) for j in range(ntt) for l in range(isn()))
@table(meshn(3), 9)
def rad3(i: Nat, k: Nat) -> Real:
    return sum(qm_below_gaussian(0 if j + l == 0 else eec(6 + j) * idc(l), eea(6 + j) + ida(l), 8, mesh(3, i), mesh(3, i + 1), k) for j in range(ndd) for l in range(idn()))
assert all(0 < meshn(c) and mesh(c, 0) == 0 and mesh(c, meshn(c)) == 0 for c in range(4))
assert 0 < hy() and all(0 < nec(nsf + j) for j in range(ntt)) and all(0 < eec(j) for j in range(6 + ndd))
assert all(-neps() <= rad0(i, 0) + sum(min(0, rad0(i, k + 1)) for k in range(8)) for i in range(meshn(0)))
assert all(-eeps() <= rad1(i, 0) + sum(min(0, rad1(i, k + 1)) for k in range(8)) for i in range(meshn(1)))
assert all(1 - nec(nsf + 0) * isc(0) <= rad2(i, 0) + sum(min(0, rad2(i, k + 1)) for k in range(8)) for i in range(meshn(2)))
assert all(1 - eec(6 + 0) * idc(0) <= rad3(i, 0) + sum(min(0, rad3(i, k + 1)) for k in range(8)) for i in range(meshn(3)))
def sn0() -> Nat: ...
def sa0(i: Nat) -> Real: ...
def sA(i: Nat, j: Nat) -> Real: ...
def sC(i: Nat) -> Real: ...
def wn0() -> Nat: ...
def wa0(i: Nat) -> Real: ...
def wA(i: Nat, j: Nat) -> Real: ...
def wnet(i: Nat) -> Real: ...
def gam() -> Real: ...
def weta() -> Real: ...
def gap3() -> Real: ...
def nth0() -> Nat: ...
def tha0(i: Nat, j: Nat) -> Real: ...
def thA(i: Nat, j: Nat, k: Nat) -> Real: ...
def thc(i: Nat, j: Nat) -> Real: ...
def thf(i: Nat) -> Real: ...
def omn(i: Nat) -> Nat: ...
def omo(i: Nat) -> Nat: ...
def oma0(i: Nat) -> Real: ...
def omA0(i: Nat, j: Nat) -> Real: ...
def omc0(i: Nat) -> Real: ...
def tn() -> Nat: ...
def ttag(i: Nat) -> Nat: ...
def tch(i: Nat) -> Nat: ...
def tG(i: Nat, j: Nat) -> Real: ...
def tof(i: Nat, j: Nat) -> Nat: ...
def tcn(i: Nat, j: Nat) -> Nat: ...
def tix(i: Nat) -> Nat: ...

sn = sn0()
nth = nth0()
gn = 10 * ntt + sn + wn0()
@table(sn)
def sa(j: Nat) -> Real:
    return posv(sa0(j))
@table(10 * ntt)
def uta(e: Nat) -> Real:
    return nea(nsf + e % ntt)
@table(10 * ntt, 3)
def utA(e: Nat, k: Nat) -> Real:
    return nucX(e // ntt, k)
@table(10 * ntt)
def utc(e: Nat) -> Real:
    return nucZ(e // ntt) * nec(nsf + e % ntt)
@table(gn)
def ga(j: Nat) -> Real:
    return uta(j) if j < 10 * ntt else sa(j - 10 * ntt) if j < 10 * ntt + sn else posv(wa0(j - (10 * ntt + sn)))
@table(gn, 3)
def gA(j: Nat, k: Nat) -> Real:
    return utA(j, k) if j < 10 * ntt else sA(j - 10 * ntt, k) if j < 10 * ntt + sn else wA(j - (10 * ntt + sn), k)
def gpot(j: Nat) -> Real:
    return (1 + gam()) * utc(j) if j < 10 * ntt else sC(j - 10 * ntt) if j < 10 * ntt + sn else 0
@table(gn)
def gu(j: Nat) -> Real:
    return wnet(j) + gpot(j)
def tha(t: Nat, j: Nat) -> Real:
    return posv(tha0(t, j))
def oma(t: Nat, e: Nat) -> Real:
    return oma0(omo(t) + e)
def omA(t: Nat, e: Nat, k: Nat) -> Real:
    return omA0(omo(t) + e, k)
def omc(t: Nat, e: Nat) -> Real:
    return omc0(omo(t) + e)
@table(8, 2)
def qn(k: Nat, b: Nat) -> Nat:
    return (gn if b == 0 else 0) if k < 2 else nth if b == 0 else omn(k - 2)
@table(8, 2)
def qf(k: Nat, b: Nat) -> Real:
    return ((1 + gap3() if k == 0 else 1 + weta()) if b == 0 else 1) if k < 2 else thf(k - 2) if b == 0 else 0
@table(8, 2, gn)
def qa(k: Nat, b: Nat, j: Nat) -> Real:
    return 0 if qn(k, b) <= j else ga(j) if k < 2 else tha(k - 2, j) if b == 0 else oma(k - 2, j)
@table(8, 2, gn, 3)
def qA(k: Nat, b: Nat, j: Nat, d: Nat) -> Real:
    return 0 if qn(k, b) <= j else gA(j, d) if k < 2 else thA(k - 2, j, d) if b == 0 else omA(k - 2, j, d)
@table(8, 2, gn)
def qc(k: Nat, b: Nat, j: Nat) -> Real:
    return 0 if qn(k, b) <= j else (wnet(j) if k == 0 else -(gu(j) / ga(j))) if k < 2 else thc(k - 2, j) if b == 0 else omc(k - 2, j)
@table(8, 2, gn)
def qa2(k: Nat, b: Nat, j: Nat) -> Real:
    return 2 * abs(qa(k, b, j))
@table(8, 2, gn)
def qa3(k: Nat, b: Nat, j: Nat) -> Real:
    return 3 * abs(qa(k, b, j))
def lift2(c: Real, a: Real, b: Real, x: Real, y: Real, z: Real, h: Real, m: Real, g: Real) -> Real:
    return (g * (1 - b * h * h) if 0 <= c else g * (1 + m * m * (0.5 + m * 0.25))) if m < 0.99999 else flat(c, a, x, y, z, h)
def qleaf(c: Nat, f: Real, g: Real, x: Real, y: Real, z: Real, h: Real) -> Real:
    k = ttag(c)
    @table(tcn(c, 0))
    def I0(j: Nat) -> Nat:
        return tix(tof(c, 0) + j)
    @table(tcn(c, 0))
    def X0(j: Nat) -> Real:
        return x - qA(k, 0, I0(j), 0)
    @table(tcn(c, 0))
    def Y0(j: Nat) -> Real:
        return y - qA(k, 0, I0(j), 1)
    @table(tcn(c, 0))
    def Z0(j: Nat) -> Real:
        return z - qA(k, 0, I0(j), 2)
    @table(tcn(c, 0))
    def M0(j: Nat) -> Real:
        return qa2(k, 0, I0(j)) * h * (abs(X0(j)) + abs(Y0(j)) + abs(Z0(j)))
    @table(tcn(c, 0))
    def G0(j: Nat) -> Real:
        return tang(qc(k, 0, I0(j)), qa(k, 0, I0(j)), X0(j), Y0(j), Z0(j), M0(j))
    @table(tcn(c, 0))
    def A0(j: Nat) -> Real:
        return qa(k, 0, I0(j)) * G0(j)
    @table(tcn(c, 1))
    def I1(j: Nat) -> Nat:
        return tix(tof(c, 1) + j)
    @table(tcn(c, 1))
    def X1(j: Nat) -> Real:
        return x - qA(k, 1, I1(j), 0)
    @table(tcn(c, 1))
    def Y1(j: Nat) -> Real:
        return y - qA(k, 1, I1(j), 1)
    @table(tcn(c, 1))
    def Z1(j: Nat) -> Real:
        return z - qA(k, 1, I1(j), 2)
    @table(tcn(c, 1))
    def M1(j: Nat) -> Real:
        return qa2(k, 1, I1(j)) * h * (abs(X1(j)) + abs(Y1(j)) + abs(Z1(j)))
    @table(tcn(c, 1))
    def G1(j: Nat) -> Real:
        return tang(qc(k, 1, I1(j)), qa(k, 1, I1(j)), X1(j), Y1(j), Z1(j), M1(j))
    @table(tcn(c, 1))
    def A1(j: Nat) -> Real:
        return qa(k, 1, I1(j)) * G1(j)
    return prodlow(f + sum(lift2(qc(k, 0, I0(j)), qa(k, 0, I0(j)), qa3(k, 0, I0(j)), X0(j), Y0(j), Z0(j), h, M0(j), G0(j)) for j in range(tcn(c, 0))), -2 * sum(A0(j) * X0(j) for j in range(tcn(c, 0))), -2 * sum(A0(j) * Y0(j) for j in range(tcn(c, 0))), -2 * sum(A0(j) * Z0(j) for j in range(tcn(c, 0))), g + sum(lift2(qc(k, 1, I1(j)), qa(k, 1, I1(j)), qa3(k, 1, I1(j)), X1(j), Y1(j), Z1(j), h, M1(j), G1(j)) for j in range(tcn(c, 1))), -2 * sum(A1(j) * X1(j) for j in range(tcn(c, 1))), -2 * sum(A1(j) * Y1(j) for j in range(tcn(c, 1))), -2 * sum(A1(j) * Z1(j) for j in range(tcn(c, 1))), h)
def qoct(d: Nat, c: Nat, f: Real, g: Real, x: Real, y: Real, z: Real, h: Real) -> Nat:
    return 0 if 0 < qleaf(c, f, g, x, y, z, h) else 1 if d == 0 else sum(qoct(d - 1, c, f, g, kid(i, 0, x, h / 2), kid(i, 1, y, h / 2), kid(i, 2, z, h / 2), h / 2) for i in range(8))
def qflat(c: Nat, b: Nat, j: Nat) -> Real:
    return flat(qc(ttag(c), b, j), qa(ttag(c), b, j), tG(c, 0) - qA(ttag(c), b, j, 0), tG(c, 1) - qA(ttag(c), b, j, 1), tG(c, 2) - qA(ttag(c), b, j, 2), tG(c, 3))
def qfar(c: Nat, b: Nat) -> Real:
    return qf(ttag(c), b) + (sum(qflat(c, b, j) for j in range(qn(ttag(c), b))) - sum(qflat(c, b, tix(tof(c, b) + j)) for j in range(tcn(c, b))))
def qout(k: Nat, b: Nat) -> Real:
    return qf(k, b) + sum(outside(qc(k, b, j), qa(k, b, j), qA(k, b, j, 0), qA(k, b, j, 1), qA(k, b, j, 2), tG(k, 3)) for j in range(qn(k, b)))
assert all(0 <= qc(k, b, j) or 0 <= qa(k, b, j) for k in range(8) for b in range(2) for j in range(qn(k, b)))
assert all(k < tn() and ttag(k) == k and tG(k, 0) == 0 and tG(k, 1) == 0 and tG(k, 2) == 0 and 0 <= qout(k, 0) and 0 <= qout(k, 1) and 1 <= qout(k, 0) * qout(k, 1) for k in range(8))
assert all(tch(c) == 0 or (c < tch(c) and tch(c) + 8 <= tn() and all(ttag(tch(c) + i) == ttag(c) and tG(tch(c) + i, 3) == tG(c, 3) / 2 and all(tG(tch(c) + i, k) == kid(i, k, tG(c, k), tG(c, 3) / 2) for k in range(3)) for i in range(8))) for c in range(tn()))
assert all(ttag(c) < 8 and all(all(tix(tof(c, b) + j) < qn(ttag(c), b) for j in range(tcn(c, b))) and all(tix(tof(c, b) + j) < tix(tof(c, b) + (j + 1)) for j in range(tcn(c, b) - 1)) for b in range(2)) for c in range(tn()))
assert all(tch(c) != 0 or qoct(34, c, qfar(c, 0), qfar(c, 1), tG(c, 0), tG(c, 1), tG(c, 2), tG(c, 3)) == 0 for c in range(tn()))
assert all(0 <= nea(nsf + j) + isa(l) for j in range(ntt) for l in range(isn())) and all(0 <= eea(6 + j) + ida(l) for j in range(ndd) for l in range(idn())) and (0 < ntt and 0 < isn() and nea(nsf + 0) + isa(0) == 0) and (0 < ndd and 0 < idn() and eea(6 + 0) + ida(0) == 0)

def lad(i: Nat) -> Real: ...
def bek(i: Nat) -> Nat: ...
def bec(i: Nat) -> Nat: ...
def cen(i: Nat, j: Nat) -> Real: ...
def bL0(i: Nat) -> Nat: ...
def psh(i: Nat) -> Nat: ...
def pmi(i: Nat) -> Nat: ...
def bM0() -> Nat: ...
def bns0() -> Nat: ...
def bnp0() -> Nat: ...
def bnr0() -> Nat: ...
def bps(i: Nat) -> Nat: ...
def bpr(i: Nat) -> Nat: ...
def bpz(i: Nat, j: Nat) -> Nat: ...
def brow(i: Nat) -> Nat: ...
def brz(i: Nat) -> Nat: ...
def brn(i: Nat) -> Nat: ...
def s2j(i: Nat) -> Nat: ...
def s2k(i: Nat) -> Nat: ...
def Psi(i: Nat, j: Nat) -> Real: ...

bM = bM0()
bns = bns0()
bnp = bnp0()
bnr = bnr0()
@table(bns)
def bea(s: Nat) -> Real:
    return posv(lad(bek(s)))
@table(bns, 3)
def bA(s: Nat, k: Nat) -> Real:
    return cen(bec(s), k)
@table(bns)
def bL(s: Nat) -> Nat:
    return min(bL0(s), 4)
@table(bns, bns, 3)
def bmid(s: Nat, r: Nat, k: Nat) -> Real:
    return mid(bea(s), bA(s, k), bea(r), bA(r, k))
def trin(n: Nat) -> Nat:
    return sum(j + 1 for j in range(n))
s2n = trin(sn)
assert all(pmi(p) < nlf(bL(psh(p))) and psh(p) < bns and all(psh(q) <= psh(p) for q in range(p + 1)) for p in range(bM))
assert all(bps(bpz(s, r)) == s and bpr(bpz(s, r)) == r and all(brz(brow(bpz(s, r)) + n) == bpz(s, r) and brn(brow(bpz(s, r)) + n) == n for n in range(bL(s) + bL(r) + 1)) for s in range(bns) for r in range(s + 1))
assert all(s2j(trin(j) + k) == j and s2k(trin(j) + k) == k for j in range(sn) for k in range(j + 1))
@table(bns, bns, 3, 5, 5, 9)
def bPE(s: Nat, r: Nat, k: Nat, i: Nat, j: Nat, t: Nat) -> Real:
    return 0 if bL(s) < i or bL(r) < j else pex(i, bea(s), bA(s, k), j, bea(r), bA(r, k), t)
@table(bM, bM)
def SSP(p: Nat, q: Nat) -> Real:
    return ov3(pmi(p), bea(psh(p)), bA(psh(p), 0), bA(psh(p), 1), bA(psh(p), 2), pmi(q), bea(psh(q)), bA(psh(q), 0), bA(psh(q), 1), bA(psh(q), 2)) if q <= p else 0
@table(bM, bM)
def SS(p: Nat, q: Nat) -> Real:
    return SSP(max(p, q), min(p, q))
@table(bM, bM)
def TTP(p: Nat, q: Nat) -> Real:
    return kin3(pmi(p), bea(psh(p)), bA(psh(p), 0), bA(psh(p), 1), bA(psh(p), 2), pmi(q), bea(psh(q)), bA(psh(q), 0), bA(psh(q), 1), bA(psh(q), 2)) if q <= p else 0
def TT(p: Nat, q: Nat) -> Real:
    return TTP(max(p, q), min(p, q))
def tlen(k: Nat) -> Nat:
    return min(k + 1, bM)
@table(bM, bM)
def PSq(q: Nat, k: Nat) -> Real:
    return sum(Psi(k, p) * SS(q, p) for p in range(tlen(k)))
@table(bM, bM)
def PSP(k: Nat, l: Nat) -> Real:
    return sum(Psi(l, q) * PSq(q, k) for q in range(tlen(l))) if l <= k else 0
assert psd(bM, lambda k, l: kron(k, l, 1) - PSP(max(k, l), min(k, l)))
@table(s2n)
def s2a(e: Nat) -> Real:
    return sa(s2j(e)) + sa(s2k(e))
@table(s2n, 3)
def s2A(e: Nat, k: Nat) -> Real:
    return mid(sa(s2j(e)), sA(s2j(e), k), sa(s2k(e)), sA(s2k(e), k))
def s2e(j: Nat, l: Nat, k: Nat) -> Real:
    return pex(0, sa(j), sA(j, k), 0, sa(l), sA(l, k), 0)
@table(s2n)
def s2c(e: Nat) -> Real:
    return (real(1) if s2j(e) == s2k(e) else 2) * (sC(s2j(e)) * (sC(s2k(e)) * (s2e(s2j(e), s2k(e), 0) * (s2e(s2j(e), s2k(e), 1) * s2e(s2j(e), s2k(e), 2)))))

@table(bnp, 10 * ntt)
def MTK(z: Nat, e: Nat) -> Real:
    return gfac(utc(e), bea(bps(z)) + bea(bpr(z)), uta(e), bmid(bps(z), bpr(z), 0) - utA(e, 0), bmid(bps(z), bpr(z), 1) - utA(e, 1), bmid(bps(z), bpr(z), 2) - utA(e, 2))

@table(bnp, 10 * ntt)
def MTR(z: Nat, e: Nat) -> Real:
    a = bea(bps(z)) + bea(bpr(z))
    return -2 * (a * uta(e) / (a + uta(e)))

@table(bnr, 3, 10 * ntt)
def MTH(y: Nat, k: Nat, e: Nat) -> Real:
    return hpol(brn(y), MTR(brz(y), e), bmid(bps(brz(y)), bpr(brz(y)), k) - utA(e, k))

@table(bnp, 9, 9, 9)
def MTM(z: Nat, t: Nat, u: Nat, v: Nat) -> Real:
    y = brow(z)
    return 0 if bL(bps(z)) + bL(bpr(z)) < t + u + v else sum(MTK(z, e) * (MTH(y + t, 0, e) * MTH(y + u, 1, e) * MTH(y + v, 2, e)) for e in range(10 * ntt))

@table(bM, bM)
def MTP(p: Nat, q: Nat) -> Real:
    z = bpz(psh(p), psh(q))
    return sum(bPE(psh(p), psh(q), 0, mon(pmi(p), 0), mon(pmi(q), 0), t) * sum(bPE(psh(p), psh(q), 1, mon(pmi(p), 1), mon(pmi(q), 1), u) * sum(bPE(psh(p), psh(q), 2, mon(pmi(p), 2), mon(pmi(q), 2), v) * MTM(z, t, u, v) for v in range(mon(pmi(p), 2) + mon(pmi(q), 2) + 1)) for u in range(mon(pmi(p), 1) + mon(pmi(q), 1) + 1)) for t in range(mon(pmi(p), 0) + mon(pmi(q), 0) + 1)) if q <= p else 0

@table(bM, bM)
def MT(p: Nat, q: Nat) -> Real:
    return MTP(max(p, q), min(p, q))


@table(bnp, sn)
def MSK(z: Nat, e: Nat) -> Real:
    return gfac(sC(e), bea(bps(z)) + bea(bpr(z)), sa(e), bmid(bps(z), bpr(z), 0) - sA(e, 0), bmid(bps(z), bpr(z), 1) - sA(e, 1), bmid(bps(z), bpr(z), 2) - sA(e, 2))

@table(bnp, sn)
def MSR(z: Nat, e: Nat) -> Real:
    a = bea(bps(z)) + bea(bpr(z))
    return -2 * (a * sa(e) / (a + sa(e)))

@table(bnr, 3, sn)
def MSH(y: Nat, k: Nat, e: Nat) -> Real:
    return hpol(brn(y), MSR(brz(y), e), bmid(bps(brz(y)), bpr(brz(y)), k) - sA(e, k))

@table(bnp, 9, 9, 9)
def MSM(z: Nat, t: Nat, u: Nat, v: Nat) -> Real:
    y = brow(z)
    return 0 if bL(bps(z)) + bL(bpr(z)) < t + u + v else sum(MSK(z, e) * (MSH(y + t, 0, e) * MSH(y + u, 1, e) * MSH(y + v, 2, e)) for e in range(sn))

@table(bM, bM)
def MSP(p: Nat, q: Nat) -> Real:
    z = bpz(psh(p), psh(q))
    return sum(bPE(psh(p), psh(q), 0, mon(pmi(p), 0), mon(pmi(q), 0), t) * sum(bPE(psh(p), psh(q), 1, mon(pmi(p), 1), mon(pmi(q), 1), u) * sum(bPE(psh(p), psh(q), 2, mon(pmi(p), 2), mon(pmi(q), 2), v) * MSM(z, t, u, v) for v in range(mon(pmi(p), 2) + mon(pmi(q), 2) + 1)) for u in range(mon(pmi(p), 1) + mon(pmi(q), 1) + 1)) for t in range(mon(pmi(p), 0) + mon(pmi(q), 0) + 1)) if q <= p else 0

@table(bM, bM)
def MS(p: Nat, q: Nat) -> Real:
    return MSP(max(p, q), min(p, q))


@table(bnp, s2n)
def MQK(z: Nat, e: Nat) -> Real:
    return gfac(s2c(e), bea(bps(z)) + bea(bpr(z)), s2a(e), bmid(bps(z), bpr(z), 0) - s2A(e, 0), bmid(bps(z), bpr(z), 1) - s2A(e, 1), bmid(bps(z), bpr(z), 2) - s2A(e, 2))

@table(bnp, s2n)
def MQR(z: Nat, e: Nat) -> Real:
    a = bea(bps(z)) + bea(bpr(z))
    return -2 * (a * s2a(e) / (a + s2a(e)))

@table(bnr, 3, s2n)
def MQH(y: Nat, k: Nat, e: Nat) -> Real:
    return hpol(brn(y), MQR(brz(y), e), bmid(bps(brz(y)), bpr(brz(y)), k) - s2A(e, k))

@table(bnp, 9, 9, 9)
def MQM(z: Nat, t: Nat, u: Nat, v: Nat) -> Real:
    y = brow(z)
    return 0 if bL(bps(z)) + bL(bpr(z)) < t + u + v else sum(MQK(z, e) * (MQH(y + t, 0, e) * MQH(y + u, 1, e) * MQH(y + v, 2, e)) for e in range(s2n))

@table(bM, bM)
def MQP(p: Nat, q: Nat) -> Real:
    z = bpz(psh(p), psh(q))
    return sum(bPE(psh(p), psh(q), 0, mon(pmi(p), 0), mon(pmi(q), 0), t) * sum(bPE(psh(p), psh(q), 1, mon(pmi(p), 1), mon(pmi(q), 1), u) * sum(bPE(psh(p), psh(q), 2, mon(pmi(p), 2), mon(pmi(q), 2), v) * MQM(z, t, u, v) for v in range(mon(pmi(p), 2) + mon(pmi(q), 2) + 1)) for u in range(mon(pmi(p), 1) + mon(pmi(q), 1) + 1)) for t in range(mon(pmi(p), 0) + mon(pmi(q), 0) + 1)) if q <= p else 0

@table(bM, bM)
def MQ(p: Nat, q: Nat) -> Real:
    return MQP(max(p, q), min(p, q))


def zn0() -> Nat: ...
def zc(i: Nat, j: Nat) -> Real: ...
def zd(i: Nat) -> Real: ...
def wdel() -> Real: ...
def gap1() -> Real: ...
def gap0() -> Real: ...
def Pg(i: Nat) -> Real: ...
def Pst(i: Nat, j: Nat) -> Real: ...
def an0() -> Nat: ...
def aY(i: Nat, j: Nat) -> Real: ...
def aV(i: Nat, j: Nat) -> Real: ...
def up0(i: Nat) -> Nat: ...
def upn(i: Nat) -> Nat: ...
def uBC(i: Nat, j: Nat, k: Nat) -> Real: ...

zn = zn0()
an = an0()
wsc = 2 * pi * wdel()
rho = weta() + wdel()
tfac = 1 - 368 * hy()
kap = rho / (tfac - rho)
assert 0 < wdel() and 0 < gam() and 0 < gap1() and rho < tfac and all(0 <= gu(j) for j in range(gn)) and all(0 < zd(k) for k in range(zn))
@table(bM, bM)
def GGP(p: Nat, q: Nat) -> Real:
    return cou3(mon(pmi(p), 0) + mon(pmi(q), 0), mon(pmi(p), 1) + mon(pmi(q), 1), mon(pmi(p), 2) + mon(pmi(q), 2), mon(pmi(q), 0) + mon(pmi(q), 1) + mon(pmi(q), 2), bea(psh(p)), bea(psh(q)), bA(psh(p), 0) - bA(psh(q), 0), bA(psh(p), 1) - bA(psh(q), 1), bA(psh(p), 2) - bA(psh(q), 2)) if q <= p else 0
@table(bM, bM)
def GG(p: Nat, q: Nat) -> Real:
    return GGP(max(p, q), min(p, q))
@table(zn, bM)
def ZG(k: Nat, q: Nat) -> Real:
    return sum(zc(k, p) * GG(q, p) for p in range(bM))
assert psd(zn, lambda k, l: kron(k, l, zd(k)) - sum(zc(k, q) * ZG(l, q) for q in range(bM)) / wsc)
@table(gn)
def wwt(j: Nat) -> Real:
    return sqrt(gu(j) * sqrt(ga(j) / pi) ** 3)
@table(gn, bM)
def WG(j: Nat, q: Nat) -> Real:
    return wwt(j) * cou3(0 + mon(pmi(q), 0), 0 + mon(pmi(q), 1), 0 + mon(pmi(q), 2), mon(pmi(q), 0) + mon(pmi(q), 1) + mon(pmi(q), 2), ga(j), bea(psh(q)), gA(j, 0) - bA(psh(q), 0), gA(j, 1) - bA(psh(q), 1), gA(j, 2) - bA(psh(q), 2))
@table(gn, zn)
def WZ(j: Nat, k: Nat) -> Real:
    return sum(zc(k, q) * WG(j, q) for q in range(bM)) / wsc
@table(gn, zn)
def WZ2(j: Nat, k: Nat) -> Real:
    return 1 / (1 + zd(k)) * WZ(j, k)
@table(gn, gn)
def WW(i: Nat, j: Nat) -> Real:
    return kron(i, j, 1) - wwt(j) * (wwt(i) * cou3(0, 0, 0, 0, ga(i), ga(j), gA(i, 0) - gA(j, 0), gA(i, 1) - gA(j, 1), gA(i, 2) - gA(j, 2))) / wsc + sum(WZ2(i, k) * WZ(j, k) for k in range(zn)) if j <= i else 0
assert psd(gn, lambda i, j: WW(max(i, j), min(i, j)))
@table(bM, bM)
def PGq(k: Nat, q: Nat) -> Real:
    return sum(Pst(k, p) * GG(q, p) for p in range(tlen(k))) if q <= k else 0
@table(bM, bM)
def PGP(k: Nat, l: Nat) -> Real:
    return sum(Pst(l, q) * PGq(k, q) for q in range(tlen(l))) / (2 * pi) if l <= k else 0
assert psd(bM, lambda k, l: kron(k, l, Pg(k)) - PGP(max(k, l), min(k, l)))
def bzM(a: Nat, s: Nat, r: Nat, t: Nat, u: Nat, v: Nat) -> Real:
    return sum(isc(e) * (ov1(t, bea(s) + bea(r), bmid(s, r, 0), 0, isa(e), nucX(a, 0)) * ov1(u, bea(s) + bea(r), bmid(s, r, 1), 0, isa(e), nucX(a, 1)) * ov1(v, bea(s) + bea(r), bmid(s, r, 2), 0, isa(e), nucX(a, 2))) for e in range(isn()))
@table(bns, bns, 9, 9, 9)
def bzT(s: Nat, r: Nat, t: Nat, u: Nat, v: Nat) -> Real:
    return bzM(bec(s), s, r, t, u, v) if bec(s) == bec(r) and bec(s) < 10 and t + u + v <= bL(s) + bL(r) else 0
def bzG(p: Nat, q: Nat) -> Real:
    return sum(bPE(psh(p), psh(q), 0, mon(pmi(p), 0), mon(pmi(q), 0), t) * sum(bPE(psh(p), psh(q), 1, mon(pmi(p), 1), mon(pmi(q), 1), u) * sum(bPE(psh(p), psh(q), 2, mon(pmi(p), 2), mon(pmi(q), 2), v) * bzT(psh(p), psh(q), t, u, v) for v in range(mon(pmi(p), 2) + mon(pmi(q), 2) + 1)) for u in range(mon(pmi(p), 1) + mon(pmi(q), 1) + 1)) for t in range(mon(pmi(p), 0) + mon(pmi(q), 0) + 1))
@table(10, 100, 100)
def bzA(a: Nat, p: Nat, q: Nat) -> Real:
    return bzG(up0(a) + p, up0(a) + q) if p < upn(a) and q < upn(a) else 0
@table(10, 100, 100)
def bzB(a: Nat, l: Nat, p: Nat) -> Real:
    return sum(uBC(a, l, q) * bzA(a, p, q) for q in range(upn(a)))
assert all(up0(a) + p < bM and bec(psh(up0(a) + p)) == a and all(0 < 2 * bea(psh(up0(a) + p)) + isa(e) for e in range(isn())) for a in range(10) for p in range(upn(a)))
assert all(psd(upn(a), lambda k, l: kron(k, l, 1) - sum(uBC(a, k, p) * bzB(a, l, p) for p in range(upn(a)))) for a in range(10))
@table(bM, bM)
def AT(q: Nat, p: Nat) -> Real:
    return SS(q, p) + sum(aY(p, r) * aV(q, r) for r in range(an))
@table(an, bM)
def aYT(r: Nat, p: Nat) -> Real:
    return aY(p, r)
@table(bM, an)
def PY(k: Nat, r: Nat) -> Real:
    return sum(Psi(k, p) * aYT(r, p) for p in range(tlen(k)))
@table(bM, an)
def TY(k: Nat, r: Nat) -> Real:
    return sum(Pst(k, p) * aYT(r, p) for p in range(tlen(k)))
@table(zn, an)
def ZY(k: Nat, r: Nat) -> Real:
    return sum(zc(k, p) * aY(p, r) for p in range(bM))
@table(bM, bM)
def PAq(q: Nat, k: Nat) -> Real:
    return PSq(q, k) + sum(PY(k, r) * aV(q, r) for r in range(an))
@table(bM, zn)
def BK(q: Nat, k: Nat) -> Real:
    return sum(ZY(k, r) * aV(q, r) for r in range(an))
@table(bM, bM)
def BT(q: Nat, k: Nat) -> Real:
    return sum(TY(k, r) * aV(q, r) for r in range(an)) + (1 + kap) * sum(Pst(k, p) * SS(q, p) for p in range(tlen(k)))
@table(bM, bM)
def BT2(q: Nat, k: Nat) -> Real:
    return BT(q, k) / Pg(k)
@table(bM, bM)
def BN(q: Nat, k: Nat) -> Real:
    return gap1() * PAq(q, k) - sum(Psi(k, p) * MS(q, p) for p in range(tlen(k))) + gap3() * PSq(q, k)
@table(bM, 10, 100)
def BU(q: Nat, a: Nat, k: Nat) -> Real:
    return sum(uBC(a, k, p) * ((1 + gam()) * SS(q, up0(a) + p) - gam() * AT(q, up0(a) + p)) for p in range(upn(a)))
def Qone(i: Nat, j: Nat) -> Real:
    return ((tfac - rho) * sum(BT2(i, k) * BT(j, k) for k in range(bM)) + 1 / gam() * sum(nucZ(a) * sum(BU(i, a, k) * BU(j, a, k) for k in range(upn(a))) for a in range(10))
        + 1 / gap1() * sum(BN(i, k) * BN(j, k) for k in range(bM)) + gap0() * sum(PAq(i, k) * PAq(j, k) for k in range(bM)) - sum(BK(i, k) * BK(j, k) for k in range(zn))
        - (rho + rho * kap) * TT(i, j) - (1 + 1 / gam()) * MT(i, j) - 1 / gap1() * MQ(i, j) + (1 + 2 * gap3() / gap1()) * MS(i, j) - (gap3() + gap3() ** 2 / gap1()) * SS(i, j))

def omt(i: Nat) -> Nat: ...
def omN() -> Nat: ...
def lb0(i: Nat) -> Real: ...
def lC(i: Nat, j: Nat) -> Real: ...
def lL0(i: Nat) -> Nat: ...
def lok(i: Nat, j: Nat) -> Nat: ...
def lx(i: Nat, j: Nat, k: Nat, l: Nat) -> Real: ...
def gN0() -> Nat: ...
def hole0(i: Nat) -> Nat: ...
def hsite0(i: Nat) -> Nat: ...
def hx0(i: Nat, j: Nat) -> Real: ...
def hok(i: Nat, j: Nat) -> Nat: ...
def hrem(i: Nat) -> Nat: ...

gN = gN0()
@table(gN + 34)
def hole(a: Nat) -> Nat:
    return min(hole0(a), 33)
@table(34)
def hsite(h: Nat) -> Nat:
    return min(hsite0(h), 22)
@table(6)
def fnn(t: Nat) -> Real:
    return eec(t) / sqrt(pi / (4 * eea(t))) ** 3
def sharp(t: Nat, b: Real) -> Real:
    return 2 * eea(t) * b / (2 * eea(t) - b)
def blurc(t: Nat, b: Real) -> Real:
    return sqrt(pi / (sharp(t, b) + 2 * eea(t))) ** 3
@table(92)
def lb(g: Nat) -> Real:
    return posv(lb0(g))
@table(92)
def lL(g: Nat) -> Nat:
    return min(lL0(g), 4)
@table(6, 92)
def lsa(t: Nat, g: Nat) -> Real:
    return sharp(t, lb(g))
assert all(0 < omn(t) and oma(t, 0) == 0 and omc(t, 0) == 1 and all(0 <= omc(t, e) and omt(omo(t) + e) == t for e in range(omn(t))) for t in range(6))
assert all(lok(t, g) == 0 or (lb(g) < 2 * eea(t) and all(0 < 2 * sharp(t, lb(g)) + oma(t, e) for e in range(omn(t)))) for t in range(6) for g in range(92))
@table(gN, 4, 35)
def lco(a: Nat, e: Nat, i: Nat) -> Real:
    return sum(0 if lok(t, 4 * hsite(hole(a)) + e) == 0 else lx(t, a, e, i) * blurc(t, lb(4 * hsite(hole(a)) + e)) for t in range(6))
@table(92, 92, 3, 9, omN())
def lOV(g: Nat, f: Nat, k: Nat, n: Nat, e: Nat) -> Real:
    return 0 if lok(omt(e), g) == 0 or lok(omt(e), f) == 0 or lL(g) + lL(f) < n else ov1(n, lsa(omt(e), g) + lsa(omt(e), f), mid(lsa(omt(e), g), lC(g, k), lsa(omt(e), f), lC(f, k)), 0, oma0(e), omA0(e, k))
@table(4, 92, 92, 9, 9, 9)
def lMO(w: Nat, g: Nat, f: Nat, t: Nat, u: Nat, v: Nat) -> Real:
    return 0 if lok(w, g) == 0 or lok(w, f) == 0 or lL(g) + lL(f) < t + u + v else sum(omc(w, e) * (lOV(g, f, 0, t, omo(w) + e) * lOV(g, f, 1, u, omo(w) + e) * lOV(g, f, 2, v, omo(w) + e)) for e in range(omn(w)))
@table(4, 92, 92, 3, 5, 5, 9)
def lPE(w: Nat, g: Nat, f: Nat, k: Nat, i: Nat, j: Nat, t: Nat) -> Real:
    return 0 if lok(w, g) == 0 or lok(w, f) == 0 else 0 if lL(g) < i or lL(f) < j else pex(i, lsa(w, g), lC(g, k), j, lsa(w, f), lC(f, k), t)
@table(4, 92, 35, 92, 35)
def lGM(w: Nat, g: Nat, m: Nat, f: Nat, n: Nat) -> Real:
    return sum(lPE(w, g, f, 0, mon(m, 0), mon(n, 0), t) * sum(lPE(w, g, f, 1, mon(m, 1), mon(n, 1), u) * sum(lPE(w, g, f, 2, mon(m, 2), mon(n, 2), v) * lMO(w, g, f, t, u, v) for v in range(mon(m, 2) + mon(n, 2) + 1)) for u in range(mon(m, 1) + mon(n, 1) + 1)) for t in range(mon(m, 0) + mon(n, 0) + 1)) if lok(w, g) != 0 and lok(w, f) != 0 and m < nlf(lL(g)) and n < nlf(lL(f)) else 0
@table(4, gN, 92, 35)
def lHZ(w: Nat, b: Nat, g: Nat, m: Nat) -> Real:
    return sum(0 if lok(w, 4 * hsite(hole(b)) + e) == 0 else lx(w, b, e, n) * lGM(w, g, m, 4 * hsite(hole(b)) + e, n) for e in range(4) for n in range(nlf(lL(4 * hsite(hole(b)) + e)))) if lok(w, g) != 0 and m < nlf(lL(g)) else 0
def lZt(w: Nat, a: Nat, b: Nat) -> Real:
    return sum(0 if lok(w, 4 * hsite(hole(a)) + e) == 0 else lx(w, a, e, m) * lHZ(w, b, 4 * hsite(hole(a)) + e, m) for e in range(4) for m in range(nlf(lL(4 * hsite(hole(a)) + e))))
@table(gN, gN)
def lZ(a: Nat, b: Nat) -> Real:
    return sum(lZt(w, a, b) / fnn(w) for w in range(6))
hn1 = 10 * nsf
hn2 = hn1 + 6 * nth
hn = hn2 + sn
def selfa(t: Nat, j: Nat) -> Real:
    return tha(t, j) * (4 * eea(t)) / (tha(t, j) + 4 * eea(t))
def selfc(t: Nat, j: Nat) -> Real:
    return fnn(t) / 2 * (thc(t, j) * sqrt(pi / (tha(t, j) + 4 * eea(t))) ** 3)
@table(hn)
def hta(j: Nat) -> Real:
    return nea(j % nsf) if j < hn1 else selfa((j - hn1) // nth, (j - hn1) % nth) if j < hn2 else sa(j - hn2)
@table(hn, 3)
def htA(j: Nat, k: Nat) -> Real:
    return nucX(j // nsf, k) if j < hn1 else thA((j - hn1) // nth, (j - hn1) % nth, k) if j < hn2 else sA(j - hn2, k)
@table(hn)
def htc(j: Nat) -> Real:
    return nucZ(j // nsf) * nec(j % nsf) if j < hn1 else selfc((j - hn1) // nth, (j - hn1) % nth) if j < hn2 else -sC(j - hn2)
@table(6, hn)
def htx(t: Nat, j: Nat) -> Real:
    return hx0(t, j) + kron(min(hrem(j), 5), t, htc(j) - sum(hx0(w, j) for w in range(6)))
assert all(htx(t, j) == 0 if hok(t, j) == 0 else (hta(j) < 2 * eea(t) and all(0 < 2 * sharp(t, hta(j)) + oma(t, e) for e in range(omn(t)))) for t in range(6) for j in range(hn))
@table(6, hn)
def hts(t: Nat, j: Nat) -> Real:
    return htx(t, j) / blurc(t, hta(j))
def htG(t: Nat, i: Nat, j: Nat) -> Real:
    a = sharp(t, hta(i))
    b = sharp(t, hta(j))
    @table(3)
    def P0(k: Nat) -> Real:
        return mid(a, htA(i, k), b, htA(j, k))
    return pex(0, a, htA(i, 0), 0, b, htA(j, 0), 0) * (pex(0, a, htA(i, 1), 0, b, htA(j, 1), 0) * (pex(0, a, htA(i, 2), 0, b, htA(j, 2), 0)
        * sum(gfac(omc(t, e), a + b, oma(t, e), P0(0) - omA(t, e, 0), P0(1) - omA(t, e, 1), P0(2) - omA(t, e, 2)) for e in range(omn(t)))))
def htE(t: Nat) -> Real:
    return sum(0 if hok(t, i) == 0 else hts(t, i) * sum(0 if hok(t, j) == 0 else hts(t, j) * htG(t, i, j) for j in range(hn)) for i in range(hn))
hartree = show(sum(htE(t) / (2 * fnn(t)) for t in range(6)))
selfe = show(sum(eec(t) / 2 * thf(t) for t in range(6)))

def hnq(i: Nat) -> Nat: ...
def hqs(i: Nat, j: Nat) -> Nat: ...
def hqL0(i: Nat, j: Nat) -> Nat: ...
def boff(i: Nat) -> Nat: ...
def bo1(i: Nat) -> Nat: ...
def bs1(i: Nat) -> Nat: ...
def bt1(i: Nat) -> Nat: ...
def bn1() -> Nat: ...
def hmax() -> Nat: ...
def vr(i: Nat, j: Nat, k: Nat) -> Real: ...
def gR0(i: Nat, j: Nat) -> Real: ...
def gC(i: Nat, j: Nat) -> Real: ...
def glam(i: Nat) -> Real: ...
def gapx() -> Real: ...

gV = gN + 34
@table(34, hmax())
def hqL(h: Nat, s: Nat) -> Nat:
    return min(hqL0(h, s), bL(hqs(h, s)))
@table(34, hmax(), 35)
def hgi(h: Nat, s: Nat, m: Nat) -> Nat:
    return boff(hqs(h, s)) + m
assert all(hole(gN + h) == h and all(hqs(h, s) < bns and all(hgi(h, s, m) < bM and psh(hgi(h, s, m)) == hqs(h, s) and pmi(hgi(h, s, m)) == m for m in range(nlf(hqL(h, s)))) for s in range(hnq(h))) for h in range(34))
assert all(bs1(bo1(s) + j) == s and bt1(bo1(s) + j) == j for s in range(bns) for j in range(bL(s) + 1))
@table(34, bM)
def urS(h: Nat, p: Nat) -> Real:
    return sum(vr(gN + h, s, m) * SS(hgi(h, s, m), p) for s in range(hnq(h)) for m in range(nlf(hqL(h, s))))
@table(gV)
def ipr(k: Nat) -> Real:
    return sum(vr(k, s, m) * urS(hole(k), hgi(hole(k), s, m)) for s in range(hnq(hole(k))) for m in range(nlf(hqL(hole(k), s))))
assert 0 < gapx() and all(0 < ipr(gN + h) for h in range(34))
@table(gV, hmax(), 35)
def vco(k: Nat, s: Nat, m: Nat) -> Real:
    return vr(k, s, m) - ipr(k) / ipr(gN + hole(k)) * vr(gN + hole(k), s, m) if k < gN else 1 / sqrt(ipr(k)) * vr(k, s, m)
@table(bM, gV)
def vDV(p: Nat, k: Nat) -> Real:
    return sum(kron(hgi(hole(k), s, m), p, vco(k, s, m)) for s in range(hnq(hole(k))) for m in range(nlf(hqL(hole(k), s))))
@table(gV, bM)
def vVS(k: Nat, p: Nat) -> Real:
    return sum(vco(k, s, m) * SS(p, hgi(hole(k), s, m)) for s in range(hnq(hole(k))) for m in range(nlf(hqL(hole(k), s))))
@table(gV, gV)
def vVV(k: Nat, l: Nat) -> Real:
    return sum(vco(l, s, m) * vVS(k, hgi(hole(l), s, m)) for s in range(hnq(hole(l))) for m in range(nlf(hqL(hole(l), s))))
assert psd(gV, lambda k, l: kron(k, l, glam(k)) - vVV(k, l))
@table(gN, gN)
def gR(i: Nat, j: Nat) -> Real:
    return kron(hole(i), hole(j), gR0(i, j))
@table(gN, gN)
def gRR(i: Nat, j: Nat) -> Real:
    return sum(gR(k, i) * gR(k, j) for k in range(gN)) if hole(i) == hole(j) else 0
assert psd(gN + gN, lambda i, j: (kron(i, j, 1) - gC(i, j) - lZ(i, j) / 2 if j < gN else gR(i, j - gN) + lZ(i, j - gN) / 2) if i < gN
    else (gR(j, i - gN) + lZ(i - gN, j) / 2 if j < gN else gC(i - gN, j - gN) - gRR(i - gN, j - gN) - lZ(i - gN, j - gN) / 2))
@table(92, bns, bns)
def xO0(g: Nat, r: Nat, s: Nat) -> Real:
    return sqrt(pi / (lb(g) + bea(r) + bea(s)))
@table(92, bns, bns)
def xO1(g: Nat, r: Nat, s: Nat) -> Real:
    return -2 * ((lb(g) + bea(r)) * bea(s) / (lb(g) + bea(r) + bea(s)))
@table(92, bns, bns, 3)
def xO2(g: Nat, r: Nat, s: Nat, k: Nat) -> Real:
    return mid(lb(g), lC(g, k), bea(r), bA(r, k)) - bA(s, k)
@table(92, bns, bns, 3)
def xO4(g: Nat, r: Nat, s: Nat, k: Nat) -> Real:
    return exp(-((lb(g) + bea(r)) * bea(s) / (lb(g) + bea(r) + bea(s))) * xO2(g, r, s, k) ** 2)
@table(92, bns, bn1(), 3, 9)
def xO(g: Nat, r: Nat, y: Nat, k: Nat, t: Nat) -> Real:
    return 0 if lL(g) + bL(r) < t else sgn(bt1(y), xO0(g, r, bs1(y)) * (hpol(t + bt1(y), xO1(g, r, bs1(y)), xO2(g, r, bs1(y), k)) * xO4(g, r, bs1(y), k)))
def xO3(g: Nat, r: Nat, t: Nat, u: Nat, v: Nat, s: Nat, m: Nat) -> Real:
    return xO(g, r, bo1(s) + mon(m, 0), 0, t) * xO(g, r, bo1(s) + mon(m, 1), 1, u) * xO(g, r, bo1(s) + mon(m, 2), 2, v)
@table(92, bns, 3, 5, 5, 9)
def xPE(g: Nat, r: Nat, k: Nat, i: Nat, j: Nat, t: Nat) -> Real:
    return 0 if lL(g) < i or bL(r) < j else pex(i, lb(g), lC(g, k), j, bea(r), bA(r, k), t)
@table(34, 4, bns, 9, 9, 9)
def xMU(h: Nat, e: Nat, r: Nat, t: Nat, u: Nat, v: Nat) -> Real:
    return 0 if lL(4 * hsite(h) + e) + bL(r) < t + u + v else sum(vco(gN + h, s, m) * xO3(4 * hsite(h) + e, r, t, u, v, hqs(h, s), m) for s in range(hnq(h)) for m in range(nlf(hqL(h, s))))
@table(34, bM, 4, 35)
def xLU(h: Nat, p: Nat, e: Nat, i: Nat) -> Real:
    return sum(xPE(4 * hsite(h) + e, psh(p), 0, mon(i, 0), mon(pmi(p), 0), t) * sum(xPE(4 * hsite(h) + e, psh(p), 1, mon(i, 1), mon(pmi(p), 1), u) * sum(xPE(4 * hsite(h) + e, psh(p), 2, mon(i, 2), mon(pmi(p), 2), v) * xMU(h, e, psh(p), t, u, v) for v in range(mon(i, 2) + mon(pmi(p), 2) + 1)) for u in range(mon(i, 1) + mon(pmi(p), 1) + 1)) for t in range(mon(i, 0) + mon(pmi(p), 0) + 1))
@table(34, 4, 35, hmax(), 35)
def xSC(h: Nat, e: Nat, i: Nat, s: Nat, m: Nat) -> Real:
    return sum(lco(a, e, i) * vco(a, s, m) if hole(a) == h else 0 for a in range(gN)) if i < nlf(lL(4 * hsite(h) + e)) and m < nlf(hqL(h, s)) else 0
@table(34, 4, hmax(), 9, 9, 9)
def xHC(h: Nat, e: Nat, s: Nat, t: Nat, u: Nat, v: Nat) -> Real:
    @table(3 if t + u + v <= lL(4 * hsite(h) + e) + hqL(h, s) else 0, lL(4 * hsite(h) + e) + 1, hqL(h, s) + 1)
    def E0(k: Nat, i: Nat, j: Nat) -> Real:
        return pex(i, lb(4 * hsite(h) + e), lC(4 * hsite(h) + e, k), j, bea(hqs(h, s)), bA(hqs(h, s), k), t if k == 0 else u if k == 1 else v)
    return 0 if lL(4 * hsite(h) + e) + hqL(h, s) < t + u + v else sum(0 if mon(m, 0) + mon(n, 0) < t or mon(m, 1) + mon(n, 1) < u or mon(m, 2) + mon(n, 2) < v else
        (xSC(h, e, m, s, n)) * (E0(0, mon(m, 0), mon(n, 0)) * E0(1, mon(m, 1), mon(n, 1)) * E0(2, mon(m, 2), mon(n, 2))) for m in range(nlf(lL(4 * hsite(h) + e))) for n in range(nlf(hqL(h, s))))
@table(gV, bM)
def xTX(k: Nat, p: Nat) -> Real:
    h = hole(k)
    return -sum(lco(k, e, i) * xLU(h, p, e, i) for e in range(4) for i in range(nlf(lL(4 * hsite(h) + e)))) if k < gN else sum(
        sum(xHC(h, z // hnq(h), z % hnq(h), t, u, v) * xO3(4 * hsite(h) + z // hnq(h), hqs(h, z % hnq(h)), t, u, v, psh(p), pmi(p)) for t in range(lL(4 * hsite(h) + z // hnq(h)) + hqL(h, z % hnq(h)) + 1) for u in range(lL(4 * hsite(h) + z // hnq(h)) + hqL(h, z % hnq(h)) + 1 - t) for v in range(lL(4 * hsite(h) + z // hnq(h)) + hqL(h, z % hnq(h)) + 1 - t - u)) for z in range(4 * hnq(h)))
def xSS(h: Nat, e: Nat, q: Nat, f: Nat, w: Nat) -> Real:
    a = lb(4 * hsite(h) + e) + bea(hqs(h, q))
    b = lb(4 * hsite(h) + f) + bea(hqs(h, w))
    L = lL(4 * hsite(h) + e) + hqL(h, q)
    M = lL(4 * hsite(h) + f) + hqL(h, w)
    r = a * b / (a + b)
    @table(3)
    def X0(k: Nat) -> Real:
        return mid(lb(4 * hsite(h) + e), lC(4 * hsite(h) + e, k), bea(hqs(h, q)), bA(hqs(h, q), k)) - mid(lb(4 * hsite(h) + f), lC(4 * hsite(h) + f, k), bea(hqs(h, w)), bA(hqs(h, w), k))
    s = X0(0) ** 2 + X0(1) ** 2 + X0(2) ** 2
    @table(3, L + M + 1)
    def H0(k: Nat, n: Nat) -> Real:
        return hpol(n, -2 * r, X0(k))
    @table(M + 1, M + 1, L + 1)
    def H1(i: Nat, j: Nat, v: Nat) -> Real:
        return sum(H0(2, v + k) * sgn(i + j + k, xHC(h, f, w, i, j, k)) for k in range(M + 1 - i - j))
    @table(M + 1, L + 1, L + 1)
    def H2(i: Nat, u: Nat, v: Nat) -> Real:
        return sum(H0(1, u + j) * H1(i, j, v) for j in range(M + 1 - i))
    return sqrt(pi / (a + b)) ** 3 * exp(-r * s) * sum(xHC(h, e, q, t, u, v) * sum(H0(0, t + i) * H2(i, u, v) for i in range(M + 1)) for t in range(L + 1) for u in range(L + 1 - t) for v in range(L + 1 - t - u))
@table(34, 4 * hmax())
def xNS0(h: Nat, z: Nat) -> Real:
    return xSS(h, z // hnq(h), z % hnq(h), z // hnq(h), z % hnq(h)) + 2 * sum(xSS(h, z // hnq(h), z % hnq(h), y // hnq(h), y % hnq(h)) for y in range(z)) if z < 4 * hnq(h) else 0
@table(34, 4, 35, 4, 35)
def xLL(h: Nat, e: Nat, i: Nat, f: Nat, j: Nat) -> Real:
    return sum(glam(a) * (lco(a, e, i) * lco(a, f, j)) if hole(a) == h else 0 for a in range(gN))
@table(34)
def xNU(h: Nat) -> Real:
    @table(4, 4, 9, 9, 9)
    def D1(e: Nat, f: Nat, t: Nat, u: Nat, v: Nat) -> Real:
        @table(3 if t + u + v <= lL(4 * hsite(h) + e) + lL(4 * hsite(h) + f) else 0, lL(4 * hsite(h) + e) + 1, lL(4 * hsite(h) + f) + 1)
        def E0(k: Nat, i: Nat, j: Nat) -> Real:
            return pex(i, lb(4 * hsite(h) + e), lC(4 * hsite(h) + e, k), j, lb(4 * hsite(h) + f), lC(4 * hsite(h) + f, k), t if k == 0 else u if k == 1 else v)
        return 0 if lL(4 * hsite(h) + e) + lL(4 * hsite(h) + f) < t + u + v else sum(0 if mon(m, 0) + mon(n, 0) < t or mon(m, 1) + mon(n, 1) < u or mon(m, 2) + mon(n, 2) < v else
            (xLL(h, e, m, f, n)) * (E0(0, mon(m, 0), mon(n, 0)) * E0(1, mon(m, 1), mon(n, 1)) * E0(2, mon(m, 2), mon(n, 2))) for m in range(nlf(lL(4 * hsite(h) + e))) for n in range(nlf(lL(4 * hsite(h) + f))))
    @table(hnq(h), hnq(h), 9, 9, 9)
    def D2(e: Nat, f: Nat, t: Nat, u: Nat, v: Nat) -> Real:
        @table(3 if t + u + v <= hqL(h, e) + hqL(h, f) else 0, hqL(h, e) + 1, hqL(h, f) + 1)
        def E0(k: Nat, i: Nat, j: Nat) -> Real:
            return pex(i, bea(hqs(h, e)), bA(hqs(h, e), k), j, bea(hqs(h, f)), bA(hqs(h, f), k), t if k == 0 else u if k == 1 else v)
        return 0 if hqL(h, e) + hqL(h, f) < t + u + v else sum(0 if mon(m, 0) + mon(n, 0) < t or mon(m, 1) + mon(n, 1) < u or mon(m, 2) + mon(n, 2) < v else
            (vco(gN + h, e, m) * vco(gN + h, f, n)) * (E0(0, mon(m, 0), mon(n, 0)) * E0(1, mon(m, 1), mon(n, 1)) * E0(2, mon(m, 2), mon(n, 2))) for m in range(nlf(hqL(h, e))) for n in range(nlf(hqL(h, f))))
    def D3(e: Nat, f: Nat, q: Nat, w: Nat) -> Real:
        a = lb(4 * hsite(h) + e) + lb(4 * hsite(h) + f)
        b = bea(hqs(h, q)) + bea(hqs(h, w))
        L = lL(4 * hsite(h) + e) + lL(4 * hsite(h) + f)
        M = hqL(h, q) + hqL(h, w)
        r = a * b / (a + b)
        @table(3)
        def X0(k: Nat) -> Real:
            return mid(lb(4 * hsite(h) + e), lC(4 * hsite(h) + e, k), lb(4 * hsite(h) + f), lC(4 * hsite(h) + f, k)) - mid(bea(hqs(h, q)), bA(hqs(h, q), k), bea(hqs(h, w)), bA(hqs(h, w), k))
        s = X0(0) ** 2 + X0(1) ** 2 + X0(2) ** 2
        @table(3, L + M + 1)
        def H0(k: Nat, n: Nat) -> Real:
            return hpol(n, -2 * r, X0(k))
        @table(M + 1, M + 1, L + 1)
        def H1(i: Nat, j: Nat, v: Nat) -> Real:
            return sum(H0(2, v + k) * sgn(i + j + k, D2(q, w, i, j, k)) for k in range(M + 1 - i - j))
        @table(M + 1, L + 1, L + 1)
        def H2(i: Nat, u: Nat, v: Nat) -> Real:
            return sum(H0(1, u + j) * H1(i, j, v) for j in range(M + 1 - i))
        return sqrt(pi / (a + b)) ** 3 * exp(-r * s) * sum(D1(e, f, t, u, v) * sum(H0(0, t + i) * H2(i, u, v) for i in range(M + 1)) for t in range(L + 1) for u in range(L + 1 - t) for v in range(L + 1 - t - u))
    def D4(e: Nat, f: Nat) -> Real:
        return sum(D3(e, f, q, q) + 2 * sum(D3(e, f, q, w) for w in range(q)) for q in range(hnq(h)))
    return sum(D4(e, e) + 2 * sum(D4(e, f) for f in range(e)) for e in range(4))
@table(gV, bM)
def xPT(k: Nat, l: Nat) -> Real:
    return sum(Psi(l, p) * xTX(k, p) for p in range(tlen(l)))
xloss = show((sum(xNU(h) for h in range(34)) + sum(glam(gN + h) * sum(xNS0(h, z) for z in range(4 * hnq(h))) for h in range(34)) - sum(glam(k) * sum(xPT(k, l) * xPT(k, l) for l in range(bM)) for k in range(gV))) / (2 * gapx()))
@table(bM, bM)
def PsiT(p: Nat, l: Nat) -> Real:
    return Psi(l, p)
@table(gN, gN)
def gCW(k: Nat, l: Nat) -> Real:
    return kron(k, l, 2) - gC(k, l) * vVV(gN + hole(k), gN + hole(l))
@table(34, 34)
def gCU(h: Nat, g: Nat) -> Real:
    return sum(sum(gC(k, l) * vVV(k, l) if hole(l) == g else 0 for l in range(gN)) if hole(k) == h else 0 for k in range(gN))
@table(bM, gV)
def gRT(q: Nat, k: Nat) -> Real:
    return sum(xPT(k, q + l) * PsiT(q, q + l) for l in range(bM - q)) - (sum(gCW(k, l) * vDV(q, l) for l in range(gN)) if k < gN else sum(gCU(k - gN, g) * vDV(q, gN + g) for g in range(34)))
def FG(p: Nat, q: Nat) -> Real:
    return sum(vDV(p, k) * gRT(q, k) for k in range(gV))

def fty0(i: Nat) -> Nat: ...
def fp0(i: Nat) -> Nat: ...
def fnp(i: Nat) -> Nat: ...
def fns(i: Nat) -> Nat: ...
def fek(i: Nat, j: Nat) -> Nat: ...
def fL0(i: Nat, j: Nat) -> Nat: ...
def fsh(i: Nat, j: Nat) -> Nat: ...
def fmi(i: Nat, j: Nat) -> Nat: ...
def fsw(i: Nat, j: Nat) -> Real: ...
def fbe(i: Nat) -> Real: ...
def fhn(i: Nat) -> Nat: ...
def fhix(i: Nat, j: Nat, k: Nat, l: Nat, m: Nat, n: Nat) -> Nat: ...
def fhd(i: Nat, j: Nat, k: Nat) -> Nat: ...
def frow(i: Nat, j: Nat, k: Nat) -> Nat: ...
def frn() -> Nat: ...
def frd(i: Nat, j: Nat) -> Nat: ...
def fpos(i: Nat, j: Nat, k: Nat) -> Nat: ...
def fcls(i: Nat, j: Nat, k: Nat) -> Nat: ...
def fcd(i: Nat, j: Nat, k: Nat, l: Nat) -> Nat: ...
def fposn() -> Nat: ...
def xcl(i: Nat, j: Nat, k: Nat, l: Nat) -> Nat: ...
def xin(i: Nat, j: Nat, k: Nat, l: Nat) -> Nat: ...
def xiq(i: Nat, j: Nat, k: Nat, l: Nat, m: Nat) -> Nat: ...
def xiv(i: Nat, j: Nat, k: Nat, l: Nat, m: Nat) -> Real: ...

@table(6)
def fty(a: Nat) -> Nat:
    return min(fty0(a), 1)
@table(2, 7)
def fa(y: Nat, s: Nat) -> Real:
    return posv(lad(fek(y, s)))
@table(2, 7)
def fL(y: Nat, s: Nat) -> Nat:
    return min(fL0(y, s), 4)
def fal(y: Nat, w: Nat) -> Real:
    return -(w * fbe(y) / 2)
def fb(y: Nat, w: Nat, l: Nat) -> Real:
    return ida(l) + w * fbe(y) / 4
assert all(fmi(y, p) < nlf(fL(y, fsh(y, p))) and fsh(y, p) < fns(y) and all(fsh(y, q) <= fsh(y, p) and frd(frow(y, p, q), 0) == y and frd(frow(y, p, q), 1) == p and frd(frow(y, p, q), 2) == q for q in range(p + 1)) for y in range(2) for p in range(fnp(y)))
assert all(fhix(y, s, r, t, u, v) < fhn(y) and fhd(y, fhix(y, s, r, t, u, v), 0) == s and fhd(y, fhix(y, s, r, t, u, v), 1) == r and fhd(y, fhix(y, s, r, t, u, v), 2) == t and fhd(y, fhix(y, s, r, t, u, v), 3) == u and fhd(y, fhix(y, s, r, t, u, v), 4) == v
    for y in range(2) for s in range(fns(y)) for r in range(s + 1) for t in range(fL(y, s) + fL(y, r) + 1) for u in range(fL(y, s) + fL(y, r) + 1 - t) for v in range(fL(y, s) + fL(y, r) + 1 - t - u))
assert all(0 < 2 * fa(y, s) + fal(y, w) + 2 * min(fb(y, w, l), 0) for y in range(2) for s in range(fns(y)) for w in range(2) for l in range(idn()))
@table(2, 7, 7, 2, 9, 9)
def fPX(y: Nat, s: Nat, r: Nat, w: Nat, t: Nat, n: Nat) -> Real:
    return pex(t, fa(y, s) + fa(y, r), 0, 0, fal(y, w), 0, n)
@table(2, 7, 7, 7, 7, 2, idn(), 9, 9)
def fO(y: Nat, s: Nat, r: Nat, S: Nat, R: Nat, w: Nat, l: Nat, t: Nat, n: Nat) -> Real:
    return 0 if s < r or S < R or fL(y, s) + fL(y, r) < t or fL(y, S) + fL(y, R) < n else ov1(t, fa(y, s) + fa(y, r) + fal(y, w), mid(fa(y, s) + fa(y, r), 0, fal(y, w), 0), n, (fa(y, S) + fa(y, R) + fal(y, w)) * fb(y, w, l) / (fa(y, S) + fa(y, R) + fal(y, w) + fb(y, w, l)), mid(fa(y, S) + fa(y, R), 0, fal(y, w), 0))
@table(2, 7, 7, 9, 7, 7, 9, 2, idn())
def fJ(y: Nat, s: Nat, r: Nat, t: Nat, S: Nat, R: Nat, n: Nat, w: Nat, l: Nat) -> Real:
    return 0 if s < r or S < R or fL(y, s) + fL(y, r) < t or fL(y, S) + fL(y, R) < n else sqrt(pi / (fa(y, S) + fa(y, R) + fal(y, w) + fb(y, w, l))) * sum(fPX(y, S, R, w, n, j) * sum(fPX(y, s, r, w, t, i) * fO(y, s, r, S, R, w, l, i, j) for i in range(t + 1)) for j in range(n + 1))
@table(2, 2, idn())
def fkc(y: Nat, w: Nat, l: Nat) -> Real:
    return fsw(y, w) * idc(l)
def fIf(y: Nat, s: Nat, r: Nat, t: Nat, u: Nat, v: Nat, S: Nat, R: Nat, i: Nat, j: Nat, k: Nat) -> Real:
    return sum(fkc(y, w, l) * (fJ(y, s, r, t, S, R, i, w, l) * fJ(y, s, r, u, S, R, j, w, l) * fJ(y, s, r, v, S, R, k, w, l)) for w in range(2) for l in range(idn())) if (t + i) % 2 == 0 and (u + j) % 2 == 0 and (v + k) % 2 == 0 else 0
@table(2, fhn(0), fhn(0))
def fIT(y: Nat, h: Nat, g: Nat) -> Real:
    return fIf(y, fhd(y, h, 0), fhd(y, h, 1), fhd(y, h, 2), fhd(y, h, 3), fhd(y, h, 4), fhd(y, g, 0), fhd(y, g, 1), fhd(y, g, 2), fhd(y, g, 3), fhd(y, g, 4)) if h < fhn(y) and g < fhn(y) else 0
@table(2, 7, 7, 3, 5, 5, 9)
def fPE(y: Nat, s: Nat, r: Nat, k: Nat, i: Nat, j: Nat, t: Nat) -> Real:
    return 0 if fL(y, s) < i or fL(y, r) < j else pex(i, fa(y, s), 0, j, fa(y, r), 0, t)
def fI2f(y: Nat, p: Nat, q: Nat, g: Nat) -> Real:
    return sum(fPE(y, fsh(y, p), fsh(y, q), 0, mon(fmi(y, p), 0), mon(fmi(y, q), 0), t) * sum(fPE(y, fsh(y, p), fsh(y, q), 1, mon(fmi(y, p), 1), mon(fmi(y, q), 1), u) * sum(fPE(y, fsh(y, p), fsh(y, q), 2, mon(fmi(y, p), 2), mon(fmi(y, q), 2), v) * fIT(y, fhix(y, fsh(y, p), fsh(y, q), t, u, v), g) for v in range(mon(fmi(y, p), 2) + mon(fmi(y, q), 2) + 1)) for u in range(mon(fmi(y, p), 1) + mon(fmi(y, q), 1) + 1)) for t in range(mon(fmi(y, p), 0) + mon(fmi(y, q), 0) + 1))
def fhpos(i: Nat, j: Nat) -> Nat: ...
def fhmem(i: Nat, j: Nat, k: Nat) -> Nat: ...
def fhposn() -> Nat: ...

@table(frn(), fhposn())
def fI2T(z: Nat, j: Nat) -> Real:
    return fI2f(frd(z, 0), frd(z, 1), frd(z, 2), fhmem(frd(z, 0), fcls(frd(z, 0), frd(z, 1), frd(z, 2)), j))
def fI2(y: Nat, p: Nat, q: Nat, S: Nat, R: Nat, i: Nat, j: Nat, k: Nat) -> Real:
    return 0 if (mon(fmi(y, p), 0) + mon(fmi(y, q), 0) + i) % 2 == 1 or (mon(fmi(y, p), 1) + mon(fmi(y, q), 1) + j) % 2 == 1 or (mon(fmi(y, p), 2) + mon(fmi(y, q), 2) + k) % 2 == 1 else fI2T(frow(y, p, q), fhpos(y, fhix(y, S, R, i, j, k))) if fhmem(y, fcls(y, p, q), fhpos(y, fhix(y, S, R, i, j, k))) == fhix(y, S, R, i, j, k) else fI2f(y, p, q, fhix(y, S, R, i, j, k))
def fI4f(y: Nat, p: Nat, q: Nat, P: Nat, Q: Nat) -> Real:
    return sum(fPE(y, fsh(y, P), fsh(y, Q), 0, mon(fmi(y, P), 0), mon(fmi(y, Q), 0), t) * sum(fPE(y, fsh(y, P), fsh(y, Q), 1, mon(fmi(y, P), 1), mon(fmi(y, Q), 1), u) * sum(fPE(y, fsh(y, P), fsh(y, Q), 2, mon(fmi(y, P), 2), mon(fmi(y, Q), 2), v) * fI2(y, p, q, fsh(y, P), fsh(y, Q), t, u, v) for v in range(mon(fmi(y, P), 2) + mon(fmi(y, Q), 2) + 1)) for u in range(mon(fmi(y, P), 1) + mon(fmi(y, Q), 1) + 1)) for t in range(mon(fmi(y, P), 0) + mon(fmi(y, Q), 0) + 1))
@table(frn(), fposn())
def fI4T(z: Nat, j: Nat) -> Real:
    return fI4f(frd(z, 0), frd(z, 1), frd(z, 2), fcd(frd(z, 0), fcls(frd(z, 0), frd(z, 1), frd(z, 2)), j, 0), fcd(frd(z, 0), fcls(frd(z, 0), frd(z, 1), frd(z, 2)), j, 1))
def fI4(y: Nat, p: Nat, q: Nat, P: Nat, Q: Nat) -> Real:
    return fI4T(frow(y, p, q), fpos(y, P, Q)) if fcd(y, fcls(y, p, q), fpos(y, P, Q), 0) == P and fcd(y, fcls(y, p, q), fpos(y, P, Q), 1) == Q else fI4f(y, p, q, P, Q)
@table(2, fnp(0), fnp(0), 5, 5)
def fY(y: Nat, p: Nat, q: Nat, i: Nat, j: Nat) -> Real:
    return 0 if fnp(y) <= p or fnp(y) <= q or (mon(fmi(y, p), 0) + mon(fmi(y, q), 0) + xcl(y, i, j, 0)) % 2 == 1 or (mon(fmi(y, p), 1) + mon(fmi(y, q), 1) + xcl(y, i, j, 1)) % 2 == 1 or (mon(fmi(y, p), 2) + mon(fmi(y, q), 2) + xcl(y, i, j, 2)) % 2 == 1 else sum(xiv(y, i, j, P, e) * fI4(y, max(p, P), min(p, P), max(q, xiq(y, i, j, P, e)), min(q, xiq(y, i, j, P, e))) for P in range(fnp(y)) for e in range(xin(y, i, j, P)))
assert all(xiq(y, i, j, p, e) < fnp(y) and all((mon(fmi(y, p), k) + mon(fmi(y, xiq(y, i, j, p, e)), k) + xcl(y, i, j, k)) % 2 == 0 for k in range(3)) for y in range(2) for i in range(5) for j in range(5) for p in range(fnp(y)) for e in range(xin(y, i, j, p)))
@table(2, 5, 5, fnp(0), fnp(0))
def fXI(y: Nat, i: Nat, j: Nat, p: Nat, q: Nat) -> Real:
    return sum(kron(xiq(y, i, j, p, e), q, xiv(y, i, j, p, e)) for e in range(xin(y, i, j, p)))
@table(2, 5, 5, 5, 5)
def fG(y: Nat, i: Nat, j: Nat, k: Nat, l: Nat) -> Real:
    return sum(fXI(y, i, j, p, q) * fY(y, p, q, k, l) for p in range(fnp(y)) for q in range(fnp(y)))
def wleaf(x: Real, y: Real, z: Real, h: Real) -> Real:
    return 1 - sum(1 / (fsw(fty(a), 0) + fsw(fty(a), 1) * exp(fbe(fty(a)) * (gap2(x - cen(a, 0), h) + gap2(y - cen(a, 1), h) + gap2(z - cen(a, 2), h)))) for a in range(6))
def woct(d: Nat, x: Real, y: Real, z: Real, h: Real) -> Nat:
    return 0 if 0 < wleaf(x, y, z, h) else 1 if d == 0 else sum(woct(d - 1, kid(i, 0, x, h / 2), kid(i, 1, y, h / 2), kid(i, 2, z, h / 2), h / 2) for i in range(8))
assert all(0 < fsw(y, 0) and 0 < fsw(y, 1) and 0 < fbe(y) for y in range(2)) and woct(14, 0, 0, 0, 16) == 0 and sum(1 / (fsw(fty(a), 0) + outside(fsw(fty(a), 1), -fbe(fty(a)), cen(a, 0), cen(a, 1), cen(a, 2), 16)) for a in range(6)) <= 1
assert all(fp0(a) + p < bM and bec(psh(fp0(a) + p)) == a and bek(psh(fp0(a) + p)) == fek(fty(a), fsh(fty(a), p)) and pmi(fp0(a) + p) == fmi(fty(a), p) for a in range(6) for p in range(fnp(fty(a))))

def fv0(i: Nat, j: Nat, k: Nat) -> Real: ...
def fC(i: Nat, j: Nat, k: Nat) -> Real: ...
def fE(i: Nat, j: Nat, k: Nat) -> Real: ...
def fd0(i: Nat, j: Nat) -> Real: ...
def fr0(i: Nat, j: Nat) -> Real: ...
def fk0(i: Nat, j: Nat, k: Nat, l: Nat) -> Real: ...
def fm0(i: Nat, j: Nat, k: Nat) -> Real: ...

fN = fnp(0)
def fn(a: Nat) -> Nat:
    return fnp(fty(a))
@table(6, 5, bM)
def fvS(a: Nat, k: Nat, q: Nat) -> Real:
    return sum(fv0(a, k, p) * SS(q, p) for p in range(bM))
@table(6, 5, 5)
def fvO(a: Nat, i: Nat, j: Nat) -> Real:
    return sum(fv0(a, i, q) * fvS(a, j, q) for q in range(bM))
@table(6, 5, 5)
def fvW(a: Nat, i: Nat, j: Nat) -> Real:
    return fvO(a, j, i) - sum(fvW(a, k, j) * fvW(a, k, i) / fvW(a, k, k) for k in range(i))
@table(6, 5, 5)
def fvU(a: Nat, i: Nat, p: Nat) -> Real:
    return (kron(i, p, 1) - sum(fvW(a, k, i) / sqrt(fvW(a, k, k)) * fvU(a, k, p) for k in range(i))) / sqrt(fvW(a, i, i))
assert all(0 < fvW(a, i, i) for a in range(6) for i in range(5))
@table(6, 5, bM)
def fv(a: Nat, k: Nat, q: Nat) -> Real:
    return sum(fvU(a, k, i) * fv0(a, i, q) for i in range(5))
@table(6, 5, bM)
def fVS(a: Nat, k: Nat, q: Nat) -> Real:
    return sum(fv(a, k, p) * SS(q, p) for p in range(bM))
@table(6, fN, 5)
def fsv(a: Nat, p: Nat, k: Nat) -> Real:
    return fVS(a, k, fp0(a) + p)
@table(6, fN, bM)
def fCT(a: Nat, p: Nat, q: Nat) -> Real:
    return kron(fp0(a) + p, q, 1) - sum(fsv(a, p, k) * fv(a, k, q) for k in range(5))
@table(6, fN, bM)
def fCS(a: Nat, p: Nat, q: Nat) -> Real:
    return SS(q, fp0(a) + p) - sum(fsv(a, p, k) * fVS(a, k, q) for k in range(5))
@table(6, fN, fN)
def fCC(a: Nat, p: Nat, r: Nat) -> Real:
    return sum(fCT(a, p, q) * fCS(a, r, q) for q in range(bM))
@table(6, fN, fN)
def fCE(a: Nat, p: Nat, q: Nat) -> Real:
    return sum(fC(a, p, b) * fE(a, b, q) for b in range(fn(a)))
@table(6, fN, fN)
def fSy(a: Nat, p: Nat, q: Nat) -> Real:
    return sum(fCE(a, p, r) * fCE(a, q, r) for r in range(fn(a)))
assert all(psd(fn(a), lambda p, q: fSy(a, p, q) - kron(p, q, 0.5)) for a in range(6))
@table(6, fN + 1, fN, fN)
def fGJ(a: Nat, k: Nat, i: Nat, j: Nat) -> Real:
    return fSy(a, i, j) if k == 0 else qm_eliminate(k - 1, i, j, fGJ(a, k - 1, i, j), fGJ(a, k - 1, i, k - 1), fGJ(a, k - 1, k - 1, j), fGJ(a, k - 1, k - 1, k - 1))
@table(6, fN, fN)
def fNI(a: Nat, r: Nat, q: Nat) -> Real:
    return sum(fCE(a, p, r) * fGJ(a, fn(a), p, q) for p in range(fn(a)))
@table(6, fN, fN)
def fEE(a: Nat, b: Nat, q: Nat) -> Real:
    return sum(fE(a, b, r) * fNI(a, r, q) for r in range(fn(a)))
@table(6, bM, fN)
def fPC(a: Nat, q: Nat, b: Nat) -> Real:
    return sum(fEE(a, b, p) * fCT(a, p, q) for p in range(fn(a)))
@table(6, fN, fN)
def fS1(a: Nat, c: Nat, p: Nat) -> Real:
    return sum(fEE(a, c, r) * fCC(a, p, r) for r in range(fn(a)))
@table(6, fN, fN)
def fSp(a: Nat, c: Nat, b: Nat) -> Real:
    return sum(fEE(a, b, p) * fS1(a, c, p) for p in range(fn(a)))
@table(6, 5, 5, fN, fN)
def fH1(a: Nat, i: Nat, j: Nat, b: Nat, p: Nat) -> Real:
    return sum(fXI(fty(a), i, j, p, q) * fC(a, q, b) for q in range(fn(a)))
@table(6, 5, 5, 5, fN)
def fH2(a: Nat, i: Nat, j: Nat, k: Nat, p: Nat) -> Real:
    return sum(fXI(fty(a), i, j, p, q) * fsv(a, q, k) for q in range(fn(a)))
@table(6, 5, 5, fN, fN)
def xoo(a: Nat, i: Nat, j: Nat, b: Nat, c: Nat) -> Real:
    return sum(fC(a, p, b) * fH1(a, i, j, c, p) for p in range(fn(a)))
def xoi(a: Nat, i: Nat, j: Nat, b: Nat, k: Nat) -> Real:
    return sum(fC(a, p, b) * fH2(a, i, j, k, p) for p in range(fn(a)))
def xio(a: Nat, i: Nat, j: Nat, k: Nat, b: Nat) -> Real:
    return sum(fsv(a, p, k) * fH1(a, i, j, b, p) for p in range(fn(a)))
def xii(a: Nat, i: Nat, j: Nat, k: Nat, l: Nat) -> Real:
    return sum(fsv(a, p, k) * fH2(a, i, j, l, p) for p in range(fn(a)))
@table(6, fN)
def fd(a: Nat, b: Nat) -> Real:
    return posv(fd0(a, b))
@table(6, fN)
def fr(a: Nat, b: Nat) -> Real:
    return posv(fr0(a, b))
@table(6, 3, 5, 5)
def fk(a: Nat, n: Nat, i: Nat, j: Nat) -> Real:
    return posv(fk0(a, n, i, j))
def fm(a: Nat, i: Nat, j: Nat) -> Real:
    return posv(fm0(a, i, j))
assert all(sum(1 / fk(a, 0, i, j) + 1 / fk(a, 1, i, j) for j in range(5)) <= 1 and sum(1 / fk(a, 2, j, i) + real(1) / 1000000 for j in range(5)) <= 1 for a in range(6) for i in range(5))
@table(6, 5, 5, fN, fN)
def fX(a: Nat, i: Nat, j: Nat, b: Nat, c: Nat) -> Real:
    return fd(a, b) / (fd(a, b) + fd(a, c)) * (xoo(a, i, j, b, c) + xoo(a, j, i, c, b)) / 2
@table(6, fN, 5, 5, 5)
def fYY(a: Nat, b: Nat, i: Nat, j: Nat, k: Nat) -> Real:
    return (xoi(a, i, j, b, k) + xio(a, j, i, k, b)) / 2
@table(6, 5, 5, fN, fN)
def fXS(a: Nat, i: Nat, j: Nat, b: Nat, c: Nat) -> Real:
    return sum(fX(a, i, j, b, d) * fSp(a, c, d) for d in range(fn(a)))
@table(6, 5, 5, 5, 5)
def fT(a: Nat, i: Nat, j: Nat, k: Nat, l: Nat) -> Real:
    return xii(a, k, l, i, j) - fG(fty(a), i, j, k, l) / 2 - sum((1 + fr(a, b)) * sum(fXS(a, i, j, b, c) * fX(a, k, l, b, c) for c in range(fn(a))) for b in range(fn(a)))
@table(6, 5, 5, 5, 5)
def fU(a: Nat, i: Nat, j: Nat, k: Nat, l: Nat) -> Real:
    return fT(a, i, j, k, l) - sum((1 + 1 / fr(a, b)) * sum(fYY(a, b, i, j, x) * fYY(a, b, k, l, x) - fYY(a, b, l, x, i) * fYY(a, b, j, x, k) + 2 * (fYY(a, b, x, k, i) * fYY(a, b, x, j, l)) - fYY(a, b, k, x, i) * fYY(a, b, x, j, l) - fYY(a, b, x, k, i) * fYY(a, b, j, x, l) for x in range(5)) for b in range(fn(a)))
@table(6, 5, 5)
def fEt(a: Nat, k: Nat, l: Nat) -> Real:
    return sum((1 + 1 / fr(a, b)) * sum(fYY(a, b, i, j, k) * (2 * fYY(a, b, i, j, l) - fYY(a, b, j, i, l)) for i in range(5) for j in range(5)) for b in range(fn(a))) + kron(k, l, 4 * sum(fm(a, k, j) for j in range(5)))
@table(6, fN, fN, 5, 5)
def fXW(a: Nat, c: Nat, b: Nat, i: Nat, j: Nat) -> Real:
    return (fk(a, 0, i, j) + fk(a, 2, i, j) + fk(a, 1, i, j) + fk(a, 1, j, i) - 2) * fX(a, i, j, b, c) - (fk(a, 1, i, j) + fk(a, 1, j, i) - 1) * fX(a, j, i, b, c)
@table(6, fN, fN, 5, 5)
def fXT(a: Nat, c: Nat, b: Nat, i: Nat, j: Nat) -> Real:
    return fX(a, i, j, b, c)
@table(6, fN, fN)
def fF(a: Nat, d: Nat, c: Nat) -> Real:
    return sum((1 + fr(a, b)) * sum(fXT(a, d, b, i, j) * fXW(a, c, b, i, j) for i in range(5) for j in range(5)) for b in range(fn(a)))
def fTL(a: Nat, i: Nat, j: Nat, k: Nat, l: Nat) -> Real:
    return (fU(a, i, j, k, l) + fU(a, j, i, l, k)) / 2 + kron(i, k, kron(j, l, fm(a, i, j) + fm(a, j, i)))
assert all(psd(5 * 5, lambda x, y: fTL(a, x // 5, x % 5, y // 5, y % 5)) for a in range(6))
@table(6, 5, 5)
def fFo(a: Nat, k: Nat, l: Nat) -> Real:
    return sum(2 * fT(a, x, k, x, l) + 2 * fT(a, k, x, l, x) - fT(a, x, k, l, x) - fT(a, k, x, x, l) for x in range(5))
@table(6, fN, 5)
def fLi(a: Nat, b: Nat, k: Nat) -> Real:
    return sum(2 * fYY(a, b, k, j, j) - fYY(a, b, j, k, j) for j in range(5))
def fconst(a: Nat) -> Real:
    return -sum(fFo(a, k, k) + 2 * fEt(a, k, k) for k in range(5))
@table(6, bM, fN)
def fRP(a: Nat, q: Nat, b: Nat) -> Real:
    return sum(2 * fLi(a, b, k) * fv(a, k, q) for k in range(5)) - fPC(a, q, b) - sum(fF(a, b, c) * fPC(a, q, c) for c in range(fn(a)))
@table(6, bM, 5)
def fRV(a: Nat, q: Nat, k: Nat) -> Real:
    return sum((fFo(a, k, l) + fEt(a, k, l)) * fv(a, l, q) for l in range(5))
def FD(a: Nat, p: Nat, q: Nat) -> Real:
    return sum(fv(a, k, p) * fRV(a, q, k) for k in range(5)) + sum(fPC(a, p, b) * fRP(a, q, b) for b in range(fn(a)))

def pn() -> Nat: ...
def ppl(i: Nat, j: Nat) -> Real: ...

@table(bM, bM)
def FF0(p: Nat, q: Nat) -> Real:
    return FG(p, q) + sum(FD(a, p, q) for a in range(6)) + sum(ppl(p, k) * ppl(q, k) for k in range(pn()))
@table(bM, bM)
def FF(p: Nat, q: Nat) -> Real:
    return (FF0(p, q) + FF0(q, p)) / 2
@table(bM, bM)
def FA(j: Nat, p: Nat) -> Real:
    return sum(FF(p, q) * AT(j, q) for q in range(bM))
@table(bM, bM)
def QQP(i: Nat, j: Nat) -> Real:
    return Qone(i, j) + sum(AT(i, p) * FA(j, p) for p in range(bM)) if j <= i else 0
def soft(r: Real) -> Real:
    return 2 * mu0() / sqrt(pi) * boys(0, mu0() ** 2 * r)
pauli = sum(ppl(p, k) * sum(ppl(q, k) * SS(p, q) for q in range(bM)) for k in range(pn()) for p in range(bM))
const0 = enuc - sum(nucZ(a) * soft((nucX(a, 0) - nucX(b, 0)) ** 2 + (nucX(a, 1) - nucX(b, 1)) ** 2 + (nucX(a, 2) - nucX(b, 2)) ** 2) * nucZ(b) for a in range(10) for b in range(10)) / 2 - 23 * soft(0) - 1035 * eeps() - 2116 * neps() - 46 * selfe - hartree
lower = show(const0 - 46 * (gap1() + gap3() + gapx()) - xloss + sum(fconst(a) for a in range(6)) - 2 * pauli)
assert gap0() == gapx() and 0 <= mu0()
assert psd(bM, lambda i, j: QQP(max(i, j), min(i, j)) - kron(i, j, 0.000000000000000000000000000001))

def uns0() -> Nat: ...
def uea0(i: Nat) -> Real: ...
def uA(i: Nat, j: Nat) -> Real: ...
def uL0(i: Nat) -> Nat: ...
def uC(i: Nat, j: Nat, k: Nat) -> Real: ...
def ukeep(i: Nat, j: Nat) -> Nat: ...
def xn0() -> Nat: ...
def xea0(i: Nat) -> Real: ...
def xA(i: Nat, j: Nat) -> Real: ...
def xsh(i: Nat) -> Nat: ...
def xmi(i: Nat) -> Nat: ...
def xo1(i: Nat) -> Nat: ...
def xs1(i: Nat) -> Nat: ...
def xt1(i: Nat) -> Nat: ...
def xn1() -> Nat: ...
def xV0(i: Nat, j: Nat, k: Nat) -> Real: ...
def xz(i: Nat, j: Nat) -> Nat: ...
def wx0() -> Real: ...
def wk() -> Real: ...
def wLam() -> Real: ...

uns = uns0()
xn = xn0()
@table(uns)
def uea(s: Nat) -> Real:
    return posv(uea0(s))
def xea(s: Nat) -> Real:
    return posv(xea0(s))
@table(uns)
def uL(s: Nat) -> Nat:
    return min(uL0(s), 3)
@table(uns, 20, uns, 20)
def uS(s: Nat, m: Nat, r: Nat, n: Nat) -> Real:
    return ov3(m, uea(s), uA(s, 0), uA(s, 1), uA(s, 2), n, uea(r), uA(r, 0), uA(r, 1), uA(r, 2)) if m < nlf(uL(s)) and n < nlf(uL(r)) else 0
@table(23, uns, 20)
def uSC(j: Nat, s: Nat, m: Nat) -> Real:
    return sum(uC(j, r, n) * uS(s, m, r, n) for r in range(uns) for n in range(nlf(uL(r))))
@table(23, 23)
def uO(i: Nat, j: Nat) -> Real:
    return sum(uC(i, s, m) * uSC(j, s, m) for s in range(uns) for m in range(nlf(uL(s))))
@table(23, 23)
def uW(i: Nat, j: Nat) -> Real:
    return uO(j, i) - sum(uW(k, j) * uW(k, i) / uW(k, k) for k in range(i))
@table(23, 23)
def uU(i: Nat, p: Nat) -> Real:
    return (kron(i, p, 1) - sum(uW(k, i) / sqrt(uW(k, k)) * uU(k, p) for k in range(i))) / sqrt(uW(i, i))
assert all(0 < uW(i, i) for i in range(23))
@table(23, uns, 20)
def uD(i: Nat, s: Nat, m: Nat) -> Real:
    return sum(uU(i, p) * uC(p, s, m) for p in range(23))
@table(uns, 20, uns, 20)
def uP(s: Nat, m: Nat, r: Nat, n: Nat) -> Real:
    return sum(uD(i, s, m) * uD(i, r, n) for i in range(23))
ukin = sum(uP(s, m, r, n) * kin3(m, uea(s), uA(s, 0), uA(s, 1), uA(s, 2), n, uea(r), uA(r, 0), uA(r, 1), uA(r, 2))
    for s in range(uns) for m in range(nlf(uL(s))) for r in range(uns) for n in range(nlf(uL(r))))
@table(uns, uns, 7, 7, 7)
def uH0(s: Nat, r: Nat, t: Nat, u: Nat, v: Nat) -> Real:
    @table(3 if t + u + v <= uL(s) + uL(r) else 0, uL(s) + 1, uL(r) + 1)
    def E0(k: Nat, i: Nat, j: Nat) -> Real:
        return pex(i, uea(s), uA(s, k), j, uea(r), uA(r, k), t if k == 0 else u if k == 1 else v)
    return 0 if uL(s) + uL(r) < t + u + v else sum(0 if mon(m, 0) + mon(n, 0) < t or mon(m, 1) + mon(n, 1) < u or mon(m, 2) + mon(n, 2) < v else
        (uP(s, m, r, n)) * (E0(0, mon(m, 0), mon(n, 0)) * E0(1, mon(m, 1), mon(n, 1)) * E0(2, mon(m, 2), mon(n, 2))) for m in range(nlf(uL(s))) for n in range(nlf(uL(r))))
unz = uns * uns
def uwt(z: Nat) -> Real:
    return real(2) if z % uns < z // uns else real(1) if z % uns == z // uns else 0
@table(unz, 7, 7, 7)
def uH(z: Nat, t: Nat, u: Nat, v: Nat) -> Real:
    return uwt(z) * uH0(z // uns, z % uns, t, u, v)
@table(unz, 7, 7, 7)
def uHs(z: Nat, t: Nat, u: Nat, v: Nat) -> Real:
    return sgn(t + u + v, uH(z, t, u, v))
@table(unz)
def upa(z: Nat) -> Real:
    return uea(z // uns) + uea(z % uns)
@table(unz, 3)
def upA(z: Nat, k: Nat) -> Real:
    return mid(uea(z // uns), uA(z // uns, k), uea(z % uns), uA(z % uns, k))
def upL(z: Nat) -> Nat:
    return uL(z // uns) + uL(z % uns)
@table(unz)
def ukp(z: Nat) -> Nat:
    return ukeep(z // uns, z % uns)
def uJ(z: Nat, y: Nat) -> Real:
    a = upa(z)
    b = upa(y)
    L = upL(z)
    M = upL(y)
    r = a * b / (a + b)
    @table(3)
    def X0(k: Nat) -> Real:
        return upA(z, k) - upA(y, k)
    s = X0(0) ** 2 + X0(1) ** 2 + X0(2) ** 2
    e = exp(-(r * s))
    f = boys(L + M, r * s)
    @table(L + M + 1)
    def F0(n: Nat) -> Real:
        return (-2 * r) ** n * qm_boys_down(n, L + M - n, r * s, e, f)
    @table(3, L + M + 1, L + M + 1)
    def C0(k: Nat, t: Nat, n: Nat) -> Real:
        return qm_gauss_coefficient(t, n, X0(k))
    @table(L + M + 1, L + M + 1)
    def R1(v: Nat, n: Nat) -> Real:
        return 0 if L + M < v + n else sum(C0(2, v, k) * F0(n + k) for k in range(v + 1))
    @table(L + M + 1, L + M + 1, L + M + 1)
    def R2(u: Nat, v: Nat, n: Nat) -> Real:
        return 0 if L + M < u + v + n else sum(C0(1, u, k) * R1(v, n + k) for k in range(u + 1))
    @table(L + M + 1, L + M + 1, L + M + 1)
    def R3(t: Nat, u: Nat, v: Nat) -> Real:
        return 0 if L + M < t + u + v else sum(C0(0, t, k) * R2(u, v, k) for k in range(t + 1))
    return 2 * pi ** 2 * sqrt(pi / (a + b)) / (a * b) * sum(uH(z, t, u, v) * sum(R3(t + i, u + j, v + k) * uHs(y, i, j, k) for i in range(M + 1) for j in range(M + 1 - i) for k in range(M + 1 - i - j)) for t in range(L + 1) for u in range(L + 1 - t) for v in range(L + 1 - t - u))
@table(unz)
def uJrow(z: Nat) -> Real:
    return uJ(z, z) + 2 * sum(uJ(z, y) if ukp(y) == 1 else 0 for y in range(z)) if ukp(z) == 1 else 0
uJ1 = sum(uJrow(z) for z in range(unz))
uJ2 = sum(0 if ukp(z) == 1 else sqrt(uJ(z, z)) for z in range(unz))
unuc = sum(nucZ(a) * sum(sum(uH(z, t, u, v) * (2 * pi / upa(z) * qm_hermite_coulomb(upa(z), t, u, v, upA(z, 0) - nucX(a, 0), upA(z, 1) - nucX(a, 1), upA(z, 2) - nucX(a, 2))) for t in range(upL(z) + 1) for u in range(upL(z) + 1 - t) for v in range(upL(z) + 1 - t - u))
    if z % uns <= z // uns else 0 for z in range(unz)) for a in range(10))
def total(t: Nat, a: Real) -> Real:
    return sqrt(pi / a) if t == 0 else 0
def tail(t: Nat, a: Real, y: Real) -> Real:
    return sqrt(pi / a) / 2 + y * boys(0, a * y ** 2) if t == 0 else hder(t - 1, a, y)
uwall = sum(sum(uH(z, t, u, v) * ((tail(t, upa(z), upA(z, 0) - wx0()) + total(t, upa(z)) - tail(t, upa(z), upA(z, 0) + wx0())) * total(u, upa(z)) * total(v, upa(z))) for t in range(upL(z) + 1) for u in range(upL(z) + 1 - t) for v in range(upL(z) + 1 - t - u))
    if z % uns <= z // uns else 0 for z in range(unz))
assert all(xs1(xo1(l) + mon(xmi(l), k)) == xsh(l) and xt1(xo1(l) + mon(xmi(l), k)) == mon(xmi(l), k) for l in range(xn) for k in range(3))
@table(23, 23, xn)
def xV(i: Nat, j: Nat, l: Nat) -> Real:
    return 0 if xz(j, l) == 0 else xV0(i, j, l)
@table(xn, xn)
def xT(l: Nat, p: Nat) -> Real:
    return kin3(xmi(l), xea(xsh(l)), xA(xsh(l), 0), xA(xsh(l), 1), xA(xsh(l), 2), xmi(p), xea(xsh(p)), xA(xsh(p), 0), xA(xsh(p), 1), xA(xsh(p), 2))
xkin = sum(xV(i, j, l) * sum(xV(i, j, p) * xT(l, p) for p in range(xn)) for i in range(23) for j in range(23) for l in range(xn))
@table(uns, uns, 3, 4, 4, 7)
def uE(s: Nat, r: Nat, k: Nat, i: Nat, j: Nat, t: Nat) -> Real:
    return 0 if uL(s) < i or uL(r) < j else pex(i, uea(s), uA(s, k), j, uea(r), uA(r, k), t)
@table(uns)
def xpart(s: Nat) -> Real:
    @table(uns, xn1(), 3, 7)
    def O1(r: Nat, y: Nat, k: Nat, t: Nat) -> Real:
        return 0 if uL(s) + uL(r) < t else ov1(t, uea(s) + uea(r), mid(uea(s), uA(s, k), uea(r), uA(r, k)), xt1(y), xea(xs1(y)), xA(xs1(y), k))
    @table(xn1(), 3, uL(s) + 1, uns, 4)
    def O2(y: Nat, k: Nat, i: Nat, r: Nat, j: Nat) -> Real:
        return sum(uE(s, r, k, i, j, t) * O1(r, y, k, t) for t in range(i + j + 1))
    def O3(m: Nat, l: Nat) -> Real:
        @table(uns, 20)
        def O4(r: Nat, n: Nat) -> Real:
            return O2(xo1(l) + mon(xmi(l), 0), 0, mon(m, 0), r, mon(n, 0)) * O2(xo1(l) + mon(xmi(l), 1), 1, mon(m, 1), r, mon(n, 1)) * O2(xo1(l) + mon(xmi(l), 2), 2, mon(m, 2), r, mon(n, 2)) if n < nlf(uL(r)) else 0
        return sum(0 if xz(j, l) == 0 else sum(xV(i, j, l) * uD(i, s, m) for i in range(23)) * sum(uD(j, r, n) * O4(r, n) for r in range(uns) for n in range(nlf(uL(r)))) for j in range(23))
    return sum(O3(m, l) for m in range(nlf(uL(s))) for l in range(xn))
upper = enuc + 2 * (show(ukin) - show(unuc) + wLam() * show(uwall)) + 2 * (sqrt(show(uJ1)) + show(uJ2)) ** 2 - show(2 * pi * (2 * sum(xpart(s) for s in range(uns)) - xkin))
assert 0 <= wx0() and 0 <= wk() and pi / 2 <= wk() * (3 - wx0())

assert -354.164 <= lower
assert show(upper) < -339.6732 and wk() ** 2 / 2 + (-339.6732 - -354.164) <= wLam()
```

The certificate's arrays, by value or by size: mon: 60 × 3; nea0: 30; nec: 30; nsf0 = 8; ntt0 = 22; eea0: 15; eec: 15; ndd0 = 9; mu0 = 0.1; hy = 4e-08; neps = 2e-07; eeps = 1e-07; isa: 31; isc: 31; isn = 31; ida: 16; idc: 16; idn = 16; mesh: 4 × 441; meshn = [440, 369, 288, 136]; lad = [0.16666666666666666, 0.5, 1.5, 4.5, 13.5, 40.5, 121.5, 364.5, 1093.5, 3500.0, 12500.0, 50000.0, 250000.0, 0.05]; bek: 104; bec: 104; cen: 11 × 3; bL0: 104; psh: 948; pmi: 948; bM0 = 948; bns0 = 104; bnp0 = 5460; bnr0 = 20580; bps: 5460; bpr: 5460; bpz: 104 × 104; brow: 5460; brz: 20580; brn: 20580; Psi: 948 × 948; Pg: 948; boff: 105; bo1: 104; bs1: 248; bt1: 248; bn1 = 248; up0 = [50, 159, 283, 427, 551, 710, 828, 859, 890, 921]; upn = [59, 59, 94, 59, 94, 94, 7, 7, 7, 7]; uBC: 10 × 100 × 100; fnp = [125, 75]; fns = [7, 6]; fek = [[2, 3, 4, 5, 6, 7, 8], [2, 3, 4, 5, 6, 7, 0]]; fL0 = [[4, 4, 3, 3, 2, 1, 0], [3, 3, 3, 2, 1, 0, 0]]; fsh: 2 × 125; fmi: 2 × 125; fsw = [[0.9937376603168492, 0.008266347699182768], [0.9685164970768229, 0.03449253000442089]]; fbe = [2.5, 4.5]; fhn = [1879, 917]; fhix: 2 × 7 × 7 × 9 × 9 × 9; fhd: 2 × 1879 × 5; frow: 2 × 125 × 125; fpos: 2 × 125 × 125; fcls: 2 × 125 × 125; fcd: 2 × 8 × 1316 × 2; fhpos: 2 × 1879; fhmem: 2 × 8 × 397; frd: 10725 × 3; frn = 10725; fposn = 1316; fhposn = 397; fty0 = [1, 1, 0, 1, 0, 0]; fp0 = [30, 139, 248, 407, 516, 675]; uns0 = 87; uea0: 87; uA: 87 × 3; uL0: 87; uC: 23 × 87 × 20; ukeep: 87 × 87; xn0 = 463; xea0: 69; xA: 69 × 3; xsh: 463; ….

The calls to `show` printed:

```text
[228.1152976962193924817110 +/- 3.28e-23]
[0.2640358961752996911024548 +/- 1.62e-26]
[0.06171392583223691359981915 +/- 4.10e-27]
[-354.0255682545783535780048 +/- 2.45e-23]
[42.26336084724195873198177 +/- 3.48e-24]
[0.001198934685639067354451771 +/- 1.70e-28]
[199.4804138281922599385985 +/- 1.56e-23]
[0.002299209597782969146762443 +/- 1.74e-28]
[634.5930211434115585685423 +/- 4.60e-23]
[171.3658826173349505337819 +/- 6.96e-25]
[-339.6732156110119535676234 +/- 1.69e-23]
```

## Proof

Comments that start with `-->` or `/->` are Lean's own output: what is new in the first goal and its hypotheses before the next tactic, apart from very long entries. In them, … is a subterm that hasn't changed since that goal or hypothesis was last shown.

```lean
-- Left out here: 1235 repetitive declarations (Config, unit, unitOf, …, Facts).
section
noncomputable section
namespace PA
open QM QM.HermiteGaussian Real Finset Numerics

theorem hrec_eq (p x : ℝ) (n t : ℕ) :
    hrec n t (-2 * p) x (qm_gauss_derivative (t - 1) p x) (qm_gauss_derivative t p x) = qm_gauss_derivative (t + n) p x := by
  induction n generalizing t with
  --> ⊢ hrec 0 t (-2 * p) x (qm_gauss_derivative (t - 1) p x) (qm_gauss_derivative t p x) = qm_gauss_derivative (t + 0) p x
  | zero => rw [hrec]; /-> ⊢ (if 0 = 0 then qm_gauss_derivative t p x else hrec (0 - 1) (t + 1) (-2 * p) x (qm_gauss_derivative t p x) (-2 * p * (x * qm_gauss_derivative t p x + ↑t * qm_gauss_derivative (t - 1) p x))) = qm_gauss_derivative (t + 0) p x -/ simp
  | succ n ih =>
    --> ih : ∀ (t : ℕ), hrec n t (-2 * p) x (qm_gauss_derivative (t - 1) p x) (qm_gauss_derivative t p x) = qm_gauss_derivative (t + n) p x
    --> ⊢ hrec (n + 1) t (-2 * p) x (qm_gauss_derivative (t - 1) p x) (qm_gauss_derivative t p x) = qm_gauss_derivative (t + (n + 1)) p x
    rw [hrec, if_neg (by omega), show t + (n + 1) = t + 1 + n by omega, ← ih]
    --> ⊢ hrec (n + 1 - 1) (t + 1) (-2 * p) x (qm_gauss_derivative t p x) (-2 * p * (x * qm_gauss_derivative t p x + ↑t * qm_gauss_derivative (t - 1) p x)) = hrec n (t + 1) (-2 * p) x (qm_gauss_derivative (t + 1 - 1) p x) (qm_gauss_derivative (t + 1) p x)
    congr 1
    --> ⊢ -2 * p * … = qm_gauss_derivative (t + 1) p x
    have := D_succ t p x
    --> this : D (t + 1) p x = -2 * p * (x * D t p x + ↑t * D (t - 1) p x)
    simp only [D] at this
    --> this : qm_gauss_derivative (t + 1) p x * rexp (-p * x ^ 2) = -2 * p * (x * (qm_gauss_derivative t p x * rexp (-p * x ^ 2)) + ↑t * (qm_gauss_derivative (t - 1) p x * rexp (-p * x ^ 2)))
    apply mul_right_cancel₀ (exp_pos (-p * x ^ 2)).ne'
    --> ⊢ … * rexp (-p * x ^ 2) = qm_gauss_derivative (t + 1) p x * rexp (-p * x ^ 2)
    linarith

theorem hpol_eq (t : ℕ) (p x : ℝ) : hpol t (-2 * p) x = qm_gauss_derivative t p x := by
  have h0 : qm_gauss_derivative 0 p x = 1 := by rw [qm_gauss_derivative]; /-> ⊢ (if 0 = 0 then 1 else -2 * p * if 0 = 1 then x else x * qm_gauss_derivative (0 - 1) p x + ↑(0 - 1) * qm_gauss_derivative (0 - 2) p x) = 1 -/ simp
  have h1 : qm_gauss_derivative 1 p x = -2 * p * x := by rw [qm_gauss_derivative]; /-> ⊢ (if 1 = 0 then 1 else -2 * p * if 1 = 1 then x else x * qm_gauss_derivative (1 - 1) p x + ↑(1 - 1) * qm_gauss_derivative (1 - 2) p x) = -2 * p * x -/ simp
  rcases t with _ | t
  --> ⊢ hpol 0 (-2 * p) x = qm_gauss_derivative 0 p x
  · simp [hpol, h0]
  --> ⊢ hpol (t + 1) (-2 * p) x = qm_gauss_derivative (t + 1) p x
  · have := hrec_eq p x t 1
    --> this : hrec t 1 (-2 * p) x (qm_gauss_derivative (1 - 1) p x) (qm_gauss_derivative 1 p x) = qm_gauss_derivative (1 + t) p x
    rw [Nat.sub_self, h0, h1, add_comm] at this
    --> this : hrec t 1 (-2 * p) x 1 (-2 * p * x) = qm_gauss_derivative (t + 1) p x
    rw [hpol, if_neg (by omega)]; /-> ⊢ hrec (t + 1 - 1) 1 (-2 * p) x 1 (-2 * p * x) = qm_gauss_derivative (t + 1) p x -/ exact this

theorem hder_eq (t : ℕ) (p x : ℝ) : hder t p x = D t p x := by rw [hder, hpol_eq, D]

theorem sgn_eq (n : ℕ) (x : ℝ) : sgn n x = (-1) ^ n * x := by
  rw [sgn, neg_one_pow_eq_pow_mod_two]
  rcases Nat.mod_two_eq_zero_or_one n with h | h <;> simp [h]

theorem ecf_zero {i j t : ℕ} (h : i + j < t) (a : ℝ) : ecf i j t a = 0 := by rw [ecf, if_pos h]

theorem D_step {F : ℝ → ℝ} {F' y : ℝ} (n : ℕ) (e : ℕ → ℝ) (r p s a : ℝ) {g h : ℝ → ℝ} (hg : HasDerivAt g s y) (hh : HasDerivAt h a y)
    (he : e (n + 1) = 0) (hF : ∀ y, F y = ∑ t ∈ range (n + 1), e t * D (n - t) r (g y) * D t p (h y)) (d : HasDerivAt F F' y) :
    F' = ∑ t ∈ range (n + 1 + 1), (s * e t + if t = 0 then 0 else a * e (t - 1)) * D (n + 1 - t) r (g y) * D t p (h y) := by
  rw [funext hF] at d
  --> d : HasDerivAt (fun x => ∑ t ∈ range (n + 1), e t * D (n - t) r (g x) * D t p (h x)) F' y
  have d' := HasDerivAt.fun_sum (u := range (n + 1)) fun t _ =>
    (((hasDerivAt_D (n - t) r (g y)).comp y hg).const_mul (e t)).fun_mul ((hasDerivAt_D t p (h y)).comp y hh)
  --> d' : HasDerivAt (fun y => ∑ i ∈ range (n + 1), e i * ((fun x => D (n - i) r x) ∘ g) y * ((fun x => D i p x) ∘ h) y) (∑ i ∈ range (n + 1), (e i * (D (n - i + 1) r (g y) * s) * ((fun x => D i p x) ∘ h) y + e i * ((fun x => D (n - i) r x) ∘ g) y * (D (i + 1) p (h y) * a))) y
  rw [d.unique d']
  --> ⊢ ∑ i ∈ range (n + 1), (e i * (D (n - i + 1) r (g y) * s) * ((fun x => D i p x) ∘ h) y + e i * ((fun x => D (n - i) r x) ∘ g) y * (D (i + 1) p (h y) * a)) = …
  simp only [add_mul, sum_add_distrib, Function.comp]
  --> ⊢ ∑ x ∈ range (n + 1), e x * (D (n - x + 1) r (g y) * s) * D x p (h y) + ∑ x ∈ range (n + 1), e x * D (n - x) r (g y) * (D (x + 1) p (h y) * a) = ∑ x ∈ range (n + 1 + 1), s * e x * D (n + 1 - x) r (g y) * D x p (h y) + ∑ x ∈ range (n + 1 + 1), (if x = 0 then 0 else a * e (x - 1)) * D (n + 1 - x) r (g y) * D x p (h y)
  congr 1
  --> ⊢ ∑ x ∈ range (n + 1), e x * (D (n - x + 1) r (g y) * s) * D x p (h y) = ∑ x ∈ range (n + 1 + 1), s * e x * D (n + 1 - x) r (g y) * D x p (h y)
  · rw [sum_range_succ _ (n + 1), he]
    --> ⊢ … = ∑ x ∈ range (n + 1), … + s * 0 * D (n + 1 - (n + 1)) r (g y) * D (n + 1) p (h y)
    simp only [mul_zero, zero_mul, add_zero]
    --> ⊢ ∑ x ∈ range (n + 1), e x * (D (n - x + 1) r (g y) * s) * D x p (h y) = ∑ x ∈ range (n + 1), s * e x * D (n + 1 - x) r (g y) * D x p (h y)
    refine sum_congr rfl fun t ht => ?_
    --> t : ℕ;  ht : t ∈ range (n + 1)
    --> ⊢ e t * (D (n - t + 1) r (g y) * s) * D t p (h y) = s * e t * D (n + 1 - t) r (g y) * D t p (h y)
    rw [show n + 1 - t = n - t + 1 by have := mem_range.1 ht; omega]; /-> ⊢ e t * (D (n - t + 1) r (g y) * s) * D t p (h y) = s * e t * D (n - t + 1) r (g y) * D t p (h y) -/ ring
  --> ⊢ ∑ x ∈ range (n + 1), e x * D (n - x) r (g y) * (D (x + 1) p (h y) * a) = ∑ x ∈ range (n + 1 + 1), (if x = 0 then 0 else a * e (x - 1)) * D (n + 1 - x) r (g y) * D x p (h y)
  · rw [sum_range_succ' _ (n + 1)]
    --> ⊢ … = ∑ k ∈ range (n + 1), (if k + 1 = 0 then 0 else a * e (k + 1 - 1)) * D (n + 1 - (k + 1)) r (g y) * D (k + 1) p (h y) + (if 0 = 0 then 0 else a * e (0 - 1)) * D (n + 1 - 0) r (g y) * D 0 p (h y)
    simp only [if_true, zero_mul, add_zero, Nat.succ_ne_zero, if_false, Nat.add_sub_add_right, Nat.add_sub_cancel]
    --> ⊢ … = ∑ x ∈ range (n + 1), a * e x * D (n - x) r (g y) * D (x + 1) p (h y)
    exact sum_congr rfl fun t ht => by ring

theorem D_mul' {a b : ℝ} (h : a + b ≠ 0) (i j : ℕ) (A B x : ℝ) : D i a (A - x) * D j b (B - x) =
    ∑ t ∈ range (i + j + 1), ecf i j t (a / (a + b)) * D (i + j - t) (a * b / (a + b)) (A - B) * D t (a + b) (mid a A b B - x) := by
  induction i generalizing A with
  | zero =>
    --> ⊢ D 0 a (A - x) * D j b (B - x) = ∑ t ∈ range (0 + j + 1), ecf 0 j t (a / (a + b)) * D (0 + j - t) (a * b / (a + b)) (A - B) * D t (a + b) (mid a A b B - x)
    induction j generalizing B with
    | zero =>
      --> ⊢ D 0 a (A - x) * D 0 b (B - x) = ∑ t ∈ range (0 + 0 + 1), ecf 0 0 t (a / (a + b)) * D (0 + 0 - t) (a * b / (a + b)) (A - B) * D t (a + b) (mid a A b B - x)
      simp only [zero_add, sum_range_one, Nat.sub_self, D_zero, mid]
      --> ⊢ rexp (-a * (A - x) ^ 2) * rexp (-b * (B - x) ^ 2) = ecf 0 0 0 (a / (a + b)) * rexp (-(a * b / (a + b)) * (A - B) ^ 2) * rexp (-(a + b) * ((a * A + b * B) / (a + b) - x) ^ 2)
      rw [ecf]; simp only [lt_self_iff_false, if_false, add_zero, gt_iff_lt, one_mul, ← exp_add]
      --> ⊢ rexp (-a * (A - x) ^ 2 + -b * (B - x) ^ 2) = rexp (-(a * b / (a + b)) * (A - B) ^ 2 + -(a + b) * ((a * A + b * B) / (a + b) - x) ^ 2)
      congr 1; field_simp; /-> ⊢ (-(a * (A - x) ^ 2) + -(b * (B - x) ^ 2)) * (a + b) = -(a * b * (A - B) ^ 2) + -(a * A + b * B - x * (a + b)) ^ 2 -/ ring
    | succ j ih =>
      --> ih : ∀ (B : ℝ), D 0 a (A - x) * D j b (B - x) = ∑ t ∈ range (0 + j + 1), ecf 0 j t (a / (a + b)) * D (0 + j - t) (a * b / (a + b)) (A - B) * D t (a + b) (mid a A b B - x)
      --> ⊢ D 0 a (A - x) * D (j + 1) b (B - x) = ∑ t ∈ range (0 + (j + 1) + 1), ecf 0 (j + 1) t (a / (a + b)) * D (0 + (j + 1) - t) (a * b / (a + b)) (A - B) * D t (a + b) (mid a A b B - x)
      have := D_step (y := B) (0 + j) (fun t => ecf 0 j t (a / (a + b))) _ _ (-1) (1 - a / (a + b)) ((hasDerivAt_id' B).const_sub A)
        (h := fun B => mid a A b B - x) ((((((hasDerivAt_id' B).const_mul b).const_add (a * A)).div_const (a + b)).sub_const x).congr_deriv (by field_simp; /-> ⊢ b = a + b - a -/ ring))
        (ecf_zero (by omega) _) ih (((hasDerivAt_D j b _).comp_sub_const B x).const_mul (D 0 a (A - x)))
      --> this : D 0 a (A - x) * D (j + 1) b (B - x) = ∑ t ∈ range (0 + j + 1 + 1), (-1 * ecf 0 j t (a / (a + b)) + if t = 0 then 0 else (1 - a / (a + b)) * ecf 0 j (t - 1) (a / (a + b))) * D (0 + j + 1 - t) (a * b / (a + b)) (A - B) * D t (a + b) (mid a A b B - x)
      rw [this]
      --> ⊢ ∑ t ∈ range (0 + j + 1 + 1), (-1 * ecf 0 j t (a / (a + b)) + if t = 0 then 0 else (1 - a / (a + b)) * ecf 0 j (t - 1) (a / (a + b))) * D (0 + j + 1 - t) (a * b / (a + b)) (A - B) * D t (a + b) (mid a A b B - x) = …
      refine sum_congr rfl fun t ht => ?_
      --> t : ℕ;  ht : t ∈ range (0 + (j + 1) + 1)
      --> ⊢ (-1 * ecf 0 j t (a / (a + b)) + if t = 0 then 0 else (1 - a / (a + b)) * ecf 0 j (t - 1) (a / (a + b))) * D (0 + j + 1 - t) (a * b / (a + b)) (A - B) * D t (a + b) (mid a A b B - x) = ecf 0 (j + 1) t (a / (a + b)) * D (0 + (j + 1) - t) (a * b / (a + b)) (A - B) * D t (a + b) (mid a A b B - x)
      have := mem_range.1 ht
      --> this : t < 0 + (j + 1) + 1
      conv_rhs => rw [ecf, if_neg (by omega), if_neg (by omega), if_pos (by omega)]
      --> ⊢ … = (-ecf 0 (j + 1 - 1) t (a / (a + b)) + if t = 0 then 0 else (1 - a / (a + b)) * ecf 0 (j + 1 - 1) (t - 1) (a / (a + b))) * … * D t (a + b) (mid a A b B - x)
      simp
  | succ i ih =>
    --> ih : ∀ (A : ℝ), D i a (A - x) * D j b (B - x) = ∑ t ∈ range (i + j + 1), ecf i j t (a / (a + b)) * D (i + j - t) (a * b / (a + b)) (A - B) * D t (a + b) (mid a A b B - x)
    --> ⊢ D (i + 1) a (A - x) * D j b (B - x) = ∑ t ∈ range (i + 1 + j + 1), ecf (i + 1) j t (a / (a + b)) * D (i + 1 + j - t) (a * b / (a + b)) (A - B) * D t (a + b) (mid a A b B - x)
    have := D_step (y := A) (i + j) (fun t => ecf i j t (a / (a + b))) _ _ 1 (a / (a + b)) ((hasDerivAt_id' A).sub_const B)
      (h := fun A => mid a A b B - x) ((((((hasDerivAt_id' A).const_mul a).add_const (b * B)).div_const (a + b)).sub_const x).congr_deriv (by ring))
      (ecf_zero (by omega) _) ih (((hasDerivAt_D i a _).comp_sub_const A x).mul_const (D j b (B - x)))
    --> this : D (i + 1) a (A - x) * D j b (B - x) = ∑ t ∈ range (i + j + 1 + 1), (1 * ecf i j t (a / (a + b)) + if t = 0 then 0 else a / (a + b) * ecf i j (t - 1) (a / (a + b))) * D (i + j + 1 - t) (a * b / (a + b)) (A - B) * D t (a + b) (mid a A b B - x)
    rw [this, add_right_comm i 1 j]
    --> ⊢ ∑ t ∈ range (i + j + 1 + 1), (1 * ecf i j t (a / (a + b)) + if t = 0 then 0 else a / (a + b) * ecf i j (t - 1) (a / (a + b))) * D (i + j + 1 - t) (a * b / (a + b)) (A - B) * D t (a + b) (mid a A b B - x) = ∑ t ∈ range (i + j + 1 + 1), ecf (i + 1) j t (a / (a + b)) * D (i + j + 1 - t) (a * b / (a + b)) (A - B) * D t (a + b) (mid a A b B - x)
    refine sum_congr rfl fun t ht => ?_
    --> t : ℕ;  ht : t ∈ range (i + j + 1 + 1)
    --> ⊢ (1 * ecf i j t (a / (a + b)) + if t = 0 then 0 else a / (a + b) * ecf i j (t - 1) (a / (a + b))) * D (i + j + 1 - t) (a * b / (a + b)) (A - B) * D t (a + b) (mid a A b B - x) = ecf (i + 1) j t (a / (a + b)) * D (i + j + 1 - t) (a * b / (a + b)) (A - B) * D t (a + b) (mid a A b B - x)
    have := mem_range.1 ht
    --> this : t < i + j + 1 + 1
    conv_rhs => rw [ecf, if_neg (by omega), if_pos (by omega)]
    --> ⊢ … = (ecf (i + 1 - 1) j t (a / (a + b)) + if t = 0 then 0 else a / (a + b) * ecf (i + 1 - 1) j (t - 1) (a / (a + b))) * … * D t (a + b) (mid a A b B - x)
    simp

theorem pex_zero {i j t : ℕ} (h : i + j < t) (a A b B : ℝ) : pex i a A j b B t = 0 := if_pos h

theorem D_mul {a b : ℝ} (h : a + b ≠ 0) (i j : ℕ) (A B x : ℝ) : D i a (A - x) * D j b (B - x) =
    ∑ t ∈ range (i + j + 1), pex i a A j b B t * D t (a + b) (mid a A b B - x) := by
  rw [D_mul' h]
  --> ⊢ ∑ t ∈ range (i + j + 1), ecf i j t (a / (a + b)) * D (i + j - t) (a * b / (a + b)) (A - B) * D t (a + b) (mid a A b B - x) = …
  refine sum_congr rfl fun t ht => ?_
  --> t : ℕ;  ht : t ∈ range (i + j + 1)
  --> ⊢ ecf i j t (a / (a + b)) * D (i + j - t) (a * b / (a + b)) (A - B) * D t (a + b) (mid a A b B - x) = pex i a A j b B t * D t (a + b) (mid a A b B - x)
  rw [pex, if_neg (by have := mem_range.1 ht; omega), hder_eq]

section
variable {X ι : Type*} [MeasureSpace X] {f g : X → ℝ} {v w : ℝ}
def HI (f : X → ℝ) (v : ℝ) : Prop := Integrable f ∧ ∫ x, f x = v
theorem HI.add (h : HI f v) (k : HI g w) : HI (fun x => f x + g x) (v + w) := ⟨h.1.add k.1, by rw [integral_add h.1 k.1, h.2, k.2]⟩
theorem HI.sub (h : HI f v) (k : HI g w) : HI (fun x => f x - g x) (v - w) := ⟨h.1.sub k.1, by rw [integral_sub h.1 k.1, h.2, k.2]⟩
theorem HI.mul (h : HI f v) (c : ℝ) : HI (fun x => c * f x) (c * v) := ⟨h.1.const_mul c, by rw [integral_const_mul, h.2]⟩
theorem HI.sum (s : Finset ι) {f : ι → X → ℝ} {v : ι → ℝ} (h : ∀ i ∈ s, HI (f i) (v i)) : HI (fun x => ∑ i ∈ s, f i x) (∑ i ∈ s, v i) := …  -- left out, as it's much like another proof
theorem HI.congr (h : HI f v) (e : ∀ x, g x = f x) (e' : w = v) : HI g w := by rwa [funext e, e']
theorem HI.le (h : HI f v) (k : HI g w) (e : ∀ x, f x ≤ g x) : v ≤ w := by rw [← h.2, ← k.2]; exact integral_mono h.1 k.1 e
theorem HI.le_ae (h : HI f v) (k : HI g w) (e : ∀ᵐ x, f x ≤ g x) : v ≤ w := by rw [← h.2, ← k.2]; exact integral_mono_ae h.1 k.1 e
theorem HI.of (f : X → ℝ) (h : Integrable f := by fun_prop) : HI f (∫ x, f x) := ⟨h, rfl⟩
end

theorem hi_D {p : ℝ} (hp : 0 < p) (t : ℕ) (P : ℝ) : HI (fun x => D t p (P - x)) (if t = 0 then √(π / p) else 0) := by
  refine ⟨((trial_D hp t).comp (Proper.id.const_sub P)).integrable, ?_⟩
  --> ⊢ ∫ (x : ℝ), (fun x => D t p (P - x)) x = if t = 0 then √(π / p) else 0
  have := integral_D_mul_D hp le_rfl t 0 P 0
  --> this : ∫ (x : ℝ), D t p (P - x) * D 0 0 (x - 0) = √(π / (p + 0)) * D (t + 0) (p * 0 / (p + 0)) (P - 0)
  simp only [D_zero 0, neg_zero, zero_mul, exp_zero, mul_one, add_zero, mul_zero, zero_div] at this
  --> this : ∫ (x : ℝ), D t p (P - x) = √(π / p) * D t 0 (P - 0)
  rw [this]
  --> ⊢ √(π / p) * D t 0 (P - 0) = if t = 0 then √(π / p) else 0
  rcases t with _ | t <;> simp [D_zero, D_succ]

theorem ecf_at_zero (i j : ℕ) (a : ℝ) : ecf i j 0 a = (-1) ^ j := by
  induction i with
  --> ⊢ ecf 0 j 0 a = (-1) ^ j
  | zero => induction j with
    --> ⊢ ecf 0 0 0 a = (-1) ^ 0
    | zero => rw [ecf]; /-> ⊢ (if 0 + 0 < 0 then 0 else if 0 > 0 then ecf (0 - 1) 0 0 a + if 0 = 0 then 0 else a * ecf (0 - 1) 0 (0 - 1) a else if 0 > 0 then -ecf 0 (0 - 1) 0 a + if 0 = 0 then 0 else (1 - a) * ecf 0 (0 - 1) (0 - 1) a else 1) = (-1) ^ 0 -/ simp
    --> ih : ecf 0 j 0 a = (-1) ^ j  ⊢ ecf 0 (j + 1) 0 a = (-1) ^ (j + 1)
    | succ j ih => rw [ecf]; /-> ⊢ (if 0 + (j + 1) < 0 then 0 else if 0 > 0 then ecf (0 - 1) (j + 1) 0 a + if 0 = 0 then 0 else a * ecf (0 - 1) (j + 1) (0 - 1) a else if j + 1 > 0 then -ecf 0 (j + 1 - 1) 0 a + if 0 = 0 then 0 else (1 - a) * ecf 0 (j + 1 - 1) (0 - 1) a else 1) = (-1) ^ (j + 1) -/ simp [ih, pow_succ]
  --> ih : ecf i j 0 a = (-1) ^ j  ⊢ ecf (i + 1) j 0 a = (-1) ^ j
  | succ i ih => rw [ecf]; /-> ⊢ (if i + 1 + j < 0 then 0 else if i + 1 > 0 then ecf (i + 1 - 1) j 0 a + if 0 = 0 then 0 else a * ecf (i + 1 - 1) j (0 - 1) a else if j > 0 then -ecf (i + 1) (j - 1) 0 a + if 0 = 0 then 0 else (1 - a) * ecf (i + 1) (j - 1) (0 - 1) a else 1) = (-1) ^ j -/ simp [ih]

theorem ov1_eq (i j : ℕ) (a A b B : ℝ) : ov1 i a A j b B = (-1) ^ j * (√(π / (a + b)) * D (i + j) (a * b / (a + b)) (A - B)) := by
  rw [ov1, sgn_eq, hder_eq]

theorem hi_DD {a b : ℝ} (h : 0 < a + b) (i j : ℕ) (A B : ℝ) : HI (fun x => D i a (A - x) * D j b (B - x)) (ov1 i a A j b B) := by
  refine (HI.sum (range (i + j + 1)) fun t _ => (hi_D h t (mid a A b B)).mul (pex i a A j b B t)).congr (D_mul h.ne' i j A B) ?_
  --> ⊢ ov1 i a A j b B = ∑ i_1 ∈ range (i + j + 1), pex i a A j b B i_1 * if i_1 = 0 then √(π / (a + b)) else 0
  rw [sum_range_succ']
  --> ⊢ ov1 i a A j b B = (∑ k ∈ range (i + j), pex i a A j b B (k + 1) * if k + 1 = 0 then √(π / (a + b)) else 0) + pex i a A j b B 0 * if 0 = 0 then √(π / (a + b)) else 0
  simp [pex, ecf_at_zero, ov1_eq, hder_eq]; /-> ⊢ (-1) ^ j * (√(π / (a + b)) * D (i + j) (a * b / (a + b)) (A - B)) = (-1) ^ j * D (i + j) (a * b / (a + b)) (A - B) * √(π / (a + b)) -/ ring

def tr1 (i : ℕ) (a A : ℝ) (j : ℕ) (b B : ℝ) (k : ℕ) (c C : ℝ) : ℝ :=
  ∑ t ∈ range (i + j + 1), pex i a A j b B t * ov1 t (a + b) (mid a A b B) k c C

theorem hi_DDD {a b c : ℝ} (h : a + b ≠ 0) (h' : 0 < a + b + c) (i j k : ℕ) (A B C : ℝ) :
    HI (fun x => D i a (A - x) * D j b (B - x) * D k c (C - x)) (tr1 i a A j b B k c C) :=
  (HI.sum (range (i + j + 1)) fun t _ => (hi_DD h' t k (mid a A b B) C).mul (pex i a A j b B t)).congr
    (fun x => by rw [D_mul h]; simp only [sum_mul, mul_assoc]) rfl

theorem hi3 {f g h : ℝ → ℝ} {u v w : ℝ} (hf : HI f u) (hg : HI g v) (hh : HI h w) :
    HI (fun x : Space => f (x 0) * g (x 1) * h (x 2)) (u * v * w) := …  -- left out, as it's proved elsewhere

def pt (A : ℕ → ℝ) : Space := !₂[A 0, A 1, A 2]
def h3 (a : ℝ) (A : ℕ → ℝ) (t u v : ℕ) (x : Space) : ℝ := D t a (A 0 - x 0) * D u a (A 1 - x 1) * D v a (A 2 - x 2)
def gs (a : ℝ) (A : ℕ → ℝ) (x : Space) : ℝ := exp (-a * ‖x - pt A‖ ^ 2)
theorem norm3 (x y : Space) : ‖x - y‖ ^ 2 = (x 0 - y 0) ^ 2 + (x 1 - y 1) ^ 2 + (x 2 - y 2) ^ 2 := by
  simp [EuclideanSpace.real_norm_sq_eq, Fin.sum_univ_three]
@[simp] theorem pt0 (A) : pt A 0 = A 0 := rfl
@[simp] theorem pt1 (A) : pt A 1 = A 1 := rfl
@[simp] theorem pt2 (A) : pt A 2 = A 2 := rfl
theorem gs_eq (a A x) : gs a A x = h3 a A 0 0 0 x := by
  simp only [gs, h3, D_zero, ← exp_add, norm3, pt0, pt1, pt2]; congr 1; /-> ⊢ -a * ((x.ofLp 0 - A 0) ^ 2 + (x.ofLp 1 - A 1) ^ 2 + (x.ofLp 2 - A 2) ^ 2) = -a * (A 0 - x.ofLp 0) ^ 2 + -a * (A 1 - x.ofLp 1) ^ 2 + -a * (A 2 - x.ofLp 2) ^ 2 -/ ring
theorem h3_eq (a A t u v) : h3 a A t u v = fun x => hermiteGauss a ![t, u, v] (pt A - x) := by
  funext x; /-> x : Space  ⊢ h3 a A t u v x = hermiteGauss a ![t, u, v] (pt A - x) -/ simp [h3, hermiteGauss_eq_prod, Fin.prod_univ_three]

def trialSub : Submodule ℝ (Space → ℝ) where
  carrier := {f | Trial f}
  zero_mem' := Trial.zero
  add_mem' := fun a b => Trial.add a b
  smul_mem' := fun c _ h => Trial.const_mul h c
def Fn : Type := trialSub
instance : AddCommGroup Fn := inferInstanceAs (AddCommGroup trialSub)
instance : Module ℝ Fn := inferInstanceAs (Module ℝ trialSub)
@[coe] def Fn.f (f : Fn) : Space → ℝ := Subtype.val f
instance : CoeFun Fn fun _ => Space → ℝ := ⟨Fn.f⟩
def Fn.mk (f : Space → ℝ) (h : Trial f) : Fn := (⟨f, h⟩ : trialSub)
theorem Fn.tr (f : Fn) : Trial f.f := Subtype.property f
@[ext] theorem Fn.ext {f g : Fn} (h : ∀ x, f x = g x) : f = g := Subtype.ext (funext h)
@[simp] theorem Fn.mk_f (f h) : (Fn.mk f h).f = f := rfl
@[simp] theorem Fn.add_f (f g : Fn) (x) : (f + g) x = f x + g x := rfl
@[simp] theorem Fn.sub_f (f g : Fn) (x) : (f - g) x = f x - g x := rfl
@[simp] theorem Fn.zero_f (x) : (0 : Fn) x = 0 := rfl
@[simp] theorem Fn.smul_f (c : ℝ) (f : Fn) (x) : (c • f) x = c * f x := rfl
@[simp] theorem Fn.sum_f {ι : Type*} (s : Finset ι) (f : ι → Fn) (x) : (∑ i ∈ s, f i) x = ∑ i ∈ s, f i x := by
  classical
  induction s using Finset.induction_on <;> simp [*]
@[elab_as_elim] theorem Fn.ind {P : Fn → Prop} (h : ∀ f hf, P (Fn.mk f hf)) (f : Fn) : P f := h f.f f.tr
theorem Fn.ex (f : Fn) : ∃ g h, f = Fn.mk g h := ⟨f.f, f.tr, rfl⟩

def bil {V : Type*} [AddCommGroup V] [Module ℝ V] (B : Fn → Fn → V) (s : ∀ f g, B f g = B g f) (a : ∀ f g h, B (f + g) h = B f h + B g h)
    (m : ∀ (c : ℝ) f g, B (c • f) g = c • B f g) : Fn →ₗ[ℝ] Fn →ₗ[ℝ] V :=
  LinearMap.mk₂ ℝ B a m (fun f g h => by rw [s, a, s g, s h]) (fun c f g => by rw [s, m, s])

def mu : Fn →ₗ[ℝ] Fn →ₗ[ℝ] Fn := bil (fun f g => Fn.mk (fun x => f x * g x) (f.tr.mul_tempered g.tr.tempered))
  (fun f g => by ext x; exact mul_comm _ _) (fun f g h => by ext x; exact add_mul _ _ _) (fun c f g => by ext x; exact mul_assoc _ _ _)
@[simp] theorem mu_f (f g : Fn) (x) : mu f g x = f x * g x := rfl
theorem mu_comm (f g : Fn) : mu f g = mu g f := by ext x; exact mul_comm _ _

abbrev Form := Fn →ₗ[ℝ] Fn →ₗ[ℝ] ℝ
def wi (V : Space → ℝ) (hV : Weight V) : Fn →ₗ[ℝ] ℝ where
  toFun f := ∫ x, V x * f x
  map_add' f g := by
    --> ⊢ ∫ (x : Space), V x * ↑(f + g) x = (∫ (x : Space), V x * ↑f x) + ∫ (x : Space), V x * ↑g x
    simp only [Fn.add_f, mul_add]
    --> ⊢ ∫ (x : Space), V x * ↑f x + V x * ↑g x = (∫ (x : Space), V x * ↑f x) + ∫ (x : Space), V x * ↑g x
    exact integral_add (hV.mul_rapid f.tr.rapid).integrable (hV.mul_rapid g.tr.rapid).integrable
  map_smul' c f := by simp only [Fn.smul_f, mul_left_comm _ c, integral_const_mul]; /-> ⊢ c * ∫ (a : Space), V a * ↑f a = (RingHom.id ℝ) c • ∫ (x : Space), V x * ↑f x -/ rfl
theorem hi_wi {V} (hV : Weight V) (f : Fn) : HI (fun x => V x * f x) (wi V hV f) := ⟨(hV.mul_rapid f.tr.rapid).integrable, rfl⟩

def ip : Form := bil (fun f g => ∫ x, f x * g x) (fun f g => by simp only [mul_comm])
  (fun f g h => by simp only [Fn.add_f, add_mul]; /-> ⊢ ∫ (x : Space), ↑f x * ↑h x + ↑g x * ↑h x = (∫ (x : Space), ↑f x * ↑h x) + ∫ (x : Space), ↑g x * ↑h x -/ exact integral_add (mu f h).tr.integrable (mu g h).tr.integrable)
  (fun c f g => by simp only [Fn.smul_f, mul_assoc, integral_const_mul]; /-> ⊢ c * ∫ (a : Space), ↑f a * ↑g a = c • ∫ (x : Space), ↑f x * ↑g x -/ rfl)
theorem ip_eq (f g : Fn) : ip f g = ∫ x, f x * g x := rfl
theorem hi_ip (f g : Fn) : HI (fun x => f x * g x) (ip f g) := ⟨(mu f g).tr.integrable, rfl⟩
theorem ip_congr {f g h k : Fn} (e : ∀ x, f x * g x = h x * k x) : ip f g = ip h k := by simp only [ip_eq, e]
theorem ip_comm (f g : Fn) : ip f g = ip g f := ip_congr fun _ => mul_comm _ _
theorem ip_nonneg (f : Fn) : 0 ≤ ip f f := integral_nonneg fun _ => mul_self_nonneg _

theorem Fn.pd_int (f g : Fn) (v : Space) : Integrable fun x => pd v f.f x * pd v g.f x := by
  obtain ⟨f, hf, rfl⟩ := f.ex; obtain ⟨g, hg, rfl⟩ := g.ex
  --> f : Space → ℝ;  hf : Trial f;  g : Space → ℝ;  hg : Trial g
  --> ⊢ Integrable (fun x => pd v (↑(mk f hf)) x * pd v (↑(mk g hg)) x) volume
  simp only [Fn.mk_f]; /-> ⊢ Integrable (fun x => pd v f x * pd v g x) volume -/ fun_prop

def kin : Form := bil (fun f g => form₁ (fun _ => 0) f.f g.f) (fun f g => by simp only [form₁, mul_comm])
  (fun f g h => by
    --> ⊢ form₁ (fun x => 0) ↑(f + g) ↑h = form₁ (fun x => 0) ↑f ↑h + form₁ (fun x => 0) ↑g ↑h
    have := form₁_sum_sum (V := fun _ => 0) (u := ![f.f, g.f]) (w := ![h.f]) (Weight.const 0) univ univ 1 1
      (by intro i _; fin_cases i; exacts [f.tr, g.tr]) (by intro i _; fin_cases i; /-> a✝ : (fun i => i) ⟨0, ⋯⟩ ∈ univ  ⊢ Trial (![↑h] ((fun i => i) ⟨0, ⋯⟩)) -/ exact h.tr)
    --> this : (form₁ (fun x => 0) (fun x => ∑ i, 1 i * ![↑f, ↑g] i x) fun x => ∑ j, 1 j * ![↑h] j x) = ∑ i, ∑ j, 1 i * form₁ (fun x => 0) (![↑f, ↑g] i) (![↑h] j) * 1 j
    simp at this; /-> this : (form₁ (fun x => 0) (fun x => ↑f x + ↑g x) fun x => ↑h x) = form₁ (fun x => 0) ↑f ↑h + form₁ (fun x => 0) ↑g ↑h -/ exact this)
  (fun c f h => by
    --> ⊢ form₁ (fun x => 0) ↑(c • f) ↑h = c • form₁ (fun x => 0) ↑f ↑h
    have := form₁_sum_sum (V := fun _ => 0) (u := ![f.f]) (w := ![h.f]) (Weight.const 0) univ univ (fun _ => c) 1
      (by intro i _; fin_cases i; exact f.tr) (by intro i _; fin_cases i; exact h.tr)
    --> this : (form₁ (fun x => 0) (fun x => ∑ i, c * ![↑f] i x) fun x => ∑ j, 1 j * ![↑h] j x) = ∑ i, ∑ j, c * form₁ (fun x => 0) (![↑f] i) (![↑h] j) * 1 j
    simp at this; /-> this : (form₁ (fun x => 0) (fun x => c * ↑f x) fun x => ↑h x) = c * form₁ (fun x => 0) ↑f ↑h -/ exact this)
theorem kin_eq (f g : Fn) : kin f g = form₁ (fun _ => 0) f.f g.f := rfl
theorem kin_comm (f g : Fn) : kin f g = kin g f := by simp only [kin_eq, form₁, mul_comm]
theorem kin_self (f : Fn) : kin f f = (∫ x, gradSq f.f x) / 2 := by rw [kin_eq, form₁_self (Weight.const 0) f.tr]; /-> ⊢ (∫ (x : Space), gradSq (↑f) x) / 2 + ∫ (x : Space), 0 * ↑f x ^ 2 = (∫ (x : Space), gradSq (↑f) x) / 2 -/ simp
theorem gradSq_nn (f : Space → ℝ) (x) : 0 ≤ gradSq f x := sum_nonneg fun _ _ => sq_nonneg _
theorem kin_nonneg (f : Fn) : 0 ≤ kin f f := by rw [kin_self]; /-> ⊢ 0 ≤ (∫ (x : Space), gradSq (↑f) x) / 2 -/ exact div_nonneg (integral_nonneg (gradSq_nn _)) zero_le_two

def cou : Form := bil (fun f g => ∫ x, ∫ y, f x * g y / ‖x - y‖) (posKernel_coulomb (u := Fn.f) fun f => f.tr.rapid).symm
  (fun f g h => by
    --> ⊢ ∫ (x : Space) (y : Space), ↑(f + g) x * ↑h y / ‖x - y‖ = (∫ (x : Space) (y : Space), ↑f x * ↑h y / ‖x - y‖) + ∫ (x : Space) (y : Space), ↑g x * ↑h y / ‖x - y‖
    have := repulsion_sum_sum (ρ := ![f.f, g.f]) (σ := ![h.f]) univ univ 1 1
      (by intro i _; fin_cases i; exacts [f.tr.rapid, g.tr.rapid]) (by intro i _; fin_cases i; /-> a✝ : (fun i => i) ⟨0, ⋯⟩ ∈ univ  ⊢ Rapid (![↑h] ((fun i => i) ⟨0, ⋯⟩)) -/ exact h.tr.rapid)
    --> this : ∫ (x : Space) (y : Space), ((∑ i, 1 i * ![↑f, ↑g] i x) * ∑ j, 1 j * ![↑h] j y) / ‖x - y‖ = ∑ i, 1 i * ∑ j, 1 j * ∫ (x : Space) (y : Space), ![↑f, ↑g] i x * ![↑h] j y / ‖x - y‖
    simpa using this)
  (fun c f h => by simp only [Fn.smul_f, mul_assoc, mul_div_assoc c, integral_const_mul]; /-> ⊢ c * ∫ (a : Space) (a_1 : Space), ↑f a * ↑h a_1 / ‖a - a_1‖ = c • ∫ (x : Space) (y : Space), ↑f x * ↑h y / ‖x - y‖ -/ rfl)
theorem cou_eq (f g : Fn) : cou f g = ∫ x, ∫ y, f x * g y / ‖x - y‖ := rfl
theorem cou_comm (f g : Fn) : cou f g = cou g f := (posKernel_coulomb (u := Fn.f) fun f => f.tr.rapid).symm f g

def H (a : ℝ) (A : ℕ → ℝ) (t u v : ℕ) : Fn :=
  if h : 0 < a then Fn.mk (h3 a A t u v) (by rw [h3_eq]; exact trial_hermiteGauss h (Proper.id.const_sub _)) else 0
variable {a b c : ℝ}
theorem H_f (h : 0 < a) (A t u v) : (H a A t u v).f = h3 a A t u v := by rw [H, dif_pos h]; /-> ⊢ ↑(Fn.mk (h3 a A t u v) ⋯) = h3 a A t u v -/ rfl

theorem hi_hh (h : 0 < a + b) (A B t u v t' u' v') : HI (fun x => h3 a A t u v x * h3 b B t' u' v' x)
    (ov1 t a (A 0) t' b (B 0) * ov1 u a (A 1) u' b (B 1) * ov1 v a (A 2) v' b (B 2)) :=
  (hi3 (hi_DD h t t' (A 0) (B 0)) (hi_DD h u u' (A 1) (B 1)) (hi_DD h v v' (A 2) (B 2))).congr (fun x => by simp only [h3]; ring) rfl

theorem hi_hhh (h : a + b ≠ 0) (h' : 0 < a + b + c) (A B C t u v t' u' v' i j k) : HI (fun x => h3 a A t u v x * h3 b B t' u' v' x * h3 c C i j k x)
    (tr1 t a (A 0) t' b (B 0) i c (C 0) * tr1 u a (A 1) u' b (B 1) j c (C 1) * tr1 v a (A 2) v' b (B 2) k c (C 2)) :=
  (hi3 (hi_DDD h h' t t' i (A 0) (B 0) (C 0)) (hi_DDD h h' u u' j (A 1) (B 1) (C 1)) (hi_DDD h h' v v' k (A 2) (B 2) (C 2))).congr
    (fun x => by simp only [h3]; ring) rfl

theorem ip_H (ha : 0 < a) (hb : 0 < b) (A B t u v t' u' v') : ip (H a A t u v) (H b B t' u' v') =
    ov1 t a (A 0) t' b (B 0) * ov1 u a (A 1) u' b (B 1) * ov1 v a (A 2) v' b (B 2) := by
  rw [ip_eq, H_f ha, H_f hb]; /-> ⊢ ∫ (x : Space), h3 a A t u v x * h3 b B t' u' v' x = … -/ exact (hi_hh (add_pos ha hb) ..).2

theorem ip_HHH (ha : 0 < a) (hb : 0 < b) (hc : 0 < c) (A B C t u v t' u' v' i j k) : ip (mu (H a A t u v) (H b B t' u' v')) (H c C i j k) =
    tr1 t a (A 0) t' b (B 0) i c (C 0) * tr1 u a (A 1) u' b (B 1) j c (C 1) * tr1 v a (A 2) v' b (B 2) k c (C 2) := by
  simp only [ip_eq, mu_f, H_f ha, H_f hb, H_f hc]; /-> ⊢ ∫ (x : Space), h3 a A t u v x * h3 b B t' u' v' x * h3 c C i j k x = … -/ exact (hi_hhh (add_pos ha hb).ne' (by positivity) ..).2

theorem cou_H (ha : 0 < a) (hb : 0 < b) (A B t u v t' u' v') : cou (H a A t u v) (H b B t' u' v') =
    2 * π ^ 2 * √(π / (a + b)) / (a * b) * sgn (t' + u' + v') (qm_hermite_coulomb (a * b / (a + b)) (t + t') (u + u') (v + v') (A 0 - B 0) (A 1 - B 1) (A 2 - B 2)) := by
  rw [cou_eq, H_f ha, H_f hb, h3_eq, h3_eq, hermiteGauss_repulsion ha hb, hermiteCoulomb_eq, sgn_eq]; rfl

theorem pd_h3 (a A t u v x) : pd (unit 0) (h3 a A t u v) x = -h3 a A (t + 1) u v x ∧ pd (unit 1) (h3 a A t u v) x = -h3 a A t (u + 1) v x ∧
    pd (unit 2) (h3 a A t u v) x = -h3 a A t u (v + 1) x := by
  have := fun k => pd_prod_coord (f := fun j y => D (![t, u, v] j) a (pt A j - y)) (fun j y => (hasDerivAt_D _ a _).comp_const_sub _ y) k x
  --> this : ∀ (k : Fin 3), pd (unit k) (fun y => ∏ j, D (![t, u, v] j) a ((pt A).ofLp j - y.ofLp j)) x = ∏ j, if j = k then -D (![t, u, v] j + 1) a ((pt A).ofLp j - x.ofLp j) else D (![t, u, v] j) a ((pt A).ofLp j - x.ofLp j)
  have e : h3 a A t u v = fun y => ∏ j, D (![t, u, v] j) a (pt A j - y j) := by funext y; /-> y : Space  ⊢ h3 a A t u v y = ∏ j, D (![t, u, v] j) a ((pt A).ofLp j - y.ofLp j) -/ simp [h3, Fin.prod_univ_three]
  simp only [e, this]
  simp [Fin.prod_univ_three, h3]

theorem kin_H (ha : 0 < a) (hb : 0 < b) (A B t u v t' u' v') : kin (H a A t u v) (H b B t' u' v') =
    (ov1 (t + 1) a (A 0) (t' + 1) b (B 0) * ov1 u a (A 1) u' b (B 1) * ov1 v a (A 2) v' b (B 2) +
    ov1 t a (A 0) t' b (B 0) * ov1 (u + 1) a (A 1) (u' + 1) b (B 1) * ov1 v a (A 2) v' b (B 2) +
    ov1 t a (A 0) t' b (B 0) * ov1 u a (A 1) u' b (B 1) * ov1 (v + 1) a (A 2) (v' + 1) b (B 2)) / 2 := by
  rw [kin_eq, H_f ha, H_f hb, form₁]
  --> ⊢ ∫ (x : Space), ∑ k, pd (unit k) (h3 a A t u v) x * pd (unit k) (h3 b B t' u' v') x / 2 + 0 * (h3 a A t u v x * h3 b B t' u' v' x) = …
  have h := hi_hh (add_pos ha hb) A B
  --> h : ∀ (t u v t' u' v' : ℕ), HI (fun x => h3 a A t u v x * h3 b B t' u' v' x) (ov1 t a (A 0) t' b (B 0) * ov1 u a (A 1) u' b (B 1) * ov1 v a (A 2) v' b (B 2))
  refine ((((h (t + 1) u v (t' + 1) u' v').add (h t (u + 1) v t' (u' + 1) v')).add (h t u (v + 1) t' u' (v' + 1))).mul (1 / 2) |>.congr (fun x => ?_) (by ring)).2
  --> x : Space
  --> ⊢ … = 1 / 2 * (h3 a A (t + 1) u v x * h3 b B (t' + 1) u' v' x + h3 a A t (u + 1) v x * h3 b B t' (u' + 1) v' x + h3 a A t u (v + 1) x * h3 b B t' u' (v' + 1) x)
  simp only [Fin.sum_univ_three, pd_h3]; /-> ⊢ -h3 a A (t + 1) u v x * -h3 b B (t' + 1) u' v' x / 2 + -h3 a A t (u + 1) v x * -h3 b B t' (u' + 1) v' x / 2 + -h3 a A t u (v + 1) x * -h3 b B t' u' (v' + 1) x / 2 + … = … -/ ring

def ctr (a : ℝ) (A : ℕ → ℝ) (b : ℝ) (B : ℕ → ℝ) (k : ℕ) : ℝ := mid a (A k) b (B k)

theorem mu_H (ha : 0 < a) (hb : 0 < b) (A B i j k i' j' k') : mu (H a A i j k) (H b B i' j' k') =
    ∑ t ∈ range (i + i' + 1), pex i a (A 0) i' b (B 0) t • ∑ u ∈ range (j + j' + 1), pex j a (A 1) j' b (B 1) u •
      ∑ v ∈ range (k + k' + 1), pex k a (A 2) k' b (B 2) v • H (a + b) (ctr a A b B) t u v := by
  ext x
  --> x : Space  ⊢ ↑((mu (H a A i j k)) (H b B i' j' k')) x = ↑(∑ t ∈ range (i + i' + 1), …) x
  have h := add_pos ha hb
  --> h : 0 < a + b
  simp only [mu_f, Fn.sum_f, Fn.smul_f, H_f ha, H_f hb, H_f h, h3, ctr]
  trans (D i a (A 0 - x 0) * D i' b (B 0 - x 0)) * ((D j a (A 1 - x 1) * D j' b (B 1 - x 1)) * (D k a (A 2 - x 2) * D k' b (B 2 - x 2)))
  --> ⊢ D i a (A 0 - x.ofLp 0) * D j a (A 1 - x.ofLp 1) * D k a (A 2 - x.ofLp 2) * (D i' b (B 0 - x.ofLp 0) * D j' b (B 1 - x.ofLp 1) * D k' b (B 2 - x.ofLp 2)) = D i a (A 0 - x.ofLp 0) * D i' b (B 0 - x.ofLp 0) * (D j a (A 1 - x.ofLp 1) * D j' b (B 1 - x.ofLp 1) * (D k a (A 2 - x.ofLp 2) * D k' b (B 2 - x.ofLp 2)))
  · ring
  rw [D_mul h.ne', D_mul h.ne', D_mul h.ne', sum_mul]
  refine sum_congr rfl fun t _ => ?_
  --> t : ℕ;  x✝ : t ∈ range (i + i' + 1)  ⊢ (long)
  rw [sum_mul]; simp only [mul_sum]
  exact sum_congr rfl fun u _ => sum_congr rfl fun v _ => by ring

macro "sc " i:ident h:ident : tactic => `(tactic| (refine Finset.sum_congr rfl fun $i $h => ?_; try replace $h := Finset.mem_range.1 $h))
macro "scr" : tactic => `(tactic| ((repeat (with_reducible_and_instances refine Finset.sum_congr rfl fun _ _ => ?_)); ring1))

def lc {V : Type*} [AddCommGroup V] [Module ℝ V] (n : ℕ) (c : ℕ → ℝ) (b : ℕ → V) : V := ∑ p ∈ range n, c p • b p
theorem lc_f (n c) (b : ℕ → Fn) (x) : (lc n c b).f x = ∑ p ∈ range n, c p * b p x := by simp [lc]
theorem lin_lc (φ : Fn →ₗ[ℝ] ℝ) (n c b) : φ (lc n c b) = ∑ p ∈ range n, c p * φ (b p) := by simp [lc]
theorem lc_l (B : Form) (n c b g) : B (lc n c b) g = ∑ p ∈ range n, c p * B (b p) g := by simp [lc]
theorem lc_r (B : Form) (n c b g) : B g (lc n c b) = ∑ p ∈ range n, c p * B g (b p) := by simp [lc]
theorem lc_lc {V : Type*} [AddCommGroup V] [Module ℝ V] (n m c) (C : ℕ → ℕ → ℝ) (b : ℕ → V) :
    lc n c (fun i => lc m (C i) b) = lc m (fun p => ∑ i ∈ range n, c i * C i p) b := by
  simp only [lc, smul_sum, sum_smul, smul_smul]; exact sum_comm
theorem lc_quad (B : Form) (n c b) : B (lc n c b) (lc n c b) = quad n (fun i j => B (b i) (b j)) c := by
  rw [lc_l]; simp only [lc_r, quad, Finset.mul_sum]; /-> ⊢ ∑ x ∈ range n, ∑ i ∈ range n, c x * (c i * (B (b x)) (b i)) = ∑ x ∈ range n, ∑ x_1 ∈ range n, c x * (B (b x)) (b x_1) * c x_1 -/ scr
theorem quad_congr {n : ℕ} {A B : ℕ → ℕ → ℝ} (h : ∀ i < n, ∀ j < n, A i j = B i j) (c) : quad n A c = quad n B c := by
  unfold quad; sc i hi; sc j hj; rw [h i hi j hj]

theorem sum_sym (n : ℕ) (F : ℕ → ℕ → ℝ) (h : ∀ i j, F i j = F j i) :
    ∑ i ∈ range n, ∑ j ∈ range n, F i j = ∑ i ∈ range n, (F i i + 2 * ∑ j ∈ range i, F i j) := …  -- left out, as it's much like another proof

theorem sym_tab (F : ℕ → ℕ → ℝ) (i j : ℕ) (h : F j i = F i j) : (if min i j ≤ max i j then F (max i j) (min i j) else 0) = F i j := by
  rw [if_pos min_le_max]
  rcases le_total i j with k | k <;> simp [k, h]

theorem sym_of {n : ℕ} {T F : ℕ → ℕ → ℝ} (hF : ∀ i j, F i j = F j i) (h : ∀ i < n, ∀ j < n, j ≤ i → T i j = F i j) {i j} (hi : i < n) (hj : j < n) :
    T (max i j) (min i j) = F i j := by
  rcases le_total i j with k | k
  · rw [max_eq_right k, min_eq_left k, h j hj i hi k, hF]
  · rw [max_eq_left k, min_eq_right k, h i hi j hj k]

theorem scatter {V : Type*} [AddCommGroup V] [Module ℝ V] {n i : ℕ} (h : i < n) (c : ℝ) (b : ℕ → V) :
    ∑ p ∈ range n, (if i = p then c else 0) • b p = c • b i := by simp [ite_smul, h]

theorem nuclei_eq : nuclei = nucleiOf 10 nucZ nucX := rfl
theorem nucZ_pos (a) : 0 < nucZ a := by unfold nucZ; /-> ⊢ 0 < if a = 0 then 6 else if a = 1 then 6 else if a = 2 then 8 else if a = 3 then 6 else if a = 4 then 8 else if a = 5 then 8 else 1 -/ split_ifs <;> norm_num
theorem nucZ_sum : ∑ a ∈ range 10, nucZ a = 46 := by simp [sum_range_succ, nucZ]; /-> ⊢ 6 + 6 + 8 + 6 + 8 + 8 + 1 + 1 + 1 + 1 = 46 -/ norm_num
end PA
end
end

-- Module Her
section
noncomputable section
namespace PA
open QM QM.HermiteGaussian Real Finset Numerics
variable {V : Type} [AddCommGroup V] [Module ℝ V]

def tri (L : ℕ) (F : ℕ → ℕ → ℕ → V) : V := ∑ t ∈ range (L + 1), ∑ u ∈ range (L + 1 - t), ∑ v ∈ range (L + 1 - t - u), F t u v
def HS (a : ℝ) (A : ℕ → ℝ) (L : ℕ) (c : ℕ → ℕ → ℕ → ℝ) : Fn := tri L fun t u v => c t u v • H a A t u v
def Hm (a : ℝ) (A : ℕ → ℝ) (m : ℕ) : Fn := H a A (mon m 0) (mon m 1) (mon m 2)

theorem sum_ext {n m : ℕ} {F G : ℕ → V} (h : n ≤ m) (e : ∀ t < n, F t = G t) (z : ∀ t, n ≤ t → G t = 0) : ∑ t ∈ range n, F t = ∑ t ∈ range m, G t :=
  sum_subset_zero_on_sdiff (range_subset_range.2 h) (fun t ht => z t (by simp at ht; omega)) fun t ht => e t (mem_range.1 ht)

theorem mu_HS {a b : ℝ} (ha : 0 < a) (hb : 0 < b) (A B i j k i' j' k' L) (h : i + j + k + (i' + j' + k') ≤ L) : mu (H a A i j k) (H b B i' j' k') =
    HS (a + b) (ctr a A b B) L fun t u v => pex i a (A 0) i' b (B 0) t * pex j a (A 1) j' b (B 1) u * pex k a (A 2) k' b (B 2) v := by
  rw [mu_H ha hb]; simp only [HS, tri, smul_sum, smul_smul, ← mul_assoc]
  --> ⊢ ∑ x ∈ range (i + i' + 1), ∑ x_1 ∈ range (j + j' + 1), ∑ x_2 ∈ range (k + k' + 1), (pex i a (A 0) i' b (B 0) x * pex j a (A 1) j' b (B 1) x_1 * pex k a (A 2) k' b (B 2) x_2) • H (a + b) (ctr a A b B) x x_1 x_2 = ∑ x ∈ range (L + 1), ∑ x_1 ∈ range (L + 1 - x), ∑ x_2 ∈ range (L + 1 - x - x_1), (pex i a (A 0) i' b (B 0) x * pex j a (A 1) j' b (B 1) x_1 * pex k a (A 2) k' b (B 2) x_2) • H (a + b) (ctr a A b B) x x_1 x_2
  refine sum_ext (by omega) (fun t ht => sum_ext (by omega) (fun u hu => sum_ext (by omega) (fun v hv => rfl) fun v hv => ?_) fun u hu => ?_) fun t ht => ?_
  --> t : ℕ;  ht : t < i + i' + 1;  u : ℕ;  hu : u < j + j' + 1;  v : ℕ;  hv : k + k' + 1 ≤ v
  --> ⊢ (pex i a (A 0) i' b (B 0) t * pex j a (A 1) j' b (B 1) u * pex k a (A 2) k' b (B 2) v) • H (a + b) (ctr a A b B) t u v = 0
  · simp [pex_zero (show k + k' < v by omega)]
  --> t : ℕ;  ht : t < i + i' + 1;  u : ℕ;  hu : j + j' + 1 ≤ u
  --> ⊢ ∑ x ∈ range (L + 1 - t - u), (pex i a (A 0) i' b (B 0) t * pex j a (A 1) j' b (B 1) u * pex k a (A 2) k' b (B 2) x) • H (a + b) (ctr a A b B) t u x = 0
  · simp [pex_zero (show j + j' < u by omega)]
  --> t : ℕ;  ht : i + i' + 1 ≤ t
  --> ⊢ ∑ x ∈ range (L + 1 - t), ∑ x_1 ∈ range (L + 1 - t - x), (pex i a (A 0) i' b (B 0) t * pex j a (A 1) j' b (B 1) x * pex k a (A 2) k' b (B 2) x_1) • H (a + b) (ctr a A b B) t x x_1 = 0
  · simp [pex_zero (show i + i' < t by omega)]

def synth (a : ℝ) (A : ℕ → ℝ) (L : ℕ) (b : ℝ) (B : ℕ → ℝ) (M : ℕ) (c : ℕ → ℕ → ℝ) (t u v : ℕ) : ℝ :=
  if L + M < t + u + v then 0 else ∑ m ∈ range (nlf L), ∑ n ∈ range (nlf M),
    if mon m 0 + mon n 0 < t ∨ mon m 1 + mon n 1 < u ∨ mon m 2 + mon n 2 < v then 0 else
    c m n * (pex (mon m 0) a (A 0) (mon n 0) b (B 0) t * pex (mon m 1) a (A 1) (mon n 1) b (B 1) u * pex (mon m 2) a (A 2) (mon n 2) b (B 2) v)

theorem synth_eq (hB : Base.Facts) {a b : ℝ} (ha : 0 < a) (hb : 0 < b) (A B) {L M : ℕ} (hL : L < 6) (hM : M < 6) (c : ℕ → ℕ → ℝ) :
    ∑ m ∈ range (nlf L), ∑ n ∈ range (nlf M), c m n • mu (Hm a A m) (Hm b B n) = HS (a + b) (ctr a A b B) (L + M) (synth a A L b B M c) := by
  rw [← sum_product', sum_congr rfl fun x hx => by
    --> x : ℕ × ℕ;  hx : x ∈ range (nlf L) ×ˢ range (nlf M)
    --> ⊢ c x.1 x.2 • (mu (Hm a A x.1)) (Hm b B x.2) = ?m.62 x
    rw [Hm, Hm, mu_HS ha hb _ _ _ _ _ _ _ _ (L + M) (add_le_add (hB.1 L hL _ (mem_range.1 (mem_product.1 hx).1)) (hB.1 M hM _ (mem_range.1 (mem_product.1 hx).2)))]]
  --> ⊢ (∑ x ∈ range (nlf L) ×ˢ range (nlf M), c x.1 x.2 • HS (a + b) (ctr a A b B) (L + M) fun t u v => pex (mon x.1 0) a (A 0) (mon x.2 0) b (B 0) t * pex (mon x.1 1) a (A 1) (mon x.2 1) b (B 1) u * pex (mon x.1 2) a (A 2) (mon x.2 2) b (B 2) v) = …
  simp only [HS, tri, smul_sum, smul_smul]
  rw [sum_comm]; sc t ht; rw [sum_comm]; sc u hu; rw [sum_comm]; sc v hv
  --> t : ℕ;  ht : t < L + M + 1;  u : ℕ;  hu : u < L + M + 1 - t;  v : ℕ;  hv : v < L + M + 1 - t - u
  --> ⊢ ∑ x ∈ range (nlf L) ×ˢ range (nlf M), (c x.1 x.2 * (… * …)) • H (a + b) (ctr a A b B) t u v = synth a A L b B M c t u v • H (a + b) (ctr a A b B) t u v
  rw [← sum_smul, synth, if_neg (by omega), sum_product]; congr 1; sc m hm; sc n hn
  --> m : ℕ;  hm : m < nlf L;  n : ℕ;  hn : n < nlf M  ⊢ (long)
  split_ifs with h
  --> h : mon m 0 + mon n 0 < t ∨ mon m 1 + mon n 1 < u ∨ mon m 2 + mon n 2 < v
  --> ⊢ c (m, n).1 (m, n).2 * (pex (mon (m, n).1 0) a (A 0) (mon (m, n).2 0) b (B 0) t * pex (mon (m, n).1 1) a (A 1) (mon (m, n).2 1) b (B 1) u * pex (mon (m, n).1 2) a (A 2) (mon (m, n).2 2) b (B 2) v) = 0
  · rcases h with h | h | h <;> simp [pex_zero h]
  --> h : ¬(mon m 0 + mon n 0 < t ∨ mon m 1 + mon n 1 < u ∨ mon m 2 + mon n 2 < v)
  --> ⊢ c (m, n).1 (m, n).2 * (pex (mon (m, n).1 0) a (A 0) (mon (m, n).2 0) b (B 0) t * pex (mon (m, n).1 1) a (A 1) (mon (m, n).2 1) b (B 1) u * pex (mon (m, n).1 2) a (A 2) (mon (m, n).2 2) b (B 2) v) = c m n * (pex (mon m 0) a (A 0) (mon n 0) b (B 0) t * pex (mon m 1) a (A 1) (mon n 1) b (B 1) u * pex (mon m 2) a (A 2) (mon n 2) b (B 2) v)
  · rfl

def hov (a : ℝ) (A : ℕ → ℝ) (L : ℕ) (c : ℕ → ℕ → ℕ → ℝ) (b : ℝ) (B : ℕ → ℝ) (M : ℕ) (d : ℕ → ℕ → ℕ → ℝ) : ℝ :=
  √(π / (a + b)) ^ 3 * exp (-(a * b / (a + b)) * ((A 0 - B 0) ^ 2 + (A 1 - B 1) ^ 2 + (A 2 - B 2) ^ 2)) *
  tri L fun t u v => c t u v * ∑ i ∈ range (M + 1), hpol (t + i) (-2 * (a * b / (a + b))) (A 0 - B 0) * ∑ j ∈ range (M + 1 - i), hpol (u + j) (-2 * (a * b / (a + b))) (A 1 - B 1) *
    ∑ k ∈ range (M + 1 - i - j), hpol (v + k) (-2 * (a * b / (a + b))) (A 2 - B 2) * sgn (i + j + k) (d i j k)

theorem HS_l (G : Form) (a A L c g) : G (HS a A L c) g = tri L fun t u v => c t u v * G (H a A t u v) g := by simp [HS, tri]
theorem HS_r (G : Fn →ₗ[ℝ] ℝ) (a A L c) : G (HS a A L c) = tri L fun t u v => c t u v * G (H a A t u v) := by simp [HS, tri]

theorem ip_H' {a b : ℝ} (ha : 0 < a) (hb : 0 < b) (A B t u v i j k) : ip (H a A t u v) (H b B i j k) = (-1) ^ (i + j + k) *
    (√(π / (a + b)) ^ 3 * exp (-(a * b / (a + b)) * ((A 0 - B 0) ^ 2 + (A 1 - B 1) ^ 2 + (A 2 - B 2) ^ 2))) *
    (hpol (t + i) (-2 * (a * b / (a + b))) (A 0 - B 0) * hpol (u + j) (-2 * (a * b / (a + b))) (A 1 - B 1) * hpol (v + k) (-2 * (a * b / (a + b))) (A 2 - B 2)) := by
  simp only [ip_H ha hb, ov1_eq, hpol_eq, D, mul_add, exp_add]; ring

theorem ip_HS {a b : ℝ} (ha : 0 < a) (hb : 0 < b) (A L c B M d) : ip (HS a A L c) (HS b B M d) = hov a A L c b B M d := by
  rw [HS_l]; simp only [HS_r, ip_H' ha hb, hov, tri, sgn_eq, mul_sum]
  generalize √(π / (a + b)) ^ 3 * exp _ = K
  --> K : ℝ  ⊢ (long)
  generalize -2 * (a * b / (a + b)) = r
  --> r : ℝ  ⊢ (long)
  scr

def hco (a : ℝ) (A : ℕ → ℝ) (L : ℕ) (c : ℕ → ℕ → ℕ → ℝ) (b : ℝ) (B : ℕ → ℝ) (M : ℕ) (d : ℕ → ℕ → ℕ → ℝ) : ℝ :=
  let r := a * b / (a + b)
  let s := r * ((A 0 - B 0) ^ 2 + (A 1 - B 1) ^ 2 + (A 2 - B 2) ^ 2)
  let F (n : ℕ) := (-2 * r) ^ n * qm_boys_down n (L + M - n) s (exp (-s)) (boys (L + M) s)
  let R1 (v n : ℕ) := if L + M < v + n then 0 else ∑ k ∈ range (v + 1), qm_gauss_coefficient v k (A 2 - B 2) * F (n + k)
  let R2 (u v n : ℕ) := if L + M < u + v + n then 0 else ∑ k ∈ range (u + 1), qm_gauss_coefficient u k (A 1 - B 1) * R1 v (n + k)
  let R3 (t u v : ℕ) := if L + M < t + u + v then 0 else ∑ k ∈ range (t + 1), qm_gauss_coefficient t k (A 0 - B 0) * R2 u v k
  2 * π ^ 2 * √(π / (a + b)) / (a * b) * tri L fun t u v => c t u v * tri M fun i j k => R3 (t + i) (u + j) (v + k) * sgn (i + j + k) (d i j k)

theorem cou_HS {a b : ℝ} (ha : 0 < a) (hb : 0 < b) (A L c B M d) : cou (HS a A L c) (HS b B M d) = hco a A L c b B M d := by
  unfold hco; extract_lets r s F R1 R2 R3
  --> r s : ℝ;  F : ℕ → ℝ;  R1 : ℕ → ℕ → ℝ;  R2 R3 : ℕ → ℕ → ℕ → ℝ
  --> ⊢ (cou (HS a A L c)) (HS b B M d) = 2 * π ^ 2 * √(π / (a + b)) / (a * b) * tri L fun t u v => c t u v * tri M fun i j k => R3 (t + i) (u + j) (v + k) * sgn (i + j + k) (d i j k)
  have e (t u v) (h : t + u + v ≤ L + M) : R3 t u v = qm_hermite_coulomb r t u v (A 0 - B 0) (A 1 - B 1) (A 2 - B 2) := by
    refine Eq.trans ?_ ((hermiteCoulomb_eq_sum (n := 0) (p := r) (l := ![t, u, v]) (X := pt A - pt B)).symm.trans hermiteCoulomb_eq)
    refine (if_neg (by omega)).trans ?_; sc i hi; refine congrArg₂ _ rfl ?_
    --> i : ℕ;  hi : i < ![t, u, v] 0 + 1
    --> ⊢ R2 u v i = ∑ j ∈ range (![t, u, v] 1 + 1), qm_gauss_coefficient (![t, u, v] 1) j ((pt A - pt B).ofLp 1) * ∑ k ∈ range (![t, u, v] 2 + 1), qm_gauss_coefficient (![t, u, v] 2) k ((pt A - pt B).ofLp 2) * ((-2 * r) ^ (0 + i + j + k) * boys (0 + i + j + k) (r * ((pt A - pt B).ofLp 0 ^ 2 + (pt A - pt B).ofLp 1 ^ 2 + (pt A - pt B).ofLp 2 ^ 2)))
    refine (if_neg (by simp at hi; omega)).trans ?_; sc j hj; refine congrArg₂ _ rfl ?_
    --> j : ℕ;  hj : j < ![t, u, v] 1 + 1  ⊢ R1 v (i + j) = …
    refine (if_neg (by simp at hi hj; omega)).trans ?_; sc k hk; refine congrArg₂ _ rfl ?_
    --> k : ℕ;  hk : k < ![t, u, v] 2 + 1  ⊢ F (i + j + k) = (-2 * r) ^ (0 + i + j + k) * …
    simp only [F, zero_add]; rw [boys_down (by simp at hi hj hk; omega)]; /-> ⊢ (-2 * r) ^ (i + j + k) * boys (i + j + k) s = (-2 * r) ^ (i + j + k) * boys (i + j + k) … -/ rfl
  clear_value R3
  rw [HS_l]; simp only [HS_r, cou_H ha hb, tri, sgn_eq, mul_sum]
  sc t ht; sc u hu; sc v hv; sc i hi; sc j hj; sc k hk
  --> t : ℕ;  ht : t < L + 1;  u : ℕ;  hu : u < L + 1 - t;  v : ℕ;  hv : v < L + 1 - t - u;  i : ℕ
  --> hi : i < M + 1;  j : ℕ;  hj : j < M + 1 - i;  k : ℕ;  hk : k < M + 1 - i - j
  --> ⊢ c t u v * (d i j k * (… * ((-1) ^ (i + j + k) * qm_hermite_coulomb (a * b / (a + b)) (t + i) (u + j) (v + k) (A 0 - B 0) (A 1 - B 1) (A 2 - B 2)))) = 2 * π ^ 2 * √(π / (a + b)) / (a * b) * (c t u v * (R3 (t + i) (u + j) (v + k) * ((-1) ^ (i + j + k) * d i j k)))
  rw [e _ _ _ (by omega)]; simp only [r]; /-> ⊢ … = … * (c t u v * (qm_hermite_coulomb (a * b / (a + b)) (t + i) (u + j) (v + k) (A 0 - B 0) (A 1 - B 1) (A 2 - B 2) * ((-1) ^ (i + j + k) * d i j k))) -/ ring

def ds (n : ℕ) (L : ℕ → ℕ) (F : ℕ → ℕ → V) : V := ∑ s ∈ range n, ∑ m ∈ range (nlf (L s)), F s m

theorem ds_prod (hB : Base.Facts) {n m : ℕ} {a b : ℕ → ℝ} (ha : ∀ s, 0 < a s) (hb : ∀ s, 0 < b s) (A B : ℕ → ℕ → ℝ) {L M : ℕ → ℕ} (hL : ∀ s, L s < 6) (hM : ∀ s, M s < 6)
    (c : ℕ → ℕ → ℕ → ℕ → ℝ) : (ds n L fun s i => ds m M fun r j => c s i r j • mu (Hm (a s) (A s) i) (Hm (b r) (B r) j)) =
    ∑ z ∈ range (n * m), HS (a (z / m) + b (z % m)) (ctr (a (z / m)) (A (z / m)) (b (z % m)) (B (z % m))) (L (z / m) + M (z % m))
      (synth (a (z / m)) (A (z / m)) (L (z / m)) (b (z % m)) (B (z % m)) (M (z % m)) fun i j => c (z / m) i (z % m) j) := by
  rw [sum_range_div_mod n m fun s r => HS (a s + b r) (ctr (a s) (A s) (b r) (B r)) (L s + M r) (synth (a s) (A s) (L s) (b r) (B r) (M r) fun i j => c s i r j)]
  --> ⊢ … = ∑ i ∈ range n, ∑ j ∈ range m, HS (a i + b j) (ctr (a i) (A i) (b j) (B j)) (L i + M j) (synth (a i) (A i) (L i) (b j) (B j) (M j) fun i_1 j_1 => c i i_1 j j_1)
  unfold ds; sc s hs; rw [sum_comm]; sc r hr
  --> s : ℕ;  hs : s < n;  r : ℕ;  hr : r < m
  --> ⊢ ∑ x ∈ range (nlf (L s)), ∑ m ∈ range (nlf (M r)), (fun r j => c s x r j • (mu (Hm (a s) (A s) x)) (Hm (b r) (B r) j)) r m = HS (a s + b r) (ctr (a s) (A s) (b r) (B r)) (L s + M r) (synth (a s) (A s) (L s) (b r) (B r) (M r) fun i j => c s i r j)
  exact synth_eq hB (ha s) (hb r) _ _ (hL s) (hM r) _

theorem ds_l (G : Form) (n L) (c : ℕ → ℕ → ℝ) (b : ℕ → ℕ → Fn) (g) : G (ds n L fun s m => c s m • b s m) g = ds n L fun s m => c s m * G (b s m) g := by simp [ds]
theorem ds_r (G : Fn →ₗ[ℝ] ℝ) (n L) (c : ℕ → ℕ → ℝ) (b : ℕ → ℕ → Fn) : G (ds n L fun s m => c s m • b s m) = ds n L fun s m => c s m * G (b s m) := by simp [ds]
theorem mu_ds (n L m M) (c d : ℕ → ℕ → ℝ) (f g : ℕ → ℕ → Fn) : mu (ds n L fun s i => c s i • f s i) (ds m M fun s i => d s i • g s i) =
    ds n L fun s i => ds m M fun r j => (c s i * d r j) • mu (f s i) (g r j) := by
  rw [ds]; simp only [map_sum, LinearMap.sum_apply, map_smul, LinearMap.smul_apply]
  --> ⊢ ∑ x ∈ range n, ∑ x_1 ∈ range (nlf (L x)), c x x_1 • (mu (f x x_1)) (ds m M fun s i => d s i • g s i) = …
  simp only [ds, map_sum, map_smul, smul_sum, smul_smul]
theorem sum_ds (k n L) (F : ℕ → ℕ → ℕ → V) : ∑ a ∈ range k, ds n L (F a) = ds n L fun s m => ∑ a ∈ range k, F a s m := by
  unfold ds; rw [sum_comm]; sc s hs; /-> s : ℕ;  hs : s < n  ⊢ ∑ x ∈ range k, ∑ m ∈ range (nlf (L s)), F x s m = ∑ m ∈ range (nlf (L s)), (fun s m => ∑ a ∈ range k, F a s m) s m -/ rw [sum_comm]
theorem smul_ds (c : ℝ) (n L) (F : ℕ → ℕ → V) : c • ds n L F = ds n L fun s m => c • F s m := by simp only [ds, smul_sum]

theorem form_sums (G : Form) (n m) (f g : ℕ → Fn) : G (∑ i ∈ range n, f i) (∑ i ∈ range m, g i) = ∑ i ∈ range n, ∑ j ∈ range m, G (f i) (g j) := by
  rw [map_sum G, LinearMap.sum_apply]; /-> ⊢ ∑ d ∈ range n, (G (f d)) (∑ i ∈ range m, g i) = ∑ i ∈ range n, ∑ j ∈ range m, (G (f i)) (g j) -/ simp only [map_sum]
end PA
end
end

-- Module Pois
section
noncomputable section
namespace PA
open QM QM.HermiteGaussian Real Finset Numerics Filter Topology

theorem hi_gs {a : ℝ} (ha : 0 < a) (A) : HI (gs a A) (√(π / a) ^ 3) :=
  (hi3 (hi_D ha 0 (A 0)) (hi_D ha 0 (A 1)) (hi_D ha 0 (A 2))).congr (gs_eq a A) (by simp only [if_true]; /-> ⊢ √(π / a) ^ 3 = √(π / a) * √(π / a) * √(π / a) -/ ring)

def co (x : Space) (k : ℕ) : ℝ := pick k (x 0) (x 1) (x 2)
@[simp] theorem co0 (x) : co x 0 = x 0 := rfl
@[simp] theorem co1 (x) : co x 1 = x 1 := rfl
@[simp] theorem co2 (x) : co x 2 = x 2 := rfl
@[simp] theorem pt_co (x) : pt (co x) = x := by ext k; /-> k : Fin 3  ⊢ (pt (co x)).ofLp k = x.ofLp k -/ fin_cases k <;> rfl

theorem lap_gauss {f : Space → ℝ} (hf : Test f) (a : ℝ) (x : Space) :
    ∫ y, exp (-a * ‖y - x‖ ^ 2) * lap f y = ∫ y, (4 * a ^ 2 * ‖y - x‖ ^ 2 - 6 * a) * exp (-a * ‖y - x‖ ^ 2) * f y := by
  have sm (t u v) : ContDiff ℝ 1 (h3 a (co x) t u v) := by rw [h3_eq]; /-> ⊢ ContDiff ℝ 1 fun x_1 => hermiteGauss a ![t, u, v] (pt (co x) - x_1) -/ exact contDiff_hermiteGauss.comp (by fun_prop)
  have e (y) : exp (-a * ‖y - x‖ ^ 2) = h3 a (co x) 0 0 0 y := by rw [← gs_eq, gs, pt_co]
  have i (t u v) {g : Space → ℝ} (hg : Test g) : HI (fun y => h3 a (co x) t u v y * g y) _ := .of _ (hg.integrable_mul (sm t u v).continuous)
  --> i : ∀ (t u v : ℕ) {g : Space → ℝ}, Test g → HI (fun y => h3 a (co x) t u v y * g y) (∫ (x_1 : Space), h3 a (co x) t u v x_1 * g x_1)
  have t1 (k) : Test (pd (unit k) f) := by fun_prop
  have t2 (k) : Test (pd (unit k) (pd (unit k) f)) := by fun_prop
  refine ((((i 0 0 0 (t2 0)).add (i 0 0 0 (t2 1))).add (i 0 0 0 (t2 2))).congr (fun y => by rw [e, lap, Fin.sum_univ_three]; ring) ?_).2
  --> ⊢ … = ((∫ (x_1 : Space), h3 a (co x) 0 0 0 x_1 * pd (unit 0) (pd (unit 0) f) x_1) + ∫ (x_1 : Space), h3 a (co x) 0 0 0 x_1 * pd (unit 1) (pd (unit 1) f) x_1) + ∫ (x_1 : Space), h3 a (co x) 0 0 0 x_1 * pd (unit 2) (pd (unit 2) f) x_1
  simp only [(t1 _).by_parts (sm _ _ _), hf.by_parts (sm _ _ _), pd_h3, neg_mul (h3 ..), integral_neg, neg_neg]
  --> ⊢ … = ((∫ (a_1 : Space), h3 a (co x) (0 + 1 + 1) 0 0 a_1 * f a_1) + ∫ (a_1 : Space), h3 a (co x) 0 (0 + 1 + 1) 0 a_1 * f a_1) + ∫ (a_1 : Space), h3 a (co x) 0 0 (0 + 1 + 1) a_1 * f a_1
  refine ((((i 2 0 0 hf).add (i 0 2 0 hf)).add (i 0 0 2 hf)).congr (fun y => ?_) rfl).2
  --> y : Space  ⊢ … = h3 a (co x) 2 0 0 y * f y + h3 a (co x) 0 2 0 y * f y + h3 a (co x) 0 0 2 y * f y
  rw [e, norm3]; simp only [h3, D_succ 1, D_succ 0, co0, co1, co2]; norm_num; ring

theorem fundamental {f : Space → ℝ} (hf : Test f) (x : Space) : ∫ y, lap f y / ‖x - y‖ = -(4 * π) * f x := …  -- left out, as it's proved elsewhere

theorem poisson (r f : Fn) : 2 * ip r f - cou r r / (2 * π) ≤ kin f f := by
  have test {f : Space → ℝ} (hf : Test f) : 2 * (∫ x, r x * f x) - cou r r / (2 * π) ≤ (∫ x, gradSq f x) / 2 := by
    have hl : Test (lap f) := by fun_prop
    have := coulomb_tangent_le r.tr.rapid (hl.rapid.const_mul (-1 / 2))
    --> this : (2 * ∫ (x : Space) (y : Space), ↑r x * (-1 / 2 * lap f y) / ‖x - y‖) - ∫ (x : Space) (y : Space), -1 / 2 * lap f x * (-1 / 2 * lap f y) / ‖x - y‖ ≤ ∫ (x : Space) (y : Space), ↑r x * ↑r y / ‖x - y‖
    have e (c : ℝ) (x) : ∫ y, c * (-1 / 2 * lap f y) / ‖x - y‖ = 2 * π * (c * f x) := by
      simp only [mul_div_assoc, integral_const_mul, fundamental hf]; /-> ⊢ c * (-1 / 2 * (-(4 * π) * f x)) = 2 * π * (c * f x) -/ ring
    have p : ∫ x, lap f x * f x = -∫ x, gradSq f x := by
      simp only [lap, gradSq, sum_mul]
      --> ⊢ ∫ (x : Space), ∑ i, pd (unit i) (pd (unit i) f) x * f x = -∫ (x : Space), ∑ k, pd (unit k) f x ^ 2
      rw [integral_finsetSum _ fun _ _ => by fun_prop, integral_finsetSum _ fun _ _ => by fun_prop, ← sum_neg_distrib]
      --> ⊢ ∑ i, ∫ (a : Space), pd (unit i) (pd (unit i) f) a * f a = ∑ x, -∫ (a : Space), pd (unit x) f a ^ 2
      sc k hk
      --> k : Fin 3;  hk : k ∈ univ
      --> ⊢ ∫ (a : Space), pd (unit k) (pd (unit k) f) a * f a = -∫ (a : Space), pd (unit k) f a ^ 2
      simp only [mul_comm _ (f _), sq]
      --> ⊢ ∫ (a : Space), f a * pd (unit k) (pd (unit k) f) a = -∫ (a : Space), pd (unit k) f a * pd (unit k) f a
      exact by_parts hf.tempered (by fun_prop) _
    simp only [e] at this
    --> this : (2 * ∫ (x : Space), 2 * π * (↑r x * f x)) - ∫ (x : Space), 2 * π * (-1 / 2 * lap f x * f x) ≤ …
    simp only [integral_const_mul, mul_assoc (-1 / 2 : ℝ), p, ← cou_eq] at this
    --> this : 2 * (2 * π * ∫ (a : Space), ↑r a * f a) - 2 * π * (-1 / 2 * -∫ (x : Space), gradSq f x) ≤ (cou r) r
    rw [sub_le_comm, le_div_iff₀ (by positivity)]; /-> ⊢ ((2 * ∫ (x : Space), ↑r x * f x) - (∫ (x : Space), gradSq f x) / 2) * (2 * π) ≤ (cou r) r -/ linarith
  obtain ⟨F, hF⟩ := f.tr.exists_approximates
  --> F : ℕ → Space → ℝ;  hF : Approximates F ↑f
  rw [kin_self]
  --> ⊢ 2 * (ip r) f - (cou r) r / (2 * π) ≤ (∫ (x : Space), gradSq (↑f) x) / 2
  exact le_of_tendsto_of_tendsto' (((hF.value.integral_mul r.tr.weight).const_mul 2).sub_const _) (hF.gradSq.integral.div_const 2) fun n => test (hF.test n)

theorem weight_gs {a : ℝ} (ha : 0 ≤ a) (A) : Weight (gs a A) := (Tempered.gaussian (A := fun x : Space => x - pt A) (by fun_prop) ha).weight
theorem H_gs {a : ℝ} (ha : 0 < a) (A x) : H a A 0 0 0 x = gs a A x := by rw [H_f ha, gs_eq]

theorem poincare {a : ℝ} (ha : 0 < a) (A) (f : Fn) :
    ip (mu f f) (H a A 0 0 0) - √(a / π) ^ 3 * ip (H a A 0 0 0) f ^ 2 ≤ 1 / (2 * a) * ∫ x, gs a A x * gradSq f.f x := by
  have := gaussian_poincare ha (pt A) 1 f.tr
  --> this : (2 * a * ↑1 * ∫ (x : Space), rexp (-a * ‖x - pt A‖ ^ 2) * ↑f x ^ 2) - ∑ m ∈ shellsBelow 1, 2 * a * (↑1 - ↑(m 0) - ↑(m 1) - ↑(m 2)) * (∫ (x : Space), oscillatorState (fun x => a) (pt A) m x * rexp (-(a / 2) * ‖x - pt A‖ ^ 2) * ↑f x) ^ 2 ≤ ∫ (x : Space), rexp (-a * ‖x - pt A‖ ^ 2) * gradSq (↑f) x
  have e (x) : oscillatorState (fun _ => a) (pt A) ![0, 0, 0] x * exp (-(a / 2) * ‖x - pt A‖ ^ 2) * f x = √(√(a / π)) ^ 3 * (gs a A x * f x) := by
    have : gs a A x = exp (-(a / 2) * ‖x - pt A‖ ^ 2) * exp (-(a / 2) * ‖x - pt A‖ ^ 2) := by rw [← exp_add, gs]; congr 1; /-> ⊢ -a * ‖x - pt A‖ ^ 2 = -(a / 2) * ‖x - pt A‖ ^ 2 + -(a / 2) * ‖x - pt A‖ ^ 2 -/ ring
    rw [this]; nth_rw 2 [exp_norm_sq]
    --> ⊢ … = √√(a / π) ^ 3 * ((∏ k, rexp (-(a / 2) * (x - pt A).ofLp k ^ 2)) * rexp (-(a / 2) * ‖x - pt A‖ ^ 2) * ↑f x)
    simp [oscillatorState, oscillatorMode, Fin.prod_univ_three]; /-> ⊢ √√(a / π) * rexp (-(a / 2 * (x.ofLp 0 - A 0) ^ 2)) * (√√(a / π) * rexp (-(a / 2 * (x.ofLp 1 - A 1) ^ 2))) * (√√(a / π) * rexp (-(a / 2 * (x.ofLp 2 - A 2) ^ 2))) * rexp (-(a / 2 * ‖x - pt A‖ ^ 2)) * ↑f x = √√(a / π) ^ 3 * (rexp (-(a / 2 * (x.ofLp 0 - A 0) ^ 2)) * rexp (-(a / 2 * (x.ofLp 1 - A 1) ^ 2)) * rexp (-(a / 2 * (x.ofLp 2 - A 2) ^ 2)) * rexp (-(a / 2 * ‖x - pt A‖ ^ 2)) * ↑f x) -/ ring
  --> e : ∀ (x : Space), oscillatorState (fun x => a) (pt A) ![0, 0, 0] x * rexp (-(a / 2) * ‖x - pt A‖ ^ 2) * ↑f x = √√(a / π) ^ 3 * (gs a A x * ↑f x)
  simp only [sum_shellsBelow, sum_range_one, Nat.sub_zero, e, integral_const_mul, mul_pow, pow_right_comm _ 3 2, sq_sqrt (sqrt_nonneg _)] at this
  --> this : … - 2 * a * (↑1 - ↑(![0, 0, 0] 0) - ↑(![0, 0, 0] 1) - ↑(![0, 0, 0] 2)) * (√(a / π) ^ 3 * (∫ (a_1 : Space), gs a A a_1 * ↑f a_1) ^ 2) ≤ …
  simp only [ip_eq, mu_f, H_gs ha, ← sq, mul_comm (f _ ^ 2)]
  --> ⊢ (∫ (x : Space), gs a A x * ↑f x ^ 2) - √(a / π) ^ 3 * (∫ (x : Space), gs a A x * ↑f x) ^ 2 ≤ …
  rw [one_div, le_inv_mul_iff₀ (by positivity)]
  --> ⊢ 2 * a * (… - …) ≤ …
  refine le_of_eq_of_le ?_ this
  --> ⊢ … = (2 * a * ↑1 * ∫ (x : Space), rexp (-a * ‖x - pt A‖ ^ 2) * ↑f x ^ 2) - 2 * a * (↑1 - ↑(![0, 0, 0] 0) - ↑(![0, 0, 0] 1) - ↑(![0, 0, 0] 2)) * (√(a / π) ^ 3 * (∫ (a_1 : Space), gs a A a_1 * ↑f a_1) ^ 2)
  simp [gs]; /-> ⊢ 2 * a * ((∫ (x : Space), rexp (-(a * ‖x - pt A‖ ^ 2)) * ↑f x ^ 2) - √(a / π) ^ 3 * (∫ (x : Space), rexp (-(a * ‖x - pt A‖ ^ 2)) * ↑f x) ^ 2) = (2 * a * ∫ (x : Space), rexp (-(a * ‖x - pt A‖ ^ 2)) * ↑f x ^ 2) - 2 * a * (√(a / π) ^ 3 * (∫ (x : Space), rexp (-(a * ‖x - pt A‖ ^ 2)) * ↑f x) ^ 2) -/ ring

theorem bessel_gen (G : Form) (f : Fn) {y : ℝ} {n : ℕ} (b : ℕ → Fn) {d : ℕ → ℝ} (h : ∀ r, 2 * ip r f - G r r ≤ y)
    (p : psd n fun i j => (if i = j then d i else 0) - G (b i) (b j)) : ∑ i ∈ range n, ip (b i) f ^ 2 / d i ≤ y :=
  sum_sq_le_of_projection (fun c => by have := h (lc n c b); rwa [lc_quad, lc_l] at this) p

theorem ip_two (r f : Fn) : 2 * ip r f - ip r r ≤ ip f f := by
  have := ip_nonneg (f - r)
  --> this : 0 ≤ (ip (f - r)) (f - r)
  simp only [map_sub, LinearMap.sub_apply, ip_comm f r] at this; /-> this : 0 ≤ (ip f) f - (ip r) f - ((ip r) f - (ip r) r) -/ linarith

theorem windows {n m : ℕ} {u a d : ℕ → ℝ} {A : ℕ → ℕ → ℝ} (z : ℕ → Fn) (U : Fn) {η δ g : ℝ} (hδ : 0 < δ) (ha : ∀ j < n, 0 < a j ∧ 0 ≤ u j)
    (h1 : ∀ x, U x ≤ ∑ j ∈ range n, u j * gs (a j) (A j) x + g) (h2 : ∀ x, ∑ j ∈ range n, u j / a j * gs (a j) (A j) x ≤ η)
    (w : ℕ → Fn) (hw : ∀ j, w j = √(u j * √(a j / π) ^ 3) • H (a j) (A j) 0 0 0) (hd : ∀ k < m, 0 < d k)
    (p1 : psd m fun k l => (if k = l then d k else 0) - cou (z k) (z l) / (2 * π * δ))
    (p2 : psd n fun i j => (if i = j then 1 else 0) - cou (w i) (w j) / (2 * π * δ) +
      ∑ k ∈ range m, 1 / (1 + d k) * (cou (w i) (z k) / (2 * π * δ) * (cou (w j) (z k) / (2 * π * δ)))) (e : Fn) :
    ip (mu e e) U ≤ (η + δ) * kin e e + g * ip e e + ∑ k ∈ range m, ip (z k) e ^ 2 := by
  simp only [← mem_range] at ha hd
  --> ha : ∀ j ∈ range n, 0 < a j ∧ 0 ≤ u j;  hd : ∀ k ∈ range m, 0 < d k
  have gr : Rapid (gradSq e.f) := by obtain ⟨f, hf, rfl⟩ := e.ex; simp only [Fn.mk_f]; /-> f : Space → ℝ;  hf : Trial f  ⊢ Rapid (gradSq f) -/ fun_prop
  have a1 := (hi_ip (mu e e) U).le ((HI.sum (range n) fun j _ => (hi_ip (mu e e) (H (a j) (A j) 0 0 0)).mul (u j)).add ((hi_ip e e).mul g)) fun x =>
    (mul_le_mul_of_nonneg_left (h1 x) (mul_self_nonneg (e x))).trans_eq (by
      --> x : Space
      --> ⊢ ↑e x * ↑e x * (∑ j ∈ range n, u j * gs (a j) (A j) x + g) = ∑ i ∈ range n, u i * (↑((mu e) e) x * ↑(H (a i) (A i) 0 0 0) x) + g * (↑e x * ↑e x)
      rw [mul_add, mul_sum, mul_comm g]; congr 1
      --> ⊢ ∑ i ∈ range n, ↑e x * ↑e x * (u i * gs (a i) (A i) x) = …
      exact sum_congr rfl fun j hj => by rw [H_gs (ha j hj).1, mu_f]; /-> j : ℕ;  hj : j ∈ range n  ⊢ ↑e x * ↑e x * (u j * gs (a j) (A j) x) = u j * (↑e x * ↑e x * gs (a j) (A j) x) -/ ring)
  --> a1 : (ip ((mu e) e)) U ≤ ∑ i ∈ range n, u i * (ip ((mu e) e)) (H (a i) (A i) 0 0 0) + g * (ip e) e
  have a2 := (HI.sum (range n) fun j hj => ((HI.of _ ((weight_gs (ha j hj).1.le (A j)).mul_rapid gr).integrable).mul (1 / (2 * a j))).mul (u j)).le
    ((HI.of _ gr.integrable).mul (η / 2)) fun x => by
      --> x : Space
      --> ⊢ ∑ i ∈ range n, u i * (1 / (2 * a i) * (gs (a i) (A i) x * gradSq (↑e) x)) ≤ η / 2 * gradSq (↑e) x
      have := mul_le_mul_of_nonneg_right (h2 x) (div_nonneg (gradSq_nn e.f x) zero_le_two)
      --> this : (∑ j ∈ range n, u j / a j * gs (a j) (A j) x) * (gradSq (↑e) x / 2) ≤ η * (gradSq (↑e) x / 2)
      rw [sum_mul] at this
      --> this : ∑ i ∈ range n, u i / a i * gs (a i) (A i) x * (gradSq (↑e) x / 2) ≤ η * (gradSq (↑e) x / 2)
      exact le_of_eq_of_le (by scr) (this.trans_eq (by ring))
  --> a2 : ∑ i ∈ range n, u i * (1 / (2 * a i) * ∫ (x : Space), gs (a i) (A i) x * gradSq (↑e) x) ≤ η / 2 * ∫ (x : Space), gradSq (↑e) x
  have a3 := sum_le_sum (s := range n) fun j hj => mul_le_mul_of_nonneg_left (poincare (ha j hj).1 (A j) e) (ha j hj).2
  --> a3 : ∑ i ∈ range n, u i * ((ip ((mu e) e)) (H (a i) (A i) 0 0 0) - √(a i / π) ^ 3 * (ip (H (a i) (A i) 0 0 0)) e ^ 2) ≤ ∑ i ∈ range n, u i * (1 / (2 * a i) * ∫ (x : Space), gs (a i) (A i) x * gradSq (↑e) x)
  simp only [mul_sub, sum_sub_distrib] at a3
  --> a3 : ∑ x ∈ range n, u x * (ip ((mu e) e)) (H (a x) (A x) 0 0 0) - ∑ x ∈ range n, u x * (√(a x / π) ^ 3 * (ip (H (a x) (A x) 0 0 0)) e ^ 2) ≤ …
  have a4 : ∑ j ∈ range n, u j * (√(a j / π) ^ 3 * ip (H (a j) (A j) 0 0 0) e ^ 2) = ∑ j ∈ range n, ip (w j) e ^ 2 := sum_congr rfl fun j hj => by
    --> j : ℕ;  hj : j ∈ range n
    --> ⊢ u j * (√(a j / π) ^ 3 * (ip (H (a j) (A j) 0 0 0)) e ^ 2) = (ip (w j)) e ^ 2
    have := (ha j hj).2
    --> this : 0 ≤ u j
    rw [hw, map_smul, LinearMap.smul_apply, smul_eq_mul, mul_pow, sq_sqrt (by positivity), mul_assoc]
  suffices ∑ j ∈ range n, ip (w j) e ^ 2 ≤ δ * kin e e + ∑ k ∈ range m, ip (z k) e ^ 2 by rw [kin_self] at *; /-> this : ∑ j ∈ range n, (ip (w j)) e ^ 2 ≤ δ * ((∫ (x : Space), gradSq (↑e) x) / 2) + ∑ k ∈ range m, (ip (z k)) e ^ 2  ⊢ (ip ((mu e) e)) U ≤ (η + δ) * ((∫ (x : Space), gradSq (↑e) x) / 2) + g * (ip e) e + ∑ k ∈ range m, (ip (z k)) e ^ 2 -/ linarith
  obtain ⟨G, hG⟩ : ∃ G : Form, ∀ f g, cou f g / (2 * π * δ) = G f g := ⟨(2 * π * δ)⁻¹ • cou, fun f g => div_eq_inv_mul ..⟩
  simp only [hG] at p1 p2
  --> p1 : psd m fun k l => (if k = l then d k else 0) - (G (z k)) (z l)
  --> p2 : psd n fun i j => (if i = j then 1 else 0) - (G (w i)) (w j) + ∑ x ∈ range m, 1 / (1 + d x) * ((G (w i)) (z x) * (G (w j)) (z x))
  obtain ⟨X, hX⟩ : ∃ X, X = lc n (fun j => ip (w j) e) w := ⟨_, rfl⟩
  obtain ⟨y, hy⟩ : ∃ y : ℕ → ℝ, ∀ k, y k = G X (z k) / (1 + d k) := ⟨_, fun _ => rfl⟩
  have b0 (r) : 2 * ip r e - G r r ≤ δ * kin e e := by
    have := mul_le_mul_of_nonneg_left (poisson (δ⁻¹ • r) e) hδ.le
    --> this : δ * (2 * (ip (δ⁻¹ • r)) e - (cou (δ⁻¹ • r)) (δ⁻¹ • r) / (2 * π)) ≤ δ * (kin e) e
    refine le_of_eq_of_le ?_ this
    --> ⊢ 2 * (ip r) e - (G r) r = δ * (2 * (ip (δ⁻¹ • r)) e - (cou (δ⁻¹ • r)) (δ⁻¹ • r) / (2 * π))
    simp only [← hG, map_smul, LinearMap.smul_apply, smul_eq_mul]; /-> ⊢ 2 * (ip r) e - (cou r) r / (2 * π * δ) = δ * (2 * (δ⁻¹ * (ip r) e) - δ⁻¹ * (δ⁻¹ * (cou r) r) / (2 * π)) -/ field_simp
  have b1 := b0 (X - lc m y z)
  --> b1 : 2 * (ip (X - lc m y z)) e - (G (X - lc m y z)) (X - lc m y z) ≤ δ * (kin e) e
  simp only [map_sub, LinearMap.sub_apply] at b1
  --> b1 : 2 * ((ip X) e - (ip (lc m y z)) e) - ((G X) X - (G (lc m y z)) X - ((G X) (lc m y z) - (G (lc m y z)) (lc m y z))) ≤ δ * (kin e) e
  rw [show G (lc m y z) X = G X (lc m y z) by rw [← hG, ← hG, cou_comm], lc_quad, lc_l, lc_r] at b1
  --> b1 : 2 * ((ip X) e - ∑ p ∈ range m, y p * (ip (z p)) e) - ((G X) X - ∑ p ∈ range m, y p * (G X) (z p) - (∑ p ∈ range m, y p * (G X) (z p) - quad m (fun i j => (G (z i)) (z j)) y)) ≤ δ * (kin e) e
  have b2 : 0 ≤ quad m _ y := p1 y
  --> b2 : 0 ≤ quad m (fun k l => (if k = l then d k else 0) - (G (z k)) (z l)) y
  have b3 : 0 ≤ quad n _ _ := p2 fun j => ip (w j) e
  --> b3 : 0 ≤ quad n (fun i j => (if i = j then 1 else 0) - (G (w i)) (w j) + ∑ x ∈ range m, 1 / (1 + d x) * ((G (w i)) (z x) * (G (w j)) (z x))) fun i => (ip (w i)) e
  rw [quad_sub, quad_diagonal] at b2
  --> b2 : 0 ≤ ∑ i ∈ range m, d i * y i ^ 2 - quad m (fun k l => (G (z k)) (z l)) y
  rw [quad_add, quad_sub, quad_diagonal, ← lc_quad, ← hX, quad_sum] at b3
  --> b3 : 0 ≤ ∑ i ∈ range n, 1 * (ip (w i)) e ^ 2 - (G X) X + ∑ a ∈ range m, quad n (fun i j => 1 / (1 + d a) * ((G (w i)) (z a) * (G (w j)) (z a))) fun i => (ip (w i)) e
  have b4 : ip X e = ∑ j ∈ range n, ip (w j) e ^ 2 := by rw [hX, lc_l]; /-> ⊢ ∑ p ∈ range n, (ip (w p)) e * (ip (w p)) e = ∑ j ∈ range n, (ip (w j)) e ^ 2 -/ simp only [sq]
  have b5 := sum_le_sum (s := range m) (f := fun k => quad n (fun i j => 1 / (1 + d k) * (G (w i) (z k) * G (w j) (z k))) (fun j => ip (w j) e) + d k * y k ^ 2 + 2 * (y k * ip (z k) e))
    (g := fun k => 2 * (y k * G X (z k)) + ip (z k) e ^ 2) fun k hk => by
      --> k : ℕ;  hk : k ∈ range m
      --> ⊢ (quad n (fun i j => 1 / (1 + d k) * ((G (w i)) (z k) * (G (w j)) (z k))) fun j => (ip (w j)) e) + d k * y k ^ 2 + 2 * (y k * (ip (z k)) e) ≤ 2 * (y k * (G X) (z k)) + (ip (z k)) e ^ 2
      have := hd k hk
      --> this : 0 < d k
      have q : quad n (fun i j => 1 / (1 + d k) * (G (w i) (z k) * G (w j) (z k))) (fun j => ip (w j) e) = 1 / (1 + d k) * (G X (z k) * G X (z k)) := by
        rw [hX, lc_l, sum_mul_sum]; simp only [quad, mul_sum]; /-> ⊢ ∑ x ∈ range n, ∑ x_1 ∈ range n, (ip (w x)) e * (1 / (1 + d k) * ((G (w x)) (z k) * (G (w x_1)) (z k))) * (ip (w x_1)) e = ∑ x ∈ range n, ∑ i ∈ range n, 1 / (1 + d k) * ((ip (w x)) e * (G (w x)) (z k) * ((ip (w i)) e * (G (w i)) (z k))) -/ scr
      have r : G X (z k) = (1 + d k) * y k := by rw [hy]; /-> ⊢ (G X) (z k) = (1 + d k) * ((G X) (z k) / (1 + d k)) -/ field_simp
      rw [q, r, show 1 / (1 + d k) * ((1 + d k) * y k * ((1 + d k) * y k)) = (1 + d k) * y k ^ 2 by field_simp]
      --> ⊢ (1 + d k) * y k ^ 2 + d k * y k ^ 2 + 2 * (y k * (ip (z k)) e) ≤ 2 * (y k * ((1 + d k) * y k)) + (ip (z k)) e ^ 2
      nlinarith [sq_nonneg (y k - ip (z k) e)]
  --> b5 : ∑ i ∈ range m, ((quad n (fun i_1 j => 1 / (1 + d i) * ((G (w i_1)) (z i) * (G (w j)) (z i))) fun j => (ip (w j)) e) + d i * y i ^ 2 + 2 * (y i * (ip (z i)) e)) ≤ ∑ i ∈ range m, (2 * (y i * (G X) (z i)) + (ip (z i)) e ^ 2)
  simp only [sum_add_distrib, ← mul_sum, one_mul] at b5 b3
  --> b5 : (∑ x ∈ range m, quad n (fun i j => 1 / (1 + d x) * ((G (w i)) (z x) * (G (w j)) (z x))) fun j => (ip (w j)) e) + ∑ x ∈ range m, d x * y x ^ 2 + 2 * ∑ i ∈ range m, y i * (ip (z i)) e ≤ 2 * ∑ i ∈ range m, y i * (G X) (z i) + ∑ x ∈ range m, (ip (z x)) e ^ 2
  --> b3 : 0 ≤ ∑ x ∈ range n, (ip (w x)) e ^ 2 - (G X) X + …
  linarith
end PA
end
end

-- Module Prim
section
noncomputable section
namespace PA
open QM QM.HermiteGaussian Real Finset Numerics
variable {a b c : ℝ}
theorem posv_pos (x) : 0 < posv x := by unfold posv; /-> ⊢ 0 < if 1e-7 < x then x else 1e-7 -/ split_ifs <;> linarith
theorem ip_Hm (ha : 0 < a) (hb : 0 < b) (A B m n) : ip (Hm a A m) (Hm b B n) = ov3 m a (A 0) (A 1) (A 2) n b (B 0) (B 1) (B 2) := ip_H ha hb ..
theorem kin_Hm (ha : 0 < a) (hb : 0 < b) (A B m n) : kin (Hm a A m) (Hm b B n) = kin3 m a (A 0) (A 1) (A 2) n b (B 0) (B 1) (B 2) := kin_H ha hb ..
theorem cou_nonneg (f : Fn) : 0 ≤ cou f f := by
  have := poisson f 0
  --> this : 2 * (ip f) 0 - (cou f) f / (2 * π) ≤ (kin 0) 0
  simp only [map_zero, mul_zero, zero_sub, neg_nonpos] at this
  --> this : 0 ≤ (cou f) f / (2 * π)
  simpa using (le_div_iff₀ (by positivity)).1 this
theorem enuc_eq : nuclearRepulsion nuclei = enuc := nuclearRepulsion_nucleiOf (n := 10) (Z := nucZ) (X := nucX)
theorem sum_nuclei (y : Space) : (nuclei.map fun n => n.1 / ‖y - n.2‖).sum = ∑ a ∈ range 10, nucZ a / ‖y - pt (nucX a)‖ :=
  sum_nucleiOf (n := 10) (Z := nucZ) (X := nucX) _

def box (PE : ℕ → ℕ → ℕ → ℕ → ℝ) (m n : ℕ) (M : ℕ → ℕ → ℕ → ℝ) : ℝ :=
  ∑ t ∈ range (mon m 0 + mon n 0 + 1), PE 0 (mon m 0) (mon n 0) t * ∑ u ∈ range (mon m 1 + mon n 1 + 1), PE 1 (mon m 1) (mon n 1) u *
    ∑ v ∈ range (mon m 2 + mon n 2 + 1), PE 2 (mon m 2) (mon n 2) v * M t u v

theorem pair_hi (ha : 0 < a) (hb : 0 < b) {A B : ℕ → ℝ} {m n L L' : ℕ} (hm : mon m 0 + mon m 1 + mon m 2 ≤ L) (hn : mon n 0 + mon n 1 + mon n 2 ≤ L')
    {U : Space → ℝ} (PE : ℕ → ℕ → ℕ → ℕ → ℝ) (M : ℕ → ℕ → ℕ → ℝ) (hP : ∀ k i j t, PE k i j t = if L < i ∨ L' < j then 0 else pex i a (A k) j b (B k) t)
    (hM : ∀ t u v, t + u + v ≤ L + L' → HI (fun x => h3 (a + b) (ctr a A b B) t u v x * U x) (M t u v)) :
    HI (fun x => Hm a A m x * Hm b B n x * U x) (box PE m n M) := by
  refine (HI.sum (range (mon m 0 + mon n 0 + 1)) fun t ht => (HI.sum (range (mon m 1 + mon n 1 + 1)) fun u hu => (HI.sum (range (mon m 2 + mon n 2 + 1)) fun v hv =>
    (hM t u v (by simp only [mem_range] at *; omega)).mul (PE 2 (mon m 2) (mon n 2) v)).mul (PE 1 (mon m 1) (mon n 1) u)).mul (PE 0 (mon m 0) (mon n 0) t)).congr (fun x => ?_) rfl
  --> x : Space
  --> ⊢ ↑(Hm a A m) x * ↑(Hm b B n) x * U x = ∑ i ∈ range (mon m 0 + mon n 0 + 1), PE 0 (mon m 0) (mon n 0) i * ∑ i_1 ∈ range (mon m 1 + mon n 1 + 1), PE 1 (mon m 1) (mon n 1) i_1 * ∑ i_2 ∈ range (mon m 2 + mon n 2 + 1), PE 2 (mon m 2) (mon n 2) i_2 * (h3 (a + b) (ctr a A b B) i i_1 i_2 x * U x)
  rw [← mu_f, Hm, Hm, mu_H ha hb]
  --> ⊢ ↑(∑ t ∈ range (mon m 0 + mon n 0 + 1), pex (mon m 0) a (A 0) (mon n 0) b (B 0) t • ∑ u ∈ range (mon m 1 + mon n 1 + 1), pex (mon m 1) a (A 1) (mon n 1) b (B 1) u • ∑ v ∈ range (mon m 2 + mon n 2 + 1), pex (mon m 2) a (A 2) (mon n 2) b (B 2) v • H (a + b) (ctr a A b B) t u v) x * U x = …
  simp only [Fn.sum_f, Fn.smul_f, H_f (add_pos ha hb), sum_mul, mul_assoc, hP]
  simp (disch := omega) only [if_neg]

theorem hi_hg (h : 0 < a + b) (A B t u v) : HI (fun x => h3 a A t u v x * gs b B x) (ov1 t a (A 0) 0 b (B 0) * ov1 u a (A 1) 0 b (B 1) * ov1 v a (A 2) 0 b (B 2)) := by
  simp only [gs_eq]; /-> ⊢ HI (fun x => h3 a A t u v x * h3 b B 0 0 0 x) … -/ exact hi_hh h ..

theorem hi_hsum {n : ℕ} {b c : ℕ → ℝ} (h : ∀ e < n, 0 < a + b e) (A) (B : ℕ → ℕ → ℝ) (t u v) : HI (fun x => h3 a A t u v x * ∑ e ∈ range n, c e * gs (b e) (B e) x)
    (∑ e ∈ range n, c e * (ov1 t a (A 0) 0 (b e) (B e 0) * ov1 u a (A 1) 0 (b e) (B e 1) * ov1 v a (A 2) 0 (b e) (B e 2))) :=
  (HI.sum (range n) fun e he => (hi_hg (h e (mem_range.1 he)) A (B e) t u v).mul (c e)).congr (fun x => by rw [mul_sum]; scr) rfl

def pf (U : Fn) : Form := LinearMap.compr₂ mu (ip.flip U)
theorem pf_eq (U f g) : pf U f g = ip (mu f g) U := rfl
theorem pf_comm (U f g) : pf U f g = pf U g f := by rw [pf_eq, mu_comm]; /-> ⊢ (ip ((mu g) f)) U = ((pf U) g) f -/ rfl
end PA
end
end

-- Module Oct
section
noncomputable section
namespace PA
open QM Real Finset Numerics

def Cube (x y z h : ℝ) (r : Space) : Prop := |r 0 - x| ≤ h ∧ |r 1 - y| ≤ h ∧ |r 2 - z| ≤ h

theorem Cube.split {x y z h r} (c : Cube x y z h r) : ∃ i < 8, Cube (kid i 0 x (h / 2)) (kid i 1 y (h / 2)) (kid i 2 z (h / 2)) (h / 2) r := by
  have k {t x : ℝ} (e : |t - x| ≤ h) : |t - (x - h / 2)| ≤ h / 2 ∨ |t - (x + h / 2)| ≤ h / 2 := by
    simp only [abs_le] at *
    --> e : -h ≤ t - x ∧ t - x ≤ h
    --> ⊢ -(h / 2) ≤ t - (x - h / 2) ∧ t - (x - h / 2) ≤ h / 2 ∨ -(h / 2) ≤ t - (x + h / 2) ∧ t - (x + h / 2) ≤ h / 2
    rcases le_total t x with l | l
    --> l : t ≤ x
    · left; /-> ⊢ -(h / 2) ≤ t - (x - h / 2) ∧ t - (x - h / 2) ≤ h / 2 -/ constructor <;> linarith
    --> l : x ≤ t
    · right; /-> ⊢ -(h / 2) ≤ t - (x + h / 2) ∧ t - (x + h / 2) ≤ h / 2 -/ constructor <;> linarith
  rcases k c.2.2 with c3 | c3 <;> rcases k c.2.1 with c2 | c2 <;> rcases k c.1 with c1 | c1
  --> c3 : |r.ofLp 2 - (z - h / 2)| ≤ h / 2;  c2 : |r.ofLp 1 - (y - h / 2)| ≤ h / 2
  --> c1 : |r.ofLp 0 - (x - h / 2)| ≤ h / 2
  exacts [⟨0, by omega, c1, c2, c3⟩, ⟨1, by omega, c1, c2, c3⟩, ⟨2, by omega, c1, c2, c3⟩, ⟨3, by omega, c1, c2, c3⟩,
    ⟨4, by omega, c1, c2, c3⟩, ⟨5, by omega, c1, c2, c3⟩, ⟨6, by omega, c1, c2, c3⟩, ⟨7, by omega, c1, c2, c3⟩]

theorem oct_sound {P : Space → Prop} (leaf : ℝ → ℝ → ℝ → ℝ → ℝ) (o : ℕ → ℝ → ℝ → ℝ → ℝ → ℕ)
    (ho : ∀ d x y z h, o d x y z h = if 0 < leaf x y z h then 0 else if d = 0 then 1 else
      ∑ i ∈ range 8, o (d - 1) (kid i 0 x (h / 2)) (kid i 1 y (h / 2)) (kid i 2 z (h / 2)) (h / 2))
    (hl : ∀ x y z h r, 0 < leaf x y z h → Cube x y z h r → P r) (d x y z h r) (e : o d x y z h = 0) (c : Cube x y z h r) : P r := by
  induction d generalizing x y z h with
  --> e : o 0 x y z h = 0
  | zero => rw [ho] at e; by_cases l : 0 < leaf x y z h
            --> e : (if 0 < leaf x y z h then 0 else if 0 = 0 then 1 else ∑ i ∈ range 8, o (0 - 1) (kid i 0 x (h / 2)) (kid i 1 y (h / 2)) (kid i 2 z (h / 2)) (h / 2)) = 0
            --> l : 0 < leaf x y z h
            · exact hl _ _ _ _ _ l c
            --> e : (if 0 < leaf x y z h then 0 else if 0 = 0 then 1 else ∑ i ∈ range 8, o (0 - 1) (kid i 0 x (h / 2)) (kid i 1 y (h / 2)) (kid i 2 z (h / 2)) (h / 2)) = 0
            --> l : ¬0 < leaf x y z h
            · simp [l] at e
  | succ d ih =>
    --> ih : ∀ (x y z h : ℝ), o d x y z h = 0 → Cube x y z h r → P r;  e : o (d + 1) x y z h = 0
    by_cases l : 0 < leaf x y z h
    --> l : 0 < leaf x y z h
    · exact hl _ _ _ _ _ l c
    --> l : ¬0 < leaf x y z h
    rw [ho, if_neg l, if_neg (by omega), sum_eq_zero_iff] at e
    --> e : ∀ i ∈ range 8, o (d + 1 - 1) (kid i 0 x (h / 2)) (kid i 1 y (h / 2)) (kid i 2 z (h / 2)) (h / 2) = 0
    obtain ⟨i, hi, c⟩ := c.split
    --> i : ℕ;  hi : i < 8;  c : Cube (kid i 0 x (h / 2)) (kid i 1 y (h / 2)) (kid i 2 z (h / 2)) (h / 2) r
    exact ih _ _ _ _ (e i (mem_range.2 hi)) c

theorem tree_sound {n : ℕ} (P : ℕ → Space → Prop) (tag ch : ℕ → ℕ) (G : ℕ → ℕ → ℝ)
    (h : ∀ c < n, ch c = 0 ∨ (c < ch c ∧ ch c + 8 ≤ n ∧ ∀ i < 8, tag (ch c + i) = tag c ∧ G (ch c + i) 3 = G c 3 / 2 ∧ ∀ k < 3, G (ch c + i) k = kid i k (G c k) (G c 3 / 2)))
    (hl : ∀ c < n, ch c = 0 → ∀ r, Cube (G c 0) (G c 1) (G c 2) (G c 3) r → P (tag c) r) :
    ∀ c < n, ∀ r, Cube (G c 0) (G c 1) (G c 2) (G c 3) r → P (tag c) r := by
  intro c
  --> c : ℕ  ⊢ c < n → ∀ (r : Space), Cube (G c 0) (G c 1) (G c 2) (G c 3) r → P (tag c) r
  induction' e : n - c using Nat.strong_induction_on with m ih generalizing c
  --> m : ℕ
  --> ih : ∀ m_1 < m, ∀ (c : ℕ), n - c = m_1 → c < n → ∀ (r : Space), Cube (G c 0) (G c 1) (G c 2) (G c 3) r → P (tag c) r
  --> e : n - c = m
  intro hc r cu
  --> hc : c < n;  r : Space;  cu : Cube (G c 0) (G c 1) (G c 2) (G c 3) r
  rcases h c hc with z | ⟨a, b, k⟩
  --> z : ch c = 0
  · exact hl c hc z r cu
  --> a : c < ch c;  b : ch c + 8 ≤ n
  --> k : ∀ i < 8, tag (ch c + i) = tag c ∧ G (ch c + i) 3 = G c 3 / 2 ∧ ∀ k < 3, G (ch c + i) k = kid i k (G c k) (G c 3 / 2)
  obtain ⟨i, hi, cu⟩ := cu.split
  --> i : ℕ;  hi : i < 8
  --> cu : Cube (kid i 0 (G c 0) (G c 3 / 2)) (kid i 1 (G c 1) (G c 3 / 2)) (kid i 2 (G c 2) (G c 3 / 2)) (G c 3 / 2) r
  obtain ⟨t, w, g⟩ := k i hi
  --> t : tag (ch c + i) = tag c;  w : G (ch c + i) 3 = G c 3 / 2
  --> g : ∀ k < 3, G (ch c + i) k = kid i k (G c k) (G c 3 / 2)
  rw [← t]
  --> ⊢ P (tag (ch c + i)) r
  refine ih _ (by omega) _ rfl (by omega) r ?_
  --> ⊢ Cube (G (ch c + i) 0) (G (ch c + i) 1) (G (ch c + i) 2) (G (ch c + i) 3) r
  rwa [w, g 0 (by omega), g 1 (by omega), g 2 (by omega)]

theorem gs_pos (a A r) : 0 < gs a A r := exp_pos _
theorem gs3 (a A r) : gs a A r = exp (-a * ((r 0 - A 0) ^ 2 + (r 1 - A 1) ^ 2 + (r 2 - A 2) ^ 2)) := by simp only [gs, norm3, pt0, pt1, pt2]

theorem flat_le {c a x y z h : ℝ} {A : ℕ → ℝ} {r} (s : 0 ≤ c ∨ 0 ≤ a) (cu : Cube x y z h r) : flat c a (x - A 0) (y - A 1) (z - A 2) h ≤ c * gs a A r := by
  unfold flat; split_ifs with hc
  --> hc : 0 ≤ c ∧ 0 < a  ⊢ 0 ≤ c * gs a A r
  · exact mul_nonneg hc.1 (gs_pos ..).le
  --> hc : ¬(0 ≤ c ∧ 0 < a)
  --> ⊢ c * rexp (-a * (gap2 (x - A 0) h + gap2 (y - A 1) h + gap2 (z - A 2) h)) ≤ c * gs a A r
  have k {t x : ℝ} (A : ℝ) (e : |t - x| ≤ h) : gap2 (x - A) h ≤ (t - A) ^ 2 := by
    rw [gap2, ← sq_abs (t - A)]
    --> ⊢ max (|x - A| - h) 0 ^ 2 ≤ |t - A| ^ 2
    refine pow_le_pow_left₀ (le_max_right _ _) (max_le ?_ (abs_nonneg _)) 2
    --> ⊢ |x - A| - h ≤ |t - A|
    linarith [abs_sub_le x t A, abs_sub_comm x t]
  rw [gs3]
  --> ⊢ … ≤ c * rexp (-a * ((r.ofLp 0 - A 0) ^ 2 + (r.ofLp 1 - A 1) ^ 2 + (r.ofLp 2 - A 2) ^ 2))
  have l := add_le_add (add_le_add (k (A 0) cu.1) (k (A 1) cu.2.1)) (k (A 2) cu.2.2)
  --> l : gap2 (x - A 0) h + gap2 (y - A 1) h + gap2 (z - A 2) h ≤ (r.ofLp 0 - A 0) ^ 2 + (r.ofLp 1 - A 1) ^ 2 + (r.ofLp 2 - A 2) ^ 2
  by_cases p : 0 ≤ c
  --> p : 0 ≤ c
  · exact mul_le_mul_of_nonneg_left (exp_le_exp.2 (mul_le_mul_of_nonneg_left l (by linarith [not_lt.1 fun h => hc ⟨p, h⟩]))) p
  --> p : ¬0 ≤ c
  · exact mul_le_mul_of_nonpos_left (exp_le_exp.2 (mul_le_mul_of_nonpos_left l (by linarith [s.resolve_left p]))) (by linarith)

theorem outside_le {c a R : ℝ} {A : ℕ → ℝ} {r} (s : 0 ≤ c ∨ 0 ≤ a) (cu : ¬Cube 0 0 0 R r) : outside c a (A 0) (A 1) (A 2) R ≤ c * gs a A r := by
  unfold outside; split_ifs with hc
  --> hc : 0 ≤ c ∧ 0 < a  ⊢ 0 ≤ c * gs a A r
  · exact mul_nonneg hc.1 (gs_pos ..).le
  --> hc : ¬(0 ≤ c ∧ 0 < a)  ⊢ c * rexp (-a * max (R - max |A 0| (max |A 1| |A 2|)) 0 ^ 2) ≤ c * gs a A r
  have k {t A M : ℝ} (e : ¬|t - 0| ≤ R) (m : |A| ≤ M) : max (R - M) 0 ^ 2 ≤ (t - A) ^ 2 := by
    rw [← sq_abs (t - A)]
    --> ⊢ max (R - M) 0 ^ 2 ≤ |t - A| ^ 2
    refine pow_le_pow_left₀ (le_max_right _ _) (max_le ?_ (abs_nonneg _)) 2
    --> ⊢ R - M ≤ |t - A|
    rw [sub_zero] at e; /-> e : ¬|t| ≤ R -/ linarith [abs_sub_abs_le_abs_sub t A]
  have l : max (R - max |A 0| (max |A 1| |A 2|)) 0 ^ 2 ≤ (r 0 - A 0) ^ 2 + (r 1 - A 1) ^ 2 + (r 2 - A 2) ^ 2 := by
    have := sq_nonneg (r 0 - A 0); have := sq_nonneg (r 1 - A 1); have := sq_nonneg (r 2 - A 2)
    --> this✝¹ : 0 ≤ (r.ofLp 0 - A 0) ^ 2;  this✝ : 0 ≤ (r.ofLp 1 - A 1) ^ 2;  this : 0 ≤ (r.ofLp 2 - A 2) ^ 2
    simp only [Cube, not_and_or] at cu
    --> cu : ¬|r.ofLp 0 - 0| ≤ R ∨ ¬|r.ofLp 1 - 0| ≤ R ∨ ¬|r.ofLp 2 - 0| ≤ R
    rcases cu with e | e | e
    --> e : ¬|r.ofLp 0 - 0| ≤ R
    · linarith [k (A := A 0) (M := max |A 0| (max |A 1| |A 2|)) e (by simp)]
    --> e : ¬|r.ofLp 1 - 0| ≤ R
    · linarith [k (A := A 1) (M := max |A 0| (max |A 1| |A 2|)) e (by simp)]
    --> e : ¬|r.ofLp 2 - 0| ≤ R
    · linarith [k (A := A 2) (M := max |A 0| (max |A 1| |A 2|)) e (by simp)]
  rw [gs3]
  --> ⊢ … ≤ c * rexp (-a * ((r.ofLp 0 - A 0) ^ 2 + (r.ofLp 1 - A 1) ^ 2 + (r.ofLp 2 - A 2) ^ 2))
  by_cases p : 0 ≤ c
  --> p : 0 ≤ c
  · exact mul_le_mul_of_nonneg_left (exp_le_exp.2 (mul_le_mul_of_nonneg_left l (by linarith [not_lt.1 fun h => hc ⟨p, h⟩]))) p
  --> p : ¬0 ≤ c
  · exact mul_le_mul_of_nonpos_left (exp_le_exp.2 (mul_le_mul_of_nonpos_left l (by linarith [s.resolve_left p]))) (by linarith)

theorem Cube.lin {x y z h r} (cu : Cube x y z h r) (b c d : ℝ) : |b * (r 0 - x) + c * (r 1 - y) + d * (r 2 - z)| ≤ h * (|b| + |c| + |d|) := by
  refine (abs_add_three _ _ _).trans ?_
  simp only [abs_mul]
  nlinarith [cu.1, cu.2.1, cu.2.2, abs_nonneg b, abs_nonneg c, abs_nonneg d]

theorem lift_le {c a x y z h m g : ℝ} {A : ℕ → ℝ} {r} (s : 0 ≤ c ∨ 0 ≤ a) (cu : Cube x y z h r) (hm : m = spread a (x - A 0) (y - A 1) (z - A 2) h)
    (hg : g = tang c a (x - A 0) (y - A 1) (z - A 2) m) :
    Numerics.lift c a (x - A 0) (y - A 1) (z - A 2) h m g + (-2 * (a * g * (x - A 0)) * (r 0 - x) + -2 * (a * g * (y - A 1)) * (r 1 - y) + -2 * (a * g * (z - A 2)) * (r 2 - z)) ≤ c * gs a A r := by
  by_cases l : m < 0.99999
  swap
  --> l : ¬m < 0.99999
  · rw [tang, if_neg l] at hg; rw [Numerics.lift, if_neg l, hg]; /-> hg : g = 0  ⊢ flat c a (x - A 0) (y - A 1) (z - A 2) h + (-2 * (a * 0 * (x - A 0)) * (r.ofLp 0 - x) + -2 * (a * 0 * (y - A 1)) * (r.ofLp 1 - y) + -2 * (a * 0 * (z - A 2)) * (r.ofLp 2 - z)) ≤ c * gs a A r -/ simpa using flat_le s cu
  --> l : m < 0.99999
  rw [tang, if_pos l] at hg; rw [Numerics.lift, if_pos l]
  --> hg : g = c * rexp (-a * ((x - A 0) * (x - A 0) + (y - A 1) * (y - A 1) + (z - A 2) * (z - A 2)))
  --> ⊢ (if 0 ≤ c then g * (1 - 3 * |a| * h * h) else g * (1 + m * m * (0.5 + m * 0.25))) + … ≤ c * gs a A r
  obtain ⟨t, ht⟩ : ∃ t, t = -2 * a * ((x - A 0) * (r 0 - x) + (y - A 1) * (r 1 - y) + (z - A 2) * (r 2 - z)) := ⟨_, rfl⟩
  obtain ⟨q, hq⟩ : ∃ q, q = (r 0 - x) ^ 2 + (r 1 - y) ^ 2 + (r 2 - z) ^ 2 := ⟨_, rfl⟩
  have q0 : 0 ≤ q := by rw [hq]; /-> ⊢ 0 ≤ (r.ofLp 0 - x) ^ 2 + (r.ofLp 1 - y) ^ 2 + (r.ofLp 2 - z) ^ 2 -/ positivity
  have q1 : q ≤ 3 * h * h := by
    have k {u : ℝ} (e : |u| ≤ h) : u ^ 2 ≤ h * h := by rw [← sq_abs]; /-> ⊢ |u| ^ 2 ≤ h * h -/ nlinarith [abs_nonneg u]
    linarith [k cu.1, k cu.2.1, k cu.2.2]
  have tm : |t| ≤ m := by
    rw [ht, hm, spread, abs_mul, abs_mul, abs_neg, abs_two, mul_assoc _ h]
    --> ⊢ 2 * |a| * |(x - A 0) * (r.ofLp 0 - x) + (y - A 1) * (r.ofLp 1 - y) + (z - A 2) * (r.ofLp 2 - z)| ≤ 2 * |a| * (h * (|x - A 0| + |y - A 1| + |z - A 2|))
    exact mul_le_mul_of_nonneg_left (cu.lin ..) (by positivity)
  have e : c * gs a A r = g * exp (t - a * q) := by rw [hg, gs3, mul_assoc, ← exp_add, ht, hq]; congr 2; /-> ⊢ -a * ((r.ofLp 0 - A 0) ^ 2 + (r.ofLp 1 - A 1) ^ 2 + (r.ofLp 2 - A 2) ^ 2) = -a * ((x - A 0) * (x - A 0) + (y - A 1) * (y - A 1) + (z - A 2) * (z - A 2)) + (-2 * a * ((x - A 0) * (r.ofLp 0 - x) + (y - A 1) * (r.ofLp 1 - y) + (z - A 2) * (r.ofLp 2 - z)) - a * ((r.ofLp 0 - x) ^ 2 + (r.ofLp 1 - y) ^ 2 + (r.ofLp 2 - z) ^ 2)) -/ ring
  rw [e, show -2 * (a * g * (x - A 0)) * (r 0 - x) + -2 * (a * g * (y - A 1)) * (r 1 - y) + -2 * (a * g * (z - A 2)) * (r 2 - z) = g * t by rw [ht]; /-> ⊢ … = g * (-2 * a * ((x - A 0) * (r.ofLp 0 - x) + (y - A 1) * (r.ofLp 1 - y) + (z - A 2) * (r.ofLp 2 - z))) -/ ring]
  --> ⊢ … + g * t ≤ g * rexp (t - a * q)
  split_ifs with hc <;> rw [← mul_add]
  --> hc : 0 ≤ c  ⊢ g * (1 - 3 * |a| * h * h + t) ≤ g * rexp (t - a * q)
  · refine mul_le_mul_of_nonneg_left ?_ (by rw [hg]; /-> ⊢ 0 ≤ c * rexp (-a * ((x - A 0) * (x - A 0) + (y - A 1) * (y - A 1) + (z - A 2) * (z - A 2))) -/ positivity)
    --> ⊢ 1 - 3 * |a| * h * h + t ≤ rexp (t - a * q)
    nlinarith [add_one_le_exp (t - a * q), le_abs_self a, abs_nonneg a]
  --> hc : ¬0 ≤ c  ⊢ g * (1 + m * m * (0.5 + m * 0.25) + t) ≤ g * rexp (t - a * q)
  · refine mul_le_mul_of_nonpos_left ?_ (by rw [hg]; /-> ⊢ c * rexp (-a * ((x - A 0) * (x - A 0) + (y - A 1) * (y - A 1) + (z - A 2) * (z - A 2))) ≤ 0 -/ exact mul_nonpos_of_nonpos_of_nonneg (by linarith) (exp_pos _).le)
    --> ⊢ rexp (t - a * q) ≤ 1 + m * m * (0.5 + m * 0.25) + t
    have b := (abs_le.1 (Real.exp_bound (x := t) (by linarith) (n := 3) (by omega))).2
    --> b : rexp t - ∑ m ∈ range 3, t ^ m / ↑m.factorial ≤ |t| ^ 3 * (↑(Nat.succ 3) / (↑(Nat.factorial 3) * ↑3))
    norm_num [sum_range_succ, Nat.factorial] at b
    --> b : rexp t ≤ |t| ^ 3 * (2 / 9) + (1 + t + t ^ 2 / 2)
    have p2 := pow_le_pow_left₀ (abs_nonneg t) tm 2
    --> p2 : |t| ^ 2 ≤ m ^ 2
    have p3 := pow_le_pow_left₀ (abs_nonneg t) tm 3
    --> p3 : |t| ^ 3 ≤ m ^ 3
    rw [sq_abs] at p2
    --> p2 : t ^ 2 ≤ m ^ 2
    have := exp_le_exp.2 (show t - a * q ≤ t by nlinarith [s.resolve_left hc])
    --> this : rexp (t - a * q) ≤ rexp t
    linarith [pow_nonneg (abs_nonneg t) 3]

theorem affine_le {n : ℕ} {c a m g : ℕ → ℝ} {A : ℕ → ℕ → ℝ} {x y z h : ℝ} {r} (s : ∀ j < n, 0 ≤ c j ∨ 0 ≤ a j) (cu : Cube x y z h r)
    (hm : ∀ j, m j = spread (a j) (x - A j 0) (y - A j 1) (z - A j 2) h) (hg : ∀ j, g j = tang (c j) (a j) (x - A j 0) (y - A j 1) (z - A j 2) (m j)) (f : ℝ) :
    (f + ∑ j ∈ range n, Numerics.lift (c j) (a j) (x - A j 0) (y - A j 1) (z - A j 2) h (m j) (g j)) +
      (-2 * (∑ j ∈ range n, a j * g j * (x - A j 0)) * (r 0 - x) + -2 * (∑ j ∈ range n, a j * g j * (y - A j 1)) * (r 1 - y) + -2 * (∑ j ∈ range n, a j * g j * (z - A j 2)) * (r 2 - z))
      ≤ f + ∑ j ∈ range n, c j * gs (a j) (A j) r := by
  have := sum_le_sum (s := range n) fun j hj => lift_le (s j (mem_range.1 hj)) cu (hm j) (hg j)
  --> this : ∑ i ∈ range n, (lift (c i) (a i) (x - A i 0) (y - A i 1) (z - A i 2) h (m i) (g i) + (-2 * (a i * g i * (x - A i 0)) * (r.ofLp 0 - x) + -2 * (a i * g i * (y - A i 1)) * (r.ofLp 1 - y) + -2 * (a i * g i * (z - A i 2)) * (r.ofLp 2 - z))) ≤ ∑ i ∈ range n, c i * gs (a i) (A i) r
  simp only [sum_add_distrib, ← sum_mul, ← mul_sum] at this
  --> this : ∑ x_1 ∈ range n, lift (c x_1) (a x_1) (x - A x_1 0) (y - A x_1 1) (z - A x_1 2) h (m x_1) (g x_1) + ((-2 * ∑ i ∈ range n, a i * g i * (x - A i 0)) * (r.ofLp 0 - x) + (-2 * ∑ i ∈ range n, a i * g i * (y - A i 1)) * (r.ofLp 1 - y) + (-2 * ∑ i ∈ range n, a i * g i * (z - A i 2)) * (r.ofLp 2 - z)) ≤ …
  linarith

theorem prod_le {a b c d A B C D x y z h F G : ℝ} {r} (cu : Cube x y z h r) (p : 0 < prodlow a b c d A B C D h)
    (hF : a + (b * (r 0 - x) + c * (r 1 - y) + d * (r 2 - z)) ≤ F) (hG : A + (B * (r 0 - x) + C * (r 1 - y) + D * (r 2 - z)) ≤ G) : 1 ≤ F * G := by
  simp only [prodlow, lt_min_iff] at p
  --> p : (0 < a - h * (|b| + |c| + |d|) ∧ 0 < A - h * (|B| + |C| + |D|)) ∧ 0 < a * A - h * (|a * B + A * b| + |a * C + A * c| + |a * D + A * d|) - h * (|b| + |c| + |d|) * (h * (|B| + |C| + |D|)) - 1
  have l1 := cu.lin b c d
  --> l1 : |b * (r.ofLp 0 - x) + c * (r.ofLp 1 - y) + d * (r.ofLp 2 - z)| ≤ h * (|b| + |c| + |d|)
  have l2 := cu.lin B C D
  --> l2 : |B * (r.ofLp 0 - x) + C * (r.ofLp 1 - y) + D * (r.ofLp 2 - z)| ≤ h * (|B| + |C| + |D|)
  have l3 := (abs_le.1 (cu.lin (a * B + A * b) (a * C + A * c) (a * D + A * d))).1
  --> l3 : -(h * (|a * B + A * b| + |a * C + A * c| + |a * D + A * d|)) ≤ (a * B + A * b) * (r.ofLp 0 - x) + (a * C + A * c) * (r.ofLp 1 - y) + (a * D + A * d) * (r.ofLp 2 - z)
  have l4 := mul_le_mul l1 l2 (abs_nonneg _) ((abs_nonneg _).trans l1)
  --> l4 : |b * (r.ofLp 0 - x) + c * (r.ofLp 1 - y) + d * (r.ofLp 2 - z)| * |B * (r.ofLp 0 - x) + C * (r.ofLp 1 - y) + D * (r.ofLp 2 - z)| ≤ h * (|b| + |c| + |d|) * (h * (|B| + |C| + |D|))
  rw [← abs_mul] at l4
  --> l4 : |(… + d * (r.ofLp 2 - z)) * (… + D * (r.ofLp 2 - z))| ≤ …
  have := mul_le_mul hF hG (by linarith [(abs_le.1 l2).1]) (by linarith [(abs_le.1 l1).1])
  --> this : (a + (b * (r.ofLp 0 - x) + c * (r.ofLp 1 - y) + d * (r.ofLp 2 - z))) * (A + (B * (r.ofLp 0 - x) + C * (r.ofLp 1 - y) + D * (r.ofLp 2 - z))) ≤ F * G
  linarith [(abs_le.1 l4).1]

theorem near_le {n m : ℕ} {c a : ℕ → ℝ} {A : ℕ → ℕ → ℝ} {x y z h : ℝ} {r} (ix : ℕ → ℕ) (hi : ∀ j < m, ix j < n) (inj : ∀ j < m - 1, ix j < ix (j + 1))
    (s : ∀ j < n, 0 ≤ c j ∨ 0 ≤ a j) (cu : Cube x y z h r) :
    (∑ j ∈ range n, flat (c j) (a j) (x - A j 0) (y - A j 1) (z - A j 2) h - ∑ j ∈ range m, flat (c (ix j)) (a (ix j)) (x - A (ix j) 0) (y - A (ix j) 1) (z - A (ix j) 2) h)
      + ∑ j ∈ range m, c (ix j) * gs (a (ix j)) (A (ix j)) r ≤ ∑ j ∈ range n, c j * gs (a j) (A j) r := by
  have mono (i j) (l : i < j) (k : j < m) : ix i < ix j := by
    induction j, l using Nat.le_induction with
    --> k : i.succ < m  ⊢ ix i < ix i.succ
    | base => exact inj i (by omega)
    --> hmn✝ : i.succ ≤ j;  ih : j < m → ix i < ix j;  k : j + 1 < m  ⊢ ix i < ix (j + 1)
    | succ j _ ih => exact (ih (by omega)).trans (inj j (by omega))
  have := sum_le_sum_of_subset_of_nonneg (s := (range m).image ix) (t := range n) (f := fun j => c j * gs (a j) (A j) r - flat (c j) (a j) (x - A j 0) (y - A j 1) (z - A j 2) h)
    (image_subset_iff.2 fun j hj => mem_range.2 (hi j (mem_range.1 hj))) fun j hj _ => sub_nonneg.2 (flat_le (s j (mem_range.1 hj)) cu)
  --> this : ∑ i ∈ image ix (range m), (c i * gs (a i) (A i) r - flat (c i) (a i) (x - A i 0) (y - A i 1) (z - A i 2) h) ≤ ∑ i ∈ range n, (c i * gs (a i) (A i) r - flat (c i) (a i) (x - A i 0) (y - A i 1) (z - A i 2) h)
  rw [sum_image fun i hi j hj e => by
    --> i : ℕ;  hi : i ∈ ↑(range m);  j : ℕ;  hj : j ∈ ↑(range m);  e : ix i = ix j  ⊢ i = j
    have := mono i j; have := mono j i; simp only [coe_range, Set.mem_Iio] at hi hj; omega] at this
  --> this : ∑ x_1 ∈ range m, (c (ix x_1) * gs (a (ix x_1)) (A (ix x_1)) r - flat (c (ix x_1)) (a (ix x_1)) (x - A (ix x_1) 0) (y - A (ix x_1) 1) (z - A (ix x_1) 2) h) ≤ …
  simp only [sum_sub_distrib] at this; /-> this : ∑ x ∈ range m, c (ix x) * gs (a (ix x)) (A (ix x)) r - ∑ x_1 ∈ range m, … ≤ ∑ x ∈ range n, c x * gs (a x) (A x) r - ∑ x_1 ∈ range n, flat (c x_1) (a x_1) (x - A x_1 0) (y - A x_1 1) (z - A x_1 2) h -/ linarith

theorem radial_le {n m J : ℕ} {y z w μ B : ℝ} {c a g : ℕ → ℝ} {P : ℕ → ℕ → ℝ} (hy : 0 < y ∨ y = 0 ∧ 0 ≤ z) (ha : ∀ j < J, 0 ≤ a j)
    (hP : ∀ i k, P i k = qm_below_poles y z n (g i) (g (i + 1)) k + qm_below_soft w μ n (g i) (g (i + 1)) k + ∑ j ∈ range J, qm_below_gaussian (c j) (a j) n (g i) (g (i + 1)) k)
    (check : ∀ i < m, B ≤ P i 0 + ∑ k ∈ range n, min 0 (P i (k + 1))) (hg : 0 < m ∧ g 0 = 0 ∧ g m = 0) {x : ℝ} (hx : 0 < x) :
    B ≤ y / x ^ 2 + z / x + w * softCoulomb μ x + ∑ j ∈ range J, c j * exp (-a j * x ^ 2) := by
  simp only [hP] at check
  --> check : ∀ i < m, B ≤ qm_below_poles y z n (g i) (g (i + 1)) 0 + qm_below_soft w μ n (g i) (g (i + 1)) 0 + ∑ j ∈ range J, qm_below_gaussian (c j) (a j) n (g i) (g (i + 1)) 0 + ∑ x ∈ range n, min 0 (qm_below_poles y z n (g i) (g (i + 1)) (x + 1) + qm_below_soft w μ n (g i) (g (i + 1)) (x + 1) + ∑ j ∈ range J, qm_below_gaussian (c j) (a j) n (g i) (g (i + 1)) (x + 1))
  have M := ((minorant_poles (r₀ := g 0) (n := n) y z hy).add (minorant_soft w μ)).add (Minorant.sum fun j hj => minorant_gaussian (c j) (ha j hj))
  --> M : Minorant (g 0) n (fun x => y / x ^ 2 + z / x + w * softCoulomb μ x + ∑ j ∈ range J, c j * rexp (-a j * x ^ 2)) fun r R k => qm_below_poles y z n r R k + qm_below_soft w μ n r R k + ∑ j ∈ range J, qm_below_gaussian (c j) (a j) n r R k
  exact M.le check hg.1 hg.2.1.ge hx (hg.2.1 ▸ hx.le) (.inl hg.2.2)

theorem radial_prod {n m J K : ℕ} {c a d b g : ℕ → ℝ} {P : ℕ → ℕ → ℝ} (ha : ∀ j < J, ∀ l < K, 0 ≤ a j + b l) (h0 : 0 < J ∧ 0 < K ∧ a 0 + b 0 = 0)
    (hP : ∀ i k, P i k = ∑ j ∈ range J, ∑ l ∈ range K, qm_below_gaussian (if j + l = 0 then 0 else c j * d l) (a j + b l) n (g i) (g (i + 1)) k)
    (check : ∀ i < m, 1 - c 0 * d 0 ≤ P i 0 + ∑ k ∈ range n, min 0 (P i (k + 1))) (hg : 0 < m ∧ g 0 = 0 ∧ g m = 0) {x : ℝ} (hx : 0 ≤ x) :
    1 ≤ (∑ j ∈ range J, c j * exp (-a j * x ^ 2)) * ∑ l ∈ range K, d l * exp (-b l * x ^ 2) := by
  simp only [hP] at check
  --> check : ∀ i < m, 1 - c 0 * d 0 ≤ ∑ j ∈ range J, ∑ l ∈ range K, qm_below_gaussian (if j + l = 0 then 0 else c j * d l) (a j + b l) n (g i) (g (i + 1)) 0 + ∑ x ∈ range n, min 0 (∑ j ∈ range J, ∑ l ∈ range K, qm_below_gaussian (if j + l = 0 then 0 else c j * d l) (a j + b l) n (g i) (g (i + 1)) (x + 1))
  have cl : IsClosed {x : ℝ | 1 ≤ (∑ j ∈ range J, c j * exp (-a j * x ^ 2)) * ∑ l ∈ range K, d l * exp (-b l * x ^ 2)} := isClosed_le (by fun_prop) (by fun_prop)
  refine closure_minimal (s := Set.Ioi 0) (fun x (hx : 0 < x) => ?_) cl (by rwa [closure_Ioi])
  --> hx✝ : 0 ≤ x✝;  hx : 0 < x
  --> ⊢ x ∈ {x | 1 ≤ (∑ j ∈ range J, c j * rexp (-a j * x ^ 2)) * ∑ l ∈ range K, d l * rexp (-b l * x ^ 2)}
  have M := Minorant.sum fun j hj => Minorant.sum fun l hl => minorant_gaussian (r₀ := g 0) (n := n) (if j + l = 0 then ((0 : ℕ) : ℝ) else c j * d l) (ha j hj l hl)
  --> M : Minorant (g 0) n (fun x => ∑ j ∈ range J, ∑ j_1 ∈ range K, (if j + j_1 = 0 then ↑0 else c j * d j_1) * rexp (-(a j + b j_1) * x ^ 2)) fun r R k => ∑ j ∈ range J, ∑ j_1 ∈ range K, qm_below_gaussian (if j + j_1 = 0 then ↑0 else c j * d j_1) (a j + b j_1) n r R k
  simp only [Nat.cast_zero] at M
  --> M : Minorant (g 0) n (fun x => ∑ x_1 ∈ range J, ∑ x_2 ∈ range K, (if x_1 + x_2 = 0 then 0 else c x_1 * d x_2) * rexp (-(a x_1 + b x_2) * x ^ 2)) fun r R k => ∑ x ∈ range J, ∑ x_1 ∈ range K, qm_below_gaussian (if x + x_1 = 0 then 0 else c x * d x_1) (a x + b x_1) n r R k
  have := M.le check hg.1 hg.2.1.ge hx (hg.2.1 ▸ hx.le) (.inl hg.2.2)
  --> this : 1 - c 0 * d 0 ≤ ∑ x_1 ∈ range J, ∑ x_2 ∈ range K, (if x_1 + x_2 = 0 then 0 else c x_1 * d x_2) * rexp (-(a x_1 + b x_2) * x ^ 2)
  refine (sub_le_iff_le_add.1 this).trans_eq ?_
  --> ⊢ ∑ x_1 ∈ range J, ∑ x_2 ∈ range K, (if x_1 + x_2 = 0 then 0 else c x_1 * d x_2) * rexp (-(a x_1 + b x_2) * x ^ 2) + c 0 * d 0 = …
  rw [show c 0 * d 0 = ∑ j ∈ range J, ∑ l ∈ range K, if l = 0 then if j = 0 then c 0 * d 0 else 0 else 0 by simp [h0.1, h0.2.1], sum_mul_sum, ← sum_add_distrib]
  --> ⊢ ∑ x_1 ∈ range J, (… + ∑ l ∈ range K, if l = 0 then if x_1 = 0 then c 0 * d 0 else 0 else 0) = ∑ i ∈ range J, ∑ j ∈ range K, c i * rexp (-a i * x ^ 2) * (d j * rexp (-b j * x ^ 2))
  sc j hj; rw [← sum_add_distrib]; sc l hl
  --> j : ℕ;  hj : j < J;  l : ℕ;  hl : l < K
  --> ⊢ ((if j + l = 0 then 0 else c j * d l) * rexp (-(a j + b l) * x ^ 2) + if l = 0 then if j = 0 then c 0 * d 0 else 0 else 0) = c j * rexp (-a j * x ^ 2) * (d l * rexp (-b l * x ^ 2))
  rw [mul_mul_mul_comm, ← exp_add, ← add_mul, ← neg_add]
  --> ⊢ … = c j * d l * rexp (-(a j + b l) * x ^ 2)
  by_cases e : j = 0 <;> by_cases f : l = 0 <;> simp [e, f, h0.2.2]
end PA
end
end

-- Module Rad
def Rad.Facts : Prop :=
  (∀ «c» : ℕ, «c» < (4 : ℕ) → (((0 : ℕ) < (Numerics.«meshn» «c»)) ∧ (((Numerics.«mesh» «c» (0 : ℕ)) = (0 : ℝ)) ∧ ((Numerics.«mesh» «c» (Numerics.«meshn» «c»)) = (0 : ℝ))))) ∧
  (((0 : ℝ) < (Numerics.«hy»)) ∧ ((∀ «j» : ℕ, «j» < Numerics.«ntt» → ((0 : ℝ) < (Numerics.«nec» … (the rest restates the numerics in Lean)
section
noncomputable section
namespace PA
open QM Real Finset Numerics

def utr (r : ℝ) : ℝ := ∑ j ∈ range ntt, nec (nsf + j) * exp (-nea (nsf + j) * r ^ 2)
def vdr (r : ℝ) : ℝ := ∑ j ∈ range ndd, eec (6 + j) * exp (-eea (6 + j) * r ^ 2)
def theta (t : ℕ) (z : Space) : ℝ := thf t + ∑ j ∈ range nth, thc t j * gs (tha t j) (thA t j) z
def omg (t : ℕ) (z : Space) : ℝ := ∑ e ∈ range (omn t), omc t e * gs (oma t e) (omA t e) z
variable (h : Rad.Facts)
include h

theorem rad_nuc {r : ℝ} (hr : 0 < r) : 1 / r ≤ neps + hy / r ^ 2 + softCoulomb mu0 r + ∑ j ∈ range nsf, nec j * exp (-nea j * r ^ 2) + utr r := by
  have := radial_le (n := 8) (J := nsf + ntt) (y := hy) (z := -1) (w := 1) (μ := mu0) (c := nec) (a := nea) (g := mesh 0) (P := rad0) (.inl h.2.1.1) (fun _ _ => (posv_pos _).le)
    (fun _ _ => rfl) h.2.2.1 (h.1 0 (by omega)) hr
  --> this : -neps ≤ hy / r ^ 2 + -1 / r + 1 * softCoulomb mu0 r + ∑ j ∈ range (nsf + ntt), nec j * rexp (-nea j * r ^ 2)
  rw [sum_range_add, neg_div] at this; rw [utr]; /-> this : -neps ≤ hy / r ^ 2 + -(1 / r) + 1 * softCoulomb mu0 r + (∑ x ∈ range nsf, nec x * rexp (-nea x * r ^ 2) + ∑ x ∈ range ntt, nec (nsf + x) * rexp (-nea (nsf + x) * r ^ 2))  ⊢ 1 / r ≤ … + ∑ j ∈ range ntt, nec (nsf + j) * rexp (-nea (nsf + j) * r ^ 2) -/ linarith

theorem rad_ee {r : ℝ} (hr : 0 < r) : softCoulomb mu0 r + ∑ j ∈ range 6, eec j * exp (-eea j * r ^ 2) + vdr r - eeps ≤ 1 / r := by
  have := radial_le (n := 8) (J := 6 + ndd) (y := 0) (z := 1) (w := -1) (μ := mu0) (c := fun j => -eec j) (a := eea) (g := mesh 1) (P := rad1) (by simp) (fun _ _ => (posv_pos _).le)
    (fun _ _ => rfl) h.2.2.2.1 (h.1 1 (by omega)) hr
  --> this : -eeps ≤ 0 / r ^ 2 + 1 / r + -1 * softCoulomb mu0 r + ∑ j ∈ range (6 + ndd), -eec j * rexp (-eea j * r ^ 2)
  simp only [sum_range_add, neg_mul (eec _), sum_neg_distrib, zero_div] at this; rw [vdr]; /-> this : -eeps ≤ 0 + 1 / r + -1 * softCoulomb mu0 r + -(∑ x ∈ range 6, eec x * rexp (-eea x * r ^ 2) + ∑ x ∈ range ndd, eec (6 + x) * rexp (-eea (6 + x) * r ^ 2))  ⊢ … + ∑ j ∈ range ndd, eec (6 + j) * rexp (-eea (6 + j) * r ^ 2) - eeps ≤ 1 / r -/ linarith

theorem rad_ut {r : ℝ} (hr : 0 ≤ r) : 0 ≤ utr r ∧ 1 ≤ utr r * ∑ l ∈ range isn, isc l * exp (-isa l * r ^ 2) :=
  ⟨sum_nonneg fun j hj => mul_nonneg (h.2.1.2.1 j (mem_range.1 hj)).le (exp_pos _).le,
  radial_prod (n := 8) (c := fun j => nec (nsf + j)) (a := fun j => nea (nsf + j)) (g := mesh 2) (P := rad2) h.2.2.2.2.2.2.2.2.2.2.2.1.1 h.2.2.2.2.2.2.2.2.2.2.2.1.2.2.1 (fun _ _ => rfl) h.2.2.2.2.1 (h.1 2 (by omega)) hr⟩

theorem rad_vd {r : ℝ} (hr : 0 ≤ r) : 0 ≤ vdr r ∧ 1 ≤ vdr r * ∑ l ∈ range idn, idc l * exp (-ida l * r ^ 2) :=
  ⟨sum_nonneg fun j hj => mul_nonneg (h.2.1.2.2 _ (by simpa using hj)).le (exp_pos _).le,
  radial_prod (n := 8) (c := fun j => eec (6 + j)) (a := fun j => eea (6 + j)) (g := mesh 3) (P := rad3) h.2.2.2.2.2.2.2.2.2.2.2.1.2.1 h.2.2.2.2.2.2.2.2.2.2.2.1.2.2.2 (fun _ _ => rfl) h.2.2.2.2.2.1 (h.1 3 (by omega)) hr⟩

omit h in
def qF (k b : ℕ) (r : Space) : ℝ := qf k b + ∑ j ∈ range (qn k b), qc k b j * gs (qa k b j) (qA k b j) r

theorem checks {k : ℕ} (hk : k < 8) (r : Space) : 1 ≤ qF k 0 r * qF k 1 r := by
  obtain ⟨-, -, -, -, -, -, sg, root, tree, lists, oct, -⟩ := h
  --> sg : ∀ k < 8, ∀ b < 2, ∀ j < qn k b, 0 ≤ qc k b j ∨ 0 ≤ qa k b j
  --> root : ∀ k < 8, k < tn ∧ ttag k = k ∧ tG k 0 = 0 ∧ tG k 1 = 0 ∧ tG k 2 = 0 ∧ 0 ≤ qout k 0 ∧ 0 ≤ qout k 1 ∧ 1 ≤ qout k 0 * qout k 1
  --> tree : ∀ c < tn, tch c = 0 ∨ c < tch c ∧ tch c + 8 ≤ tn ∧ ∀ i < 8, ttag (tch c + i) = ttag c ∧ tG (tch c + i) 3 = tG c 3 / 2 ∧ ∀ k < 3, tG (tch c + i) k = kid i k (tG c k) (tG c 3 / 2)
  --> lists : ∀ c < tn, ttag c < 8 ∧ ∀ b < 2, (∀ j < tcn c b, tix (tof c b + j) < qn (ttag c) b) ∧ ∀ j < tcn c b - 1, tix (tof c b + j) < tix (tof c b + (j + 1))
  --> oct : ∀ c < tn, tch c ≠ 0 ∨ qoct 34 c (qfar c 0) (qfar c 1) (tG c 0) (tG c 1) (tG c 2) (tG c 3) = 0
  obtain ⟨r0, r1, r2, r3, r4, o0, o1, o2⟩ := root k hk
  --> r0 : k < tn;  r1 : ttag k = k;  r2 : tG k 0 = 0;  r3 : tG k 1 = 0;  r4 : tG k 2 = 0
  --> o0 : 0 ≤ qout k 0;  o1 : 0 ≤ qout k 1;  o2 : 1 ≤ qout k 0 * qout k 1
  by_cases cu : Cube 0 0 0 (tG k 3) r
  swap
  --> cu : ¬Cube 0 0 0 (tG k 3) r
  · have l (b) (hb : b < 2) : qout k b ≤ qF k b r := add_le_add le_rfl (sum_le_sum fun j hj => outside_le (sg k hk b hb j (mem_range.1 hj)) cu)
    exact o2.trans (mul_le_mul (l 0 (by omega)) (l 1 (by omega)) o1 (o0.trans (l 0 (by omega))))
  --> cu : Cube 0 0 0 (tG k 3) r
  rw [← r1]
  --> ⊢ 1 ≤ qF (ttag k) 0 r * qF (ttag k) 1 r
  refine tree_sound (fun k r => 1 ≤ qF k 0 r * qF k 1 r) ttag tch tG tree (fun c hc z r cu => ?_) k r0 r (by rwa [r2, r3, r4])
  --> cu✝ : Cube 0 0 0 (tG k 3) r✝;  c : ℕ;  hc : c < tn;  z : tch c = 0
  --> cu : Cube (tG c 0) (tG c 1) (tG c 2) (tG c 3) r  ⊢ 1 ≤ qF (ttag c) 0 r * qF (ttag c) 1 r
  obtain ⟨tg, li⟩ := lists c hc
  --> tg : ttag c < 8
  --> li : ∀ b < 2, (∀ j < tcn c b, tix (tof c b + j) < qn (ttag c) b) ∧ ∀ j < tcn c b - 1, tix (tof c b + j) < tix (tof c b + (j + 1))
  refine oct_sound (P := fun r => Cube (tG c 0) (tG c 1) (tG c 2) (tG c 3) r → 1 ≤ qF (ttag c) 0 r * qF (ttag c) 1 r) (qleaf c (qfar c 0) (qfar c 1))
    (fun d => qoct d c (qfar c 0) (qfar c 1)) (fun _ _ _ _ _ => by rw [qoct]) (fun x y z w r l c1 c2 => ?_) _ _ _ _ _ r ((oct c hc).resolve_left (by simpa using z)) cu cu
  --> cu✝ : Cube 0 0 0 (tG k 3) r✝¹;  cu : Cube (tG c 0) (tG c 1) (tG c 2) (tG c 3) r✝;  x y z w : ℝ
  --> l : 0 < qleaf c (qfar c 0) (qfar c 1) x y z w;  c1 : Cube x y z w r
  --> c2 : Cube (tG c 0) (tG c 1) (tG c 2) (tG c 3) r
  have key (b) (hb : b < 2) := (affine_le (n := tcn c b) (c := fun j => qc (ttag c) b (tix (tof c b + j))) (a := fun j => qa (ttag c) b (tix (tof c b + j)))
    (A := fun j => qA (ttag c) b (tix (tof c b + j))) (fun j hj => sg _ tg b hb _ ((li b hb).1 j hj)) c1 (fun _ => rfl) (fun _ => rfl) (qfar c b)).trans
    (show _ ≤ qF (ttag c) b r by
      have := near_le (A := qA (ttag c) b) (fun j => tix (tof c b + j)) (li b hb).1 (li b hb).2 (sg _ tg b hb) c2
      simp only [qfar, qflat, qF] at this ⊢; linarith)
  exact prod_le c1 (by exact l) (key 0 (by omega)) (key 1 (by omega))

theorem chk_pot (x : Space) : ∑ j ∈ range gn, gpot j * gs (ga j) (gA j) x ≤ ∑ j ∈ range gn, gu j * gs (ga j) (gA j) x + gap3 := by
  have := checks h (k := 0) (by omega) x
  --> this : 1 ≤ qF 0 0 x * qF 0 1 x
  have e : qF 0 0 x = 1 + gap3 + ∑ j ∈ range gn, wnet j * gs (ga j) (gA j) x := by
    refine congrArg₂ _ rfl (sum_congr rfl fun j hj => ?_)
    --> j : ℕ;  hj : j ∈ range (qn 0 0)
    --> ⊢ qc 0 0 j * gs (qa 0 0 j) (qA 0 0 j) x = wnet j * gs (ga j) (gA j) x
    have := not_le.2 (mem_range.1 hj); unfold qA; /-> this : ¬qn 0 0 ≤ j  ⊢ qc 0 0 j * gs (qa 0 0 j) (fun d => if qn 0 0 ≤ j then 0 else if 0 < 2 then gA j d else if 0 = 0 then thA (0 - 2) j d else omA (0 - 2) j d) x = wnet j * gs (ga j) (gA j) x -/ simp [qc, qa, this]
  rw [e, show qF 0 1 x = 1 by simp [qF, qf, qn]] at this
  --> this : 1 ≤ (1 + gap3 + ∑ j ∈ range gn, wnet j * gs (ga j) (gA j) x) * 1
  simp only [gu, add_mul, sum_add_distrib]; /-> ⊢ … ≤ ∑ x_1 ∈ range gn, wnet x_1 * gs (ga x_1) (gA x_1) x + ∑ j ∈ range gn, gpot j * gs (ga j) (gA j) x + gap3 -/ linarith

theorem chk_kin (x : Space) : ∑ j ∈ range gn, gu j / ga j * gs (ga j) (gA j) x ≤ weta := by
  have := checks h (k := 1) (by omega) x
  --> this : 1 ≤ qF 1 0 x * qF 1 1 x
  have e : qF 1 0 x = 1 + weta + ∑ j ∈ range gn, -(gu j / ga j * gs (ga j) (gA j) x) := by
    refine congrArg₂ _ rfl (sum_congr rfl fun j hj => ?_)
    --> j : ℕ;  hj : j ∈ range (qn 1 0)
    --> ⊢ qc 1 0 j * gs (qa 1 0 j) (qA 1 0 j) x = -(gu j / ga j * gs (ga j) (gA j) x)
    have := not_le.2 (mem_range.1 hj); unfold qA; /-> this : ¬qn 1 0 ≤ j  ⊢ qc 1 0 j * gs (qa 1 0 j) (fun d => if qn 1 0 ≤ j then 0 else if 1 < 2 then gA j d else if 0 = 0 then thA (1 - 2) j d else omA (1 - 2) j d) x = -(gu j / ga j * gs (ga j) (gA j) x) -/ simp [qc, qa, this]
  rw [e, show qF 1 1 x = 1 by simp [qF, qf, qn], sum_neg_distrib] at this; /-> this : 1 ≤ (1 + weta + -∑ x_1 ∈ range gn, gu x_1 / ga x_1 * gs (ga x_1) (gA x_1) x) * 1 -/ linarith

theorem chk_mask {t : ℕ} (ht : t < 6) (x : Space) : 1 ≤ theta t x * omg t x := by
  have a : qF (t + 2) 0 x = theta t x := by
    rw [qF, theta, show qf (t + 2) 0 = thf t by simp [qf], show qn (t + 2) 0 = nth by simp [qn]]; congr 1; sc j hj
    --> j : ℕ;  hj : j < nth
    --> ⊢ qc (t + 2) 0 j * gs (qa (t + 2) 0 j) (qA (t + 2) 0 j) x = thc t j * gs (tha t j) (thA t j) x
    unfold qA; /-> ⊢ qc (t + 2) 0 j * gs (qa (t + 2) 0 j) (fun d => if qn (t + 2) 0 ≤ j then 0 else if t + 2 < 2 then gA j d else if 0 = 0 then thA (t + 2 - 2) j d else omA (t + 2 - 2) j d) x = thc t j * gs (tha t j) (thA t j) x -/ simp [qc, qa, qn, not_le.2 hj]
  have b : qF (t + 2) 1 x = omg t x := by
    rw [qF, omg, show qf (t + 2) 1 = 0 by simp [qf], show qn (t + 2) 1 = omn t by simp [qn], zero_add]; sc j hj
    --> j : ℕ;  hj : j < omn t
    --> ⊢ qc (t + 2) 1 j * gs (qa (t + 2) 1 j) (qA (t + 2) 1 j) x = omc t j * gs (oma t j) (omA t j) x
    unfold qA; /-> ⊢ qc (t + 2) 1 j * gs (qa (t + 2) 1 j) (fun d => if qn (t + 2) 1 ≤ j then 0 else if t + 2 < 2 then gA j d else if 1 = 0 then thA (t + 2 - 2) j d else omA (t + 2 - 2) j d) x = omc t j * gs (oma t j) (omA t j) x -/ simp [qc, qa, qn, not_le.2 hj]
  rw [← a, ← b]; /-> ⊢ 1 ≤ qF (t + 2) 0 x * qF (t + 2) 1 x -/ exact checks h (by omega) x
end PA
end
end

-- Module Bas
def Bas.Facts : Prop :=
  (∀ «p» : ℕ, «p» < Numerics.«bM» → (((Numerics.«pmi» «p») < (Numerics.«nlf» (Numerics.«bL» (Numerics.«psh» «p»)))) ∧ (((Numerics.«psh» «p») < Numerics.«bns») ∧ (∀ «q» : ℕ, «q» < («p» + (1 : ℕ)) → ((Numerics.«psh» «q») ≤ (Numerics.«psh» «p»)))))) ∧
  (∀ «s» : ℕ, «s» < … (the rest restates the numerics in Lean)
section
noncomputable section
namespace PA
open QM Real Finset Numerics

def chi (p : ℕ) : Fn := Hm (bea (psh p)) (bA (psh p)) (pmi p)
def psi (k : ℕ) : Fn := lc (tlen k) (Psi k) chi
theorem tlen_le (k) : tlen k ≤ bM := min_le_right _ _
def gsum (n : ℕ) (a : ℕ → ℝ) (A : ℕ → ℕ → ℝ) (c : ℕ → ℝ) : Fn := lc n c fun e => H (a e) (A e) 0 0 0
def UT : Fn := gsum (10 * ntt) uta utA utc
def US : Fn := gsum sn sa sA sC
theorem bea_pos (s) : 0 < bea s := posv_pos _
theorem sa_pos (s) : 0 < sa s := posv_pos _
theorem uta_pos (s) : 0 < uta s := posv_pos _
theorem bL_lt (s) : bL s < 6 := by unfold bL; /-> ⊢ min (bL0 s) 4 < 6 -/ omega
theorem gsum_f {a : ℕ → ℝ} (ha : ∀ e, 0 < a e) (n A c x) : gsum n a A c x = ∑ e ∈ range n, c e * gs (a e) (A e) x := by simp only [gsum, lc_f, H_gs (ha _)]
theorem UT_f (x) : UT x = ∑ a ∈ range 10, nucZ a * utr ‖x - pt (nucX a)‖ := by
  rw [UT, gsum_f uta_pos]
  --> ⊢ ∑ e ∈ range (10 * ntt), utc e * gs (uta e) (utA e) x = ∑ a ∈ range 10, nucZ a * utr ‖x - pt (nucX a)‖
  refine (sum_range_div_mod 10 ntt fun a j => nucZ a * nec (nsf + j) * gs (nea (nsf + j)) (nucX a) x).trans ?_
  --> ⊢ ∑ i ∈ range 10, ∑ j ∈ range ntt, nucZ i * nec (nsf + j) * gs (nea (nsf + j)) (nucX i) x = …
  simp only [utr, mul_sum, mul_assoc, gs]
theorem SS_eq (p q) : SS p q = ip (chi p) (chi q) := by
  simp only [SS, SSP, ← ip_Hm (bea_pos _) (bea_pos _)]; /-> ⊢ (if min p q ≤ max p q then (ip (Hm (bea (psh (max p q))) (bA (psh (max p q))) (pmi (max p q)))) (Hm (bea (psh (min p q))) (bA (psh (min p q))) (pmi (min p q))) else 0) = (ip (chi p)) (chi q) -/ exact sym_tab (fun p q => ip (chi p) (chi q)) p q (ip_comm _ _)
theorem TT_eq (p q) : TT p q = kin (chi p) (chi q) := by
  simp only [TT, TTP, ← kin_Hm (bea_pos _) (bea_pos _)]; /-> ⊢ (if min p q ≤ max p q then (kin (Hm (bea (psh (max p q))) (bA (psh (max p q))) (pmi (max p q)))) (Hm (bea (psh (min p q))) (bA (psh (min p q))) (pmi (min p q))) else 0) = (kin (chi p)) (chi q) -/ exact sym_tab (fun p q => kin (chi p) (chi q)) p q (kin_comm _ _)
theorem PSq_eq (q k) : PSq q k = ip (chi q) (psi k) := by simp only [psi, lc_r, PSq, SS_eq]

theorem psi_bessel (h : Bas.Facts) (f : Fn) : ∑ k ∈ range bM, ip (psi k) f ^ 2 ≤ ip f f := by
  have := bessel_gen ip f (n := bM) psi (d := fun _ => 1) (fun r => ip_two r f) (psd_congr h.2.2.2.1 fun k hk l hl => congrArg _ <|
    sym_of (F := fun k l => ip (psi k) (psi l)) (fun _ _ => ip_comm _ _) (fun k _ l _ e => by
      --> k✝ : ℕ;  hk : k✝ < bM;  l✝ : ℕ;  hl : l✝ < bM;  k : ℕ;  x✝¹ : k < bM;  l : ℕ;  x✝ : l < bM;  e : l ≤ k
      --> ⊢ PSP k l = (ip (psi k)) (psi l)
      rw [PSP, if_pos e, ip_comm, psi, lc_l]; simp only [PSq_eq]) hk hl)
  --> this : ∑ i ∈ range bM, (ip (psi i)) f ^ 2 / 1 ≤ (ip f) f
  simpa using this

theorem deg_le (hB : Base.Facts) (h : Bas.Facts) {p} (hp : p < bM) : mon (pmi p) 0 + mon (pmi p) 1 + mon (pmi p) 2 ≤ bL (psh p) := hB.1 _ (bL_lt _) _ (h.1 p hp).1

theorem potmat (hB : Base.Facts) (h : Bas.Facts) (n : ℕ) {a : ℕ → ℝ} (A : ℕ → ℕ → ℝ) (c : ℕ → ℝ) (ha : ∀ e, 0 < a e) (T : ℕ → ℕ → ℕ → ℝ) (M : ℕ → ℕ → ℕ → ℕ → ℝ) (P : ℕ → ℕ → ℝ)
    (hT : ∀ y k e, T y k e = hpol (brn y) (-2 * ((bea (bps (brz y)) + bea (bpr (brz y))) * a e / (bea (bps (brz y)) + bea (bpr (brz y)) + a e))) (bmid (bps (brz y)) (bpr (brz y)) k - A e k))
    (hM : ∀ z t u v, M z t u v = if bL (bps z) + bL (bpr z) < t + u + v then 0 else ∑ e ∈ range n,
      gfac (c e) (bea (bps z) + bea (bpr z)) (a e) (bmid (bps z) (bpr z) 0 - A e 0) (bmid (bps z) (bpr z) 1 - A e 1) (bmid (bps z) (bpr z) 2 - A e 2) *
        (T (brow z + t) 0 e * T (brow z + u) 1 e * T (brow z + v) 2 e))
    (hP : ∀ p q, P p q = if q ≤ p then box (bPE (psh p) (psh q)) (pmi p) (pmi q) (M (bpz (psh p) (psh q))) else 0) {p q} (hp : p < bM) (hq : q < bM) :
    P (max p q) (min p q) = pf (gsum n a A c) (chi p) (chi q) := by
  refine sym_of (F := fun p q => pf (gsum n a A c) (chi p) (chi q)) (fun _ _ => pf_comm ..) (fun p hp q hq e => ?_) hp hq
  --> hp✝ : p✝ < bM;  hq✝ : q✝ < bM;  e : q ≤ p  ⊢ P p q = ((pf (gsum n a A c)) (chi p)) (chi q)
  rw [hP, if_pos e]
  --> ⊢ box (bPE (psh p) (psh q)) (pmi p) (pmi q) (M (bpz (psh p) (psh q))) = ((pf (gsum n a A c)) (chi p)) (chi q)
  refine (pair_hi (U := (gsum n a A c).f) (bea_pos _) (bea_pos _) (deg_le hB h hp) (deg_le hB h hq) _ _ (fun _ _ _ _ => rfl) fun t u v l => ?_).2.symm
  --> t u v : ℕ;  l : t + u + v ≤ bL (psh p) + bL (psh q)
  --> ⊢ HI (fun x => h3 (bea (psh p) + bea (psh q)) (ctr (bea (psh p)) (bA (psh p)) (bea (psh q)) (bA (psh q))) t u v x * ↑(gsum n a A c) x) (M (bpz (psh p) (psh q)) t u v)
  obtain ⟨e1, e2, e3⟩ := h.2.1 (psh p) (h.1 p hp).2.1 (psh q) (Nat.lt_succ_of_le ((h.1 p hp).2.2 q (by omega)))
  --> e1 : bps (bpz (psh p) (psh q)) = psh p;  e2 : bpr (bpz (psh p) (psh q)) = psh q
  --> e3 : ∀ n < bL (psh p) + bL (psh q) + 1, brz (brow (bpz (psh p) (psh q)) + n) = bpz (psh p) (psh q) ∧ brn (brow (bpz (psh p) (psh q)) + n) = n
  have pp := add_pos (bea_pos (psh p)) (bea_pos (psh q))
  --> pp : 0 < bea (psh p) + bea (psh q)
  rw [← H_f pp]
  --> ⊢ HI (fun x => ↑(H (bea (psh p) + bea (psh q)) … t u v) x * ↑(gsum n a A c) x) (M (bpz (psh p) (psh q)) t u v)
  refine (hi_ip _ _).congr (fun _ => rfl) ?_
  --> ⊢ M (bpz (psh p) (psh q)) t u v = (ip …) (gsum n a A c)
  rw [hM, e1, e2, if_neg (by omega), gsum, lc_r]; sc j hj
  --> j : ℕ;  hj : j < n
  --> ⊢ gfac (c j) (bea (psh p) + bea (psh q)) (a j) (bmid (psh p) (psh q) 0 - A j 0) (bmid (psh p) (psh q) 1 - A j 1) (bmid (psh p) (psh q) 2 - A j 2) * (T (brow (bpz (psh p) (psh q)) + t) 0 j * T (brow (bpz (psh p) (psh q)) + u) 1 j * T (brow (bpz (psh p) (psh q)) + v) 2 j) = c j * … (H (a j) (A j) 0 0 0)
  simp only [hT, e3 t (by omega), e3 u (by omega), e3 v (by omega), e1, e2, ip_H' pp (ha j), gfac, add_zero, pow_zero, one_mul, mul_assoc (c j)]
  rfl

variable (hB : Base.Facts) (h : Bas.Facts) {p q : ℕ} (hp : p < bM) (hq : q < bM)
include hB h hp hq
theorem MT_eq : MT p q = pf UT (chi p) (chi q) := potmat hB h _ utA utc uta_pos MTH MTM MTP (fun _ _ _ => rfl) (fun _ _ _ _ => rfl) (fun _ _ => rfl) hp hq
theorem MS_eq : MS p q = pf US (chi p) (chi q) := potmat hB h _ sA sC sa_pos MSH MSM MSP (fun _ _ _ => rfl) (fun _ _ _ _ => rfl) (fun _ _ => rfl) hp hq
theorem MQ_eq : MQ p q = ip (mu US (chi p)) (mu US (chi q)) := by
  refine (potmat hB h s2n (a := s2a) s2A s2c (fun _ => add_pos (sa_pos _) (sa_pos _)) MQH MQM MQP (fun _ _ _ => rfl) (fun _ _ _ _ => rfl) (fun _ _ => rfl) hp hq).trans (ip_congr fun x => ?_)
  --> x : Space
  --> ⊢ ↑((mu (chi p)) (chi q)) x * ↑(gsum s2n s2a s2A s2c) x = ↑((mu US) (chi p)) x * ↑((mu US) (chi q)) x
  suffices gsum s2n s2a s2A s2c x = US x * US x by simp only [mu_f, this]; /-> this : ↑(gsum s2n s2a s2A s2c) x = ↑US x * ↑US x  ⊢ ↑(chi p) x * ↑(chi q) x * (↑US x * ↑US x) = ↑US x * ↑(chi p) x * (↑US x * ↑(chi q) x) -/ ring
  have tr (F : ℕ → ℝ) (n) : ∑ e ∈ range (trin n), F e = ∑ j ∈ range n, ∑ k ∈ range (j + 1), F (trin j + k) := by
    induction n with
    --> ⊢ ∑ e ∈ range (trin 0), F e = ∑ j ∈ range 0, ∑ k ∈ range (j + 1), F (trin j + k)
    | zero => simp [trin]
    --> ih : ∑ e ∈ range (trin n), F e = ∑ j ∈ range n, ∑ k ∈ range (j + 1), F (trin j + k)
    --> ⊢ ∑ e ∈ range (trin (n + 1)), F e = ∑ j ∈ range (n + 1), ∑ k ∈ range (j + 1), F (trin j + k)
    | succ n ih => rw [sum_range_succ _ n, ← ih, ← sum_range_add, trin, sum_range_succ]; /-> ⊢ ∑ e ∈ range (∑ x ∈ range n, (x + 1) + (n + 1)), F e = ∑ x ∈ range (trin n + (n + 1)), F x -/ rfl
  rw [US, gsum, gsum, lc_f, lc_f, sum_mul_sum, sum_sym _ _ fun _ _ => mul_comm _ _, s2n, tr]; sc j hj
  --> j : ℕ;  hj : j < sn
  --> ⊢ ∑ k ∈ range (j + 1), s2c (trin j + k) * ↑(H (s2a (trin j + k)) (s2A (trin j + k)) 0 0 0) x = sC j * ↑(H (sa j) (sA j) 0 0 0) x * (sC j * ↑(H (sa j) (sA j) 0 0 0) x) + 2 * ∑ j_1 ∈ range j, sC j * ↑(H (sa j) (sA j) 0 0 0) x * (sC j_1 * ↑(H (sa j_1) (sA j_1) 0 0 0) x)
  have e (k) (hk : k < j + 1) : s2c (trin j + k) * H (s2a (trin j + k)) (s2A (trin j + k)) 0 0 0 x =
      (if j = k then 1 else 2) * (sC j * H (sa j) (sA j) 0 0 0 x * (sC k * H (sa k) (sA k) 0 0 0 x)) := by
    rw [mul_mul_mul_comm (sC j), ← mu_f, mu_H (sa_pos _) (sa_pos _)]; unfold s2A ctr
    simp only [s2c, s2a, s2e, h.2.2.1 j hj k hk, add_zero, zero_add, sum_range_one, Fn.smul_f]; ring
  rw [sum_range_succ, e j (by omega), if_pos rfl, one_mul, add_comm, mul_sum]; congr 1; sc k hk
  --> k : ℕ;  hk : k < j
  --> ⊢ … = 2 * (sC j * ↑(H (sa j) (sA j) 0 0 0) x * (sC k * ↑(H (sa k) (sA k) 0 0 0) x))
  rw [e k (by omega), if_neg (by omega)]
end PA
end
end

-- Module One
def One.Facts : Prop :=
  (((0 : ℝ) < (Numerics.«wdel»)) ∧ (((0 : ℝ) < (Numerics.«gam»)) ∧ (((0 : ℝ) < (Numerics.«gap1»)) ∧ ((Numerics.«rho» < Numerics.«tfac») ∧ ((∀ «j» : ℕ, «j» < Numerics.«gn» → ((0 : ℝ) ≤ (Numerics.«gu» «j»))) ∧ (∀ «k» : ℕ, «k» < Numerics.«zn» → ((0 : ℝ) < (Numerics.«zd» … (the rest restates the numerics in Lean)
section
set_option maxHeartbeats 300000
noncomputable section
namespace PA
open QM Real Finset Numerics

def zeta (k : ℕ) : Fn := lc bM (zc k) chi
theorem GG_eq (p q) : GG p q = cou (chi p) (chi q) := by
  have this (p q) : GGP p q = if q ≤ p then cou (chi p) (chi q) else 0 := by unfold chi Hm; rw [cou_H (bea_pos _) (bea_pos _)]; rfl
  rw [GG, this]; /-> ⊢ (if min p q ≤ max p q then (cou (chi (max p q))) (chi (min p q)) else 0) = (cou (chi p)) (chi q) -/ exact sym_tab (fun p q => cou (chi p) (chi q)) p q (cou_comm _ _)
theorem ga_pos (j) : 0 < ga j := by unfold ga; /-> ⊢ 0 < if j < 10 * ntt then uta j else if j < 10 * ntt + sn then sa (j - 10 * ntt) else posv (wa0 (j - (10 * ntt + sn))) -/ split_ifs <;> exact posv_pos _

theorem stage1 (hR : Rad.Facts) (h : One.Facts) (e : Fn) :
    (1 + gam) * pf UT e e + pf US e e ≤ rho * kin e e + gap3 * ip e e + ∑ k ∈ range zn, ip (zeta k) e ^ 2 := by
  obtain ⟨⟨d0, -, -, -, u0, z0⟩, p1, p2, -⟩ := h
  --> d0 : 0 < wdel;  u0 : ∀ j < gn, 0 ≤ gu j;  z0 : ∀ k < zn, 0 < zd k
  --> p1 : psd zn fun k l => kron k l (zd k) - (∑ q ∈ range bM, zc k q * ZG l q) / wsc
  --> p2 : psd gn fun i j => WW (max i j) (min i j)
  have wz (j k) : cou (wwt j • H (ga j) (gA j) 0 0 0) (zeta k) / (2 * π * wdel) = WZ j k := by
    rw [zeta, lc_r]; simp only [map_smul, LinearMap.smul_apply, chi, Hm, cou_H (ga_pos _) (bea_pos _)]; /-> ⊢ (∑ x ∈ range bM, zc k x * wwt j • (2 * π ^ 2 * √(π / (ga j + bea (psh x))) / (ga j * bea (psh x)) * sgn (mon (pmi x) 0 + mon (pmi x) 1 + mon (pmi x) 2) (qm_hermite_coulomb (ga j * bea (psh x) / (ga j + bea (psh x))) (0 + mon (pmi x) 0) (0 + mon (pmi x) 1) (0 + mon (pmi x) 2) (gA j 0 - bA (psh x) 0) (gA j 1 - bA (psh x) 1) (gA j 2 - bA (psh x) 2)))) / (2 * π * wdel) = WZ j k -/ rfl
  have := windows (n := gn) (m := zn) (u := gu) (a := ga) (d := zd) (A := gA) zeta ((1 + gam) • UT + US) (g := gap3) d0 (fun j hj => ⟨ga_pos j, u0 j hj⟩)
    (fun x => le_of_eq_of_le (by
      --> x : Space  ⊢ ↑((1 + gam) • UT + US) x = ∑ j ∈ range gn, gpot j * gs (ga j) (gA j) x
      simp only [Fn.add_f, Fn.smul_f, UT, US, gsum_f uta_pos, gsum_f sa_pos, gn, sum_range_add, mul_sum]
      --> ⊢ ∑ i ∈ range (10 * ntt), (1 + gam) * (utc i * gs (uta i) (utA i) x) + ∑ e ∈ range sn, sC e * gs (sa e) (sA e) x = ∑ j ∈ range (10 * ntt), gpot j * gs (ga j) (gA j) x + ∑ x_1 ∈ range sn, gpot (10 * ntt + x_1) * gs (ga (10 * ntt + x_1)) (gA (10 * ntt + x_1)) x + ∑ x_1 ∈ range wn0, gpot (10 * ntt + sn + x_1) * gs (ga (10 * ntt + sn + x_1)) (gA (10 * ntt + sn + x_1)) x
      rw [sum_eq_zero (s := range wn0) fun j _ => by rw [gpot, if_neg (by omega), if_neg (by omega), zero_mul], add_zero]
      --> ⊢ ∑ i ∈ range (10 * ntt), (1 + gam) * (utc i * gs (uta i) (utA i) x) + ∑ e ∈ range sn, sC e * gs (sa e) (sA e) x = ∑ j ∈ range (10 * ntt), gpot j * gs (ga j) (gA j) x + ∑ x_1 ∈ range sn, gpot (10 * ntt + x_1) * gs (ga (10 * ntt + x_1)) (gA (10 * ntt + x_1)) x
      congr 1 <;> sc j hj <;> unfold gA <;> simp [gpot, ga, hj, mul_assoc]) (chk_pot hR x)) (chk_kin hR)
    (fun j => wwt j • H (ga j) (gA j) 0 0 0) (fun _ => rfl) z0
    (psd_congr p1 fun k _ l _ => by unfold zeta; rw [lc_l]; simp only [lc_r, ← GG_eq]; /-> k : ℕ;  x✝¹ : k < zn;  l : ℕ;  x✝ : l < zn  ⊢ kron k l (zd k) - (∑ q ∈ range bM, zc k q * ZG l q) / wsc = (if k = l then zd k else 0) - (∑ x ∈ range bM, zc k x * ∑ x_1 ∈ range bM, zc l x_1 * GG x x_1) / (2 * π * wdel) -/ rfl)
    (psd_congr p2 fun i hi j hj => sym_of (T := WW) (F := fun i j => (if i = j then 1 else 0) - cou (wwt i • H (ga i) (gA i) 0 0 0) (wwt j • H (ga j) (gA j) 0 0 0) / (2 * π * wdel) +
      ∑ k ∈ range zn, 1 / (1 + zd k) * (cou (wwt i • H (ga i) (gA i) 0 0 0) (zeta k) / (2 * π * wdel) * (cou (wwt j • H (ga j) (gA j) 0 0 0) (zeta k) / (2 * π * wdel))))
      (fun i j => by simp only [wz]; rw [cou_comm]; simp only [eq_comm (a := i), mul_comm (WZ i _)]) (fun i _ j _ l => by
        --> i✝ : ℕ;  hi : i✝ < gn;  j✝ : ℕ;  hj : j✝ < gn;  i : ℕ;  x✝¹ : i < gn;  j : ℕ;  x✝ : j < gn;  l : j ≤ i
        --> ⊢ WW i j = (if i = j then 1 else 0) - (cou (wwt i • H (ga i) (gA i) 0 0 0)) (wwt j • H (ga j) (gA j) 0 0 0) / (2 * π * wdel) + ∑ k ∈ range zn, 1 / (1 + zd k) * ((cou (wwt i • H (ga i) (gA i) 0 0 0)) (zeta k) / (2 * π * wdel) * ((cou (wwt j • H (ga j) (gA j) 0 0 0)) (zeta k) / (2 * π * wdel)))
        simp only [wz]; simp only [map_smul, LinearMap.smul_apply, cou_H (ga_pos _) (ga_pos _), ← mul_assoc (1 / (1 + zd _))]
        --> ⊢ WW i j = (if i = j then 1 else 0) - wwt j • wwt i • (2 * π ^ 2 * √(π / (ga i + ga j)) / (ga i * ga j) * sgn (0 + 0 + 0) (qm_hermite_coulomb (ga i * ga j / (ga i + ga j)) (0 + 0) (0 + 0) (0 + 0) (gA i 0 - gA j 0) (gA i 1 - gA j 1) (gA i 2 - gA j 2))) / (2 * π * wdel) + ∑ x ∈ range zn, 1 / (1 + zd x) * WZ i x * WZ j x
        rw [WW, if_pos l]; rfl) hi hj) e
  --> this : (ip ((mu e) e)) ((1 + gam) • UT + US) ≤ (weta + wdel) * (kin e) e + gap3 * (ip e) e + ∑ k ∈ range zn, (ip (zeta k)) e ^ 2
  simpa only [map_add, map_smul, smul_eq_mul, pf_eq, rho] using this

def pst (k : ℕ) : Fn := lc (tlen k) (Pst k) chi
theorem kin_bessel (h : One.Facts) (f : Fn) : ∑ k ∈ range bM, ip (pst k) f ^ 2 / Pg k ≤ kin f f := by
  obtain ⟨G, hG⟩ : ∃ G : Form, ∀ f g, G f g = cou f g / (2 * π) := ⟨(2 * π)⁻¹ • cou, fun f g => (div_eq_inv_mul ..).symm⟩
  exact bessel_gen G f pst (fun r => by rw [hG]; exact poisson r f) (psd_congr h.2.2.2.1 fun k hk l hl => congrArg _ <|
    sym_of (F := fun k l => G (pst k) (pst l)) (fun _ _ => by simp only [hG]; rw [cou_comm]) (fun k _ l _ e => by
      --> k✝ : ℕ;  hk : k✝ < bM;  l✝ : ℕ;  hl : l✝ < bM;  k : ℕ;  x✝¹ : k < bM;  l : ℕ;  x✝ : l < bM;  e : l ≤ k
      --> ⊢ PGP k l = (G (pst k)) (pst l)
      rw [PGP, if_pos e, hG, cou_comm]; unfold pst; rw [lc_l]; simp only [lc_r, ← GG_eq]
      --> ⊢ (∑ q ∈ range (tlen l), Pst l q * PGq k q) / (2 * π) = (∑ x ∈ range (tlen l), Pst l x * ∑ x_1 ∈ range (tlen k), Pst k x_1 * GG x x_1) / (2 * π)
      refine congrArg (· / (2 * π)) ?_; sc q hq; rw [PGq, if_pos (by unfold tlen at hq; omega)]) hk hl)

theorem inv_form {w R : ℝ} (h : 0 ≤ w ∧ 1 ≤ w * R) (X f : ℝ) : 2 * (X * f) - X * X * R ≤ w * (f * f) := by
  obtain ⟨a, b⟩ := h
  --> a : 0 ≤ w;  b : 1 ≤ w * R
  have : 0 < w := lt_of_le_of_ne a fun h => by rw [← h] at b; /-> b : 1 ≤ 0 * R;  h : 0 = w  ⊢ False -/ linarith
  rw [← mul_le_mul_iff_right₀ this]
  --> ⊢ w * (2 * (X * f) - X * X * R) ≤ w * (w * (f * f))
  nlinarith [sq_nonneg (w * f - X), mul_nonneg (sub_nonneg.2 b) (sq_nonneg X)]

theorem hi_lc {R : Space → ℝ} {n : ℕ} {b : ℕ → Fn} {G : ℕ → ℕ → ℝ} (h : ∀ p < n, ∀ q < n, HI (fun x => b p x * b q x * R x) (G p q)) (c d : ℕ → ℝ) :
    HI (fun x => (lc n c b).f x * (lc n d b).f x * R x) (∑ p ∈ range n, c p * ∑ q ∈ range n, d q * G p q) :=
  (HI.sum (range n) fun p hp => (HI.sum (range n) fun q hq => (h p (mem_range.1 hp) q (mem_range.1 hq)).mul (d q)).mul (c p)).congr
    (fun x => by rw [lc_f, lc_f, sum_mul_sum]; simp only [sum_mul, mul_sum]; scr) rfl

def bzf (a k : ℕ) : Fn := lc (upn a) (uBC a k) fun p => chi (up0 a + p)

theorem ut_bessel (hB : Base.Facts) (hR : Rad.Facts) (hb : Bas.Facts) (h : One.Facts) (f : Fn) :
    ∑ a ∈ range 10, nucZ a * ∑ k ∈ range (upn a), ip (bzf a k) f ^ 2 ≤ pf UT f f := by
  obtain ⟨-, -, -, -, ok, ps, -⟩ := h
  --> ok : ∀ a < 10, ∀ p < upn a, up0 a + p < bM ∧ bec (psh (up0 a + p)) = a ∧ ∀ e < isn, 0 < 2 * bea (psh (up0 a + p)) + isa e
  --> ps : ∀ a < 10, psd (upn a) fun k l => kron k l 1 - ∑ p ∈ range (upn a), uBC a k p * bzB a l p
  have w (a) : Weight fun x => utr ‖x - pt (nucX a)‖ := Weight.sum _ fun j _ => (weight_gs (posv_pos _).le _).const_mul _
  refine le_of_le_of_eq (sum_le_sum fun a ha => mul_le_mul_of_nonneg_left ?_ (nucZ_pos a).le)
    ((HI.sum (range 10) fun a _ => (hi_wi (w a) (mu f f)).mul (nucZ a)).congr (g := fun x => mu f f x * UT x) (fun x => by rw [UT_f, mul_sum]; scr) rfl).2.symm
  --> a : ℕ;  ha : a ∈ range 10
  --> ⊢ ∑ k ∈ range (upn a), (ip (bzf a k)) f ^ 2 ≤ (wi (fun x => utr ‖x - pt (nucX a)‖) ⋯) ((mu f) f)
  replace ha := mem_range.1 ha
  --> ha : a < 10
  have g := hi_lc (n := upn a) (b := fun p => chi (up0 a + p)) (G := bzA a) (R := fun x => ∑ e ∈ range isn, isc e * gs (isa e) (nucX a) x) fun p hp q hq => by
    --> p : ℕ;  hp : p < upn a;  q : ℕ;  hq : q < upn a
    --> ⊢ HI (fun x => ↑(chi (up0 a + p)) x * ↑(chi (up0 a + q)) x * ∑ e ∈ range isn, isc e * gs (isa e) (nucX a) x) (bzA a p q)
    obtain ⟨p1, p2, p3⟩ := ok a ha p hp
    --> p1 : up0 a + p < bM;  p2 : bec (psh (up0 a + p)) = a
    --> p3 : ∀ e < isn, 0 < 2 * bea (psh (up0 a + p)) + isa e
    obtain ⟨q1, q2, q3⟩ := ok a ha q hq
    --> q1 : up0 a + q < bM;  q2 : bec (psh (up0 a + q)) = a
    --> q3 : ∀ e < isn, 0 < 2 * bea (psh (up0 a + q)) + isa e
    rw [bzA, if_pos ⟨hp, hq⟩]
    --> ⊢ HI … (bzG (up0 a + p) (up0 a + q))
    refine pair_hi (bea_pos _) (bea_pos _) (deg_le hB hb p1) (deg_le hB hb q1) (bPE _ _) (bzT _ _) (fun _ _ _ _ => rfl) fun t u v l => ?_
    --> t u v : ℕ;  l : t + u + v ≤ bL (psh (up0 a + p)) + bL (psh (up0 a + q))
    --> ⊢ HI (fun x => h3 (bea (psh (up0 a + p)) + bea (psh (up0 a + q))) (ctr (bea (psh (up0 a + p))) (bA (psh (up0 a + p))) (bea (psh (up0 a + q))) (bA (psh (up0 a + q)))) t u v x * …) (bzT (psh (up0 a + p)) (psh (up0 a + q)) t u v)
    rw [bzT, p2, q2, if_pos ⟨rfl, ha, l⟩]
    --> ⊢ HI … (bzM a (psh (up0 a + p)) (psh (up0 a + q)) t u v)
    exact hi_hsum (fun e he => by linarith [p3 e he, q3 e he]) _ (fun _ => nucX a) t u v
  --> g : ∀ (c d : ℕ → ℝ), HI (fun x => ↑(lc (upn a) c fun p => chi (up0 a + p)) x * ↑(lc (upn a) d fun p => chi (up0 a + p)) x * ∑ e ∈ range isn, isc e * gs (isa e) (nucX a) x) (∑ p ∈ range (upn a), c p * ∑ q ∈ range (upn a), d q * bzA a p q)
  have := sum_sq_le_of_projection (n := upn a) (d := fun _ => 1) (b := fun k => ip (bzf a k) f) (y := wi _ (w a) (mu f f))
    (G := fun k l => ∑ p ∈ range (upn a), uBC a k p * bzB a l p) (fun c => by
      --> c : ℕ → ℝ
      --> ⊢ 2 * ∑ i ∈ range (upn a), c i * (ip (bzf a i)) f - quad (upn a) (fun k l => ∑ p ∈ range (upn a), uBC a k p * bzB a l p) c ≤ …
      have := (((hi_ip (lc (upn a) c (bzf a)) f).mul 2).sub (hi_lc (n := upn a) (b := bzf a) (G := fun k l => ∑ p ∈ range (upn a), uBC a k p * bzB a l p)
        (fun k _ l _ => g (uBC a k) (uBC a l)) c c)).le (hi_wi (w a) (mu f f)) fun x => inv_form (rad_ut hR (norm_nonneg _)) _ _
      --> this : 2 * (ip (lc (upn a) c (bzf a))) f - ∑ p ∈ range (upn a), c p * ∑ q ∈ range (upn a), c q * ∑ p_1 ∈ range (upn a), uBC a p p_1 * bzB a q p_1 ≤ (wi (fun x => utr ‖x - pt (nucX a)‖) ⋯) ((mu f) f)
      refine le_of_eq_of_le ?_ this
      --> ⊢ … = 2 * (ip (lc (upn a) c (bzf a))) f - ∑ p ∈ range (upn a), c p * ∑ q ∈ range (upn a), c q * ∑ p_1 ∈ range (upn a), uBC a p p_1 * bzB a q p_1
      rw [lc_l, quad]; congr 1; sc k hk; rw [mul_sum]; sc l hl; ring) (ps a ha)
  --> this : ∑ i ∈ range (upn a), (ip (bzf a i)) f ^ 2 / 1 ≤ (wi (fun x => utr ‖x - pt (nucX a)‖) ⋯) ((mu f) f)
  simpa using this

theorem quad_gram (n m : ℕ) (X Y : ℕ → ℕ → ℝ) (c) : quad n (fun i j => ∑ k ∈ range m, X i k * Y j k) c =
    ∑ k ∈ range m, (∑ i ∈ range n, c i * X i k) * ∑ i ∈ range n, c i * Y i k := by
  rw [quad_sum]; sc k hk; rw [sum_mul_sum, quad]; scr

theorem Qone_symm (i j) : Qone i j = Qone j i := by
  have : ∑ k ∈ range bM, BT2 i k * BT j k = ∑ k ∈ range bM, BT2 j k * BT i k := by unfold BT2; /-> ⊢ ∑ k ∈ range bM, BT i k / Pg k * BT j k = ∑ k ∈ range bM, BT j k / Pg k * BT i k -/ scr
  simp only [Qone, this, TT, MT, MQ, MS, SS, max_comm i, min_comm i, mul_comm (BU i _ _), mul_comm (BN i _), mul_comm (PAq i _), mul_comm (BK i _)]

theorem stage2 (hB : Base.Facts) (hR : Rad.Facts) (hb : Bas.Facts) (h : One.Facts) (f : Fn) (c : ℕ → ℝ) (hc : ∀ p < bM, ip (chi p) f = ∑ q ∈ range bM, c q * AT q p) :
    quad bM Qone c ≤ tfac * kin f f - pf UT f f - pf US f f + (gap1 + gap3) * ip f f + gap0 * ∑ k ∈ range bM, ip (psi k) f * ip (psi k) f := by
  obtain ⟨g, hg⟩ : ∃ g, g = lc bM c chi := ⟨_, rfl⟩
  obtain ⟨-, g0, g1, r1, -⟩ := h.1
  --> g0 : 0 < gam;  g1 : 0 < gap1;  r1 : rho < tfac
  have m0 (v : Fn) : ∑ q ∈ range bM, c q * ip (chi q) v = ip v g := by rw [ip_comm v, hg, lc_l]
  have m1 {n} (hn : n ≤ bM) (w : ℕ → ℝ) : ∑ q ∈ range bM, c q * ∑ r ∈ range an, (∑ p ∈ range n, w p * aY p r) * aV q r = ip (lc n w chi) (f - g) := by
    rw [lc_l, sum_congr rfl (g := fun p => w p * ∑ q ∈ range bM, c q * ∑ r ∈ range an, aY p r * aV q r) (f := fun p => w p * ip (chi p) (f - g)) fun p hp => by
      --> p : ℕ;  hp : p ∈ range n
      --> ⊢ w p * (ip (chi p)) (f - g) = w p * ∑ q ∈ range bM, c q * ∑ r ∈ range an, aY p r * aV q r
      rw [map_sub, hc p ((mem_range.1 hp).trans_le hn), ← m0]; /-> ⊢ w p * (∑ q ∈ range bM, c q * AT q p - ∑ q ∈ range bM, c q * (ip (chi q)) (chi p)) = … -/ simp only [AT, SS_eq, mul_add, sum_add_distrib, add_sub_cancel_left]]
    --> ⊢ … = ∑ p ∈ range n, w p * ∑ q ∈ range bM, c q * ∑ r ∈ range an, aY p r * aV q r
    simp only [mul_sum, sum_mul]; symm; rw [sum_comm]; sc q hq; rw [sum_comm]; /-> q : ℕ;  hq : q < bM  ⊢ ∑ y ∈ range an, ∑ x ∈ range n, w x * (c q * (aY x y * aV q y)) = ∑ x ∈ range an, ∑ i ∈ range n, c q * (w i * aY i x * aV q x) -/ scr
  have m2 (k) : ∑ q ∈ range bM, c q * PAq q k = ip (psi k) f := by
    simp only [PAq, PSq_eq, mul_add, sum_add_distrib, m0, PY, aYT, m1 (tlen_le k), map_sub, psi]; /-> ⊢ (ip (lc (tlen k) (Psi k) chi)) g + ((ip (lc (tlen k) (Psi k) chi)) f - (ip (lc (tlen k) (Psi k) chi)) g) = (ip (lc (tlen k) (Psi k) chi)) f -/ ring
  have m3 (k) : ∑ q ∈ range bM, c q * BT q k = ip (pst k) (f + kap • g) := by
    have e (q) : ∑ p ∈ range (tlen k), Pst k p * SS q p = ip (chi q) (pst k) := by simp only [pst, lc_r, SS_eq]
    simp only [BT, e, mul_add, sum_add_distrib, mul_left_comm (c _), ← mul_sum, m0, TY, aYT, m1 (tlen_le k), map_add, map_sub, map_smul, smul_eq_mul, pst]; /-> ⊢ (ip (lc (tlen k) (Pst k) chi)) f - (ip (lc (tlen k) (Pst k) chi)) g + (1 + kap) * (ip (lc (tlen k) (Pst k) chi)) g = (ip (lc (tlen k) (Pst k) chi)) f + kap * (ip (lc (tlen k) (Pst k) chi)) g -/ ring
  have m4 (k) : ∑ q ∈ range bM, c q * BT2 q k = ip (pst k) (f + kap • g) / Pg k := by simp only [BT2, ← m3, sum_div, mul_div_assoc]
  have m5 (k) : ∑ q ∈ range bM, c q * BK q k = ip (zeta k) (f - g) := m1 le_rfl _
  have m6 (k) : ∑ q ∈ range bM, c q * BN q k = ip (psi k) (gap1 • f - mu US g + gap3 • g) := by
    have : ∑ q ∈ range bM, c q * ∑ p ∈ range (tlen k), Psi k p * MS q p = ip (psi k) (mu US g) := by
      refine Eq.trans ?_ (show pf US g (psi k) = _ from ip_congr fun x => by simp only [mu_f]; /-> x : Space  ⊢ ↑g x * ↑(psi k) x * ↑US x = ↑(psi k) x * (↑US x * ↑g x) -/ ring)
      --> ⊢ ∑ q ∈ range bM, c q * ∑ p ∈ range (tlen k), Psi k p * MS q p = ((pf US) g) (psi k)
      rw [hg, lc_l]; sc q hq; rw [psi, lc_r]; congr 1; sc p hp; /-> q : ℕ;  hq : q < bM;  p : ℕ;  hp : p < tlen k  ⊢ Psi k p * MS q p = Psi k p * ((pf US) (chi q)) (chi p) -/ rw [MS_eq hB hb hq (hp.trans_le (tlen_le k))]
    simp only [BN, PSq_eq, mul_add, mul_sub, sum_add_distrib, sum_sub_distrib, this, mul_left_comm (c _), ← mul_sum, m0, m2, map_add, map_sub, map_smul, smul_eq_mul]
  have m7 : ∑ a ∈ range 10, nucZ a * ∑ k ∈ range (upn a), (∑ q ∈ range bM, c q * BU q a k) * ∑ q ∈ range bM, c q * BU q a k =
      ∑ a ∈ range 10, nucZ a * ∑ k ∈ range (upn a), ip (bzf a k) ((1 + gam) • g - gam • f) ^ 2 := by
    sc a ha; congr 1; sc k hk; rw [← sq]; congr 1
    --> a : ℕ;  ha : a < 10;  k : ℕ;  hk : k < upn a
    --> ⊢ ∑ q ∈ range bM, c q * BU q a k = (ip (bzf a k)) ((1 + gam) • g - gam • f)
    rw [bzf, lc_l]; simp only [BU, mul_sum]; rw [sum_comm]; sc p hp
    --> p : ℕ;  hp : p < upn a
    --> ⊢ ∑ x ∈ range bM, c x * (uBC a k p * ((1 + gam) * SS x (up0 a + p) - gam * AT x (up0 a + p))) = uBC a k p * (ip (chi (up0 a + p))) ((1 + gam) • g - gam • f)
    simp only [map_sub, map_smul, smul_eq_mul, hc _ (h.2.2.2.2.1 a ha p hp).1, ← m0, SS_eq, mul_sum, ← sum_sub_distrib]; /-> ⊢ ∑ x ∈ range bM, c x * (uBC a k p * ((1 + gam) * (ip (chi x)) (chi (up0 a + p)) - gam * AT x (up0 a + p))) = ∑ i ∈ range bM, uBC a k p * ((1 + gam) * (c i * (ip (chi i)) (chi (up0 a + p))) - gam * (c i * AT i (up0 a + p))) -/ scr
  have q (G : Form) {T : ℕ → ℕ → ℝ} (e : ∀ p < bM, ∀ q < bM, T p q = G (chi p) (chi q)) : quad bM T c = G g g := by rw [hg, lc_quad]; /-> ⊢ quad bM T c = quad bM (fun i j => (G (chi i)) (chi j)) c -/ exact quad_congr e c
  unfold Qone
  --> ⊢ quad bM (fun i j => (tfac - rho) * ∑ k ∈ range bM, BT2 i k * BT j k + 1 / gam * ∑ a ∈ range 10, nucZ a * ∑ k ∈ range (upn a), BU i a k * BU j a k + 1 / gap1 * ∑ k ∈ range bM, BN i k * BN j k + gap0 * ∑ k ∈ range bM, PAq i k * PAq j k - ∑ k ∈ range zn, BK i k * BK j k - (rho + rho * kap) * TT i j - (1 + 1 / gam) * MT i j - 1 / gap1 * MQ i j + (1 + 2 * gap3 / gap1) * MS i j - (gap3 + gap3 ^ 2 / gap1) * SS i j) c ≤ …
  simp only [quad_add, quad_sub, quad_mul, quad_gram]
  rw [quad_sum]; simp only [quad_mul, quad_gram]
  rw [m7, q kin fun _ _ _ _ => TT_eq _ _, q ip fun _ _ _ _ => SS_eq _ _, q _ fun _ a _ b => MT_eq hB hb a b, q _ fun _ a _ b => MS_eq hB hb a b,
    q (ip.compl₁₂ (mu US) (mu US)) fun _ a _ b => MQ_eq hB hb a b]
  simp only [m2, m3, m4, m5, m6, div_mul_eq_mul_div _ (Pg _), ← sq, LinearMap.compl₁₂_apply]
  have i1 := mul_le_mul_of_nonneg_left (kin_bessel h (f + kap • g)) (sub_pos.2 r1).le
  --> i1 : (tfac - rho) * ∑ k ∈ range bM, (ip (pst k)) (f + kap • g) ^ 2 / Pg k ≤ (tfac - rho) * (kin (f + kap • g)) (f + kap • g)
  --> ⊢ (long)
  have i2 := mul_le_mul_of_nonneg_left (ut_bessel hB hR hb h ((1 + gam) • g - gam • f)) (one_div_pos.2 g0).le
  --> i2 : 1 / gam * ∑ a ∈ range 10, nucZ a * ∑ k ∈ range (upn a), (ip (bzf a k)) ((1 + gam) • g - gam • f) ^ 2 ≤ 1 / gam * ((pf UT) ((1 + gam) • g - gam • f)) ((1 + gam) • g - gam • f)
  --> ⊢ (long)
  have i3 := mul_le_mul_of_nonneg_left (psi_bessel hb (gap1 • f - mu US g + gap3 • g)) (one_div_pos.2 g1).le
  --> i3 : 1 / gap1 * ∑ k ∈ range bM, (ip (psi k)) (gap1 • f - (mu US) g + gap3 • g) ^ 2 ≤ 1 / gap1 * (ip (gap1 • f - (mu US) g + gap3 • g)) (gap1 • f - (mu US) g + gap3 • g)
  --> ⊢ (long)
  have i4 := stage1 hR h (f - g)
  --> i4 : (1 + gam) * ((pf UT) (f - g)) (f - g) + ((pf US) (f - g)) (f - g) ≤ rho * (kin (f - g)) (f - g) + gap3 * (ip (f - g)) (f - g) + ∑ k ∈ range zn, (ip (zeta k)) (f - g) ^ 2
  --> ⊢ (long)
  have u1 (f) : ip f (mu US g) = pf US f g := ip_congr fun x => by simp only [mu_f]; ring
  have e1 : (tfac - rho) * kin (f + kap • g) (f + kap • g) + rho * kin (f - g) (f - g) = tfac * kin f f + (rho + rho * kap) * kin g g := by
    have := (sub_pos.2 r1).ne'
    --> this : tfac - rho ≠ 0
    simp only [map_add, map_sub, map_smul, LinearMap.add_apply, LinearMap.sub_apply, LinearMap.smul_apply, smul_eq_mul, kap]; field_simp; /-> ⊢ (tfac - rho) * ((tfac - rho) * (kin f) f + rho * (kin g) f) + rho * ((tfac - rho) * (kin f) g + rho * (kin g) g) + rho * (tfac - rho) * ((kin f) f - (kin g) f - ((kin f) g - (kin g) g)) = tfac * (tfac - rho) * (kin f) f + rho * (kin g) g * (tfac - rho + rho) -/ ring
  have e2 : 1 / gam * pf UT ((1 + gam) • g - gam • f) ((1 + gam) • g - gam • f) = (1 + gam) * pf UT (f - g) (f - g) - pf UT f f + (1 + 1 / gam) * pf UT g g := by
    simp only [map_sub, map_smul, LinearMap.sub_apply, LinearMap.smul_apply, smul_eq_mul]; field_simp; /-> ⊢ (1 + gam) * ((1 + gam) * ((pf UT) g) g - gam * ((pf UT) f) g) - gam * ((1 + gam) * ((pf UT) g) f - gam * ((pf UT) f) f) = gam * ((1 + gam) * (((pf UT) f) f - ((pf UT) g) f - (((pf UT) f) g - ((pf UT) g) g)) - ((pf UT) f) f) + ((pf UT) g) g * (gam + 1) -/ ring
  have e3 : 1 / gap1 * ip (gap1 • f - mu US g + gap3 • g) (gap1 • f - mu US g + gap3 • g) + gap3 * ip (f - g) (f - g) - pf US (f - g) (f - g) =
      (gap1 + gap3) * ip f f - pf US f f + 1 / gap1 * ip (mu US g) (mu US g) - (1 + 2 * gap3 / gap1) * pf US g g + (gap3 + gap3 ^ 2 / gap1) * ip g g := by
    simp only [map_add, map_sub, map_smul, LinearMap.add_apply, LinearMap.sub_apply, LinearMap.smul_apply, smul_eq_mul, ip_comm (mu US g) f, ip_comm (mu US g) g, u1 f, u1 g, pf_comm US g f]
    --> ⊢ 1 / gap1 * (gap1 * (gap1 * (ip f) f - ((pf US) f) g + gap3 * (ip g) f) - (gap1 * ((pf US) f) g - (ip ((mu US) g)) ((mu US) g) + gap3 * ((pf US) g) g) + gap3 * (gap1 * (ip f) g - ((pf US) g) g + gap3 * (ip g) g)) + gap3 * ((ip f) f - (ip g) f - ((ip f) g - (ip g) g)) - (((pf US) f) f - ((pf US) f) g - (((pf US) f) g - ((pf US) g) g)) = …
    field_simp; /-> ⊢ … + … + gap1 * gap3 * … - gap1 * … = gap1 * ((ip f) f * (gap1 + gap3) - ((pf US) f) f) + (ip ((mu US) g)) ((mu US) g) - ((pf US) g) g * (gap1 + gap3 * 2) + gap3 * (ip g) g * (gap1 + gap3) -/ ring
  linarith
end PA
end
end

-- Module Fld
def Fld.Facts : Prop :=
  (∀ «t» : ℕ, «t» < (6 : ℕ) → (((0 : ℕ) < (Numerics.«omn» «t»)) ∧ (((Numerics.«oma» «t» (0 : ℕ)) = (0 : ℝ)) ∧ (((Numerics.«omc» «t» (0 : ℕ)) = (1 : ℝ)) ∧ (∀ «e» : ℕ, «e» < (Numerics.«omn» «t») → (((0 : ℝ) ≤ (Numerics.«omc» «t» «e»)) ∧ ((Numerics.«omt» ((Numerics.«omo» «t») + … (the rest restates the numerics in Lean)
section
set_option maxHeartbeats 300000
noncomputable section
namespace PA
open QM QM.HermiteGaussian Real Finset Numerics

theorem blur {a b : ℝ} (h : 0 < a + b) (A t u v) (x : Space) : HI (fun z => h3 a A t u v z * gs b (co x) z) (√(π / (a + b)) ^ 3 * h3 (a * b / (a + b)) A t u v x) :=
  (hi_hg h A (co x) t u v).congr (fun _ => rfl) (by simp only [ov1_eq, h3, co0, co1, co2, add_zero]; /-> ⊢ √(π / (a + b)) ^ 3 * (D t (a * b / (a + b)) (A 0 - x.ofLp 0) * D u (a * b / (a + b)) (A 1 - x.ofLp 1) * D v (a * b / (a + b)) (A 2 - x.ofLp 2)) = (-1) ^ 0 * (√(π / (a + b)) * D t (a * b / (a + b)) (A 0 - x.ofLp 0)) * ((-1) ^ 0 * (√(π / (a + b)) * D u (a * b / (a + b)) (A 1 - x.ofLp 1))) * ((-1) ^ 0 * (√(π / (a + b)) * D v (a * b / (a + b)) (A 2 - x.ofLp 2))) -/ ring)

theorem gs_co (a x y) : gs a (co x) y = exp (-a * ‖x - y‖ ^ 2) := by rw [gs, pt_co, norm_sub_rev]

theorem HI.gsum {X ι : Type*} [MeasureSpace X] (s : Finset ι) (k : ι → ℕ) (c : ι → ℝ) {f : ι → X → ℝ} {R : X → ℝ} {v : ι → ℝ}
    (h : ∀ i ∈ s, k i ≠ 0 → HI (fun x => f i x * R x) (v i)) :
    HI (fun x => (∑ i ∈ s, if k i = 0 then 0 else c i * f i x) * R x) (∑ i ∈ s, if k i = 0 then 0 else c i * v i) := by
  simp only [sum_mul]; refine HI.sum s fun i hi => ?_
  --> i : ι;  hi : i ∈ s
  --> ⊢ HI (fun x => (if k i = 0 then 0 else c i * f i x) * R x) (if k i = 0 then 0 else c i * v i)
  split_ifs with e
  --> e : k i = 0  ⊢ HI (fun x => 0 * R x) 0
  · simp [HI]
  --> e : ¬k i = 0  ⊢ HI (fun x => c i * f i x * R x) (c i * v i)
  · simpa only [mul_assoc] using (h i hi e).mul (c i)

theorem scale {N n : ℕ} {τ c : ℝ} (hτ : 0 < τ) (hc : 0 < c) {θ ω sH : Space → ℝ} {σ l : ℕ → Space → ℝ} {lH self : Space → ℝ} {E : ℝ} {K : ℕ → ℝ} {Z : ℕ → ℕ → ℝ}
    (h1 : ∀ z, 1 ≤ ω z) (h2 : ∀ z, 1 ≤ θ z * ω z) (hs : ∀ x, HI (fun z => θ z * gs (4 * τ) (co x) z) (self x))
    (bH : ∀ x, HI (fun z => sH z * gs (2 * τ) (co x) z) (lH x)) (bl : ∀ a x, HI (fun z => σ a z * gs (2 * τ) (co x) z) (l a x))
    (gH : HI (fun z => sH z * (sH z * ω z)) E) (gK : ∀ a, HI (fun z => σ a z * (sH z * ω z)) (K a)) (gZ : ∀ a b, HI (fun z => σ a z * (σ b z * ω z)) (Z a b))
    (x : Config N) (s : ℝ) (y : ℕ → ℝ) :
    ∑ a ∈ range n, (∑ i, l a (x i) - K a / c) * s * y a ≤
      (∑ i, ∑ j ∈ Iio i, c * (√(π / (4 * τ)) ^ 3 * exp (-τ * ‖x i - x j‖ ^ 2)) + ∑ i, (c / 2 * self (x i) - lH (x i)) + E / (2 * c)) * s ^ 2 +
      ∑ a ∈ range n, ∑ b ∈ range n, Z a b / c / 2 * (y a * y b) := by
  have pr (i j) : HI (fun z => gs (2 * τ) (co (x i)) z * gs (2 * τ) (co (x j)) z) (√(π / (4 * τ)) ^ 3 * exp (-τ * ‖x i - x j‖ ^ 2)) := by
    have := blur (a := 2 * τ) (b := 2 * τ) (by positivity) (co (x i)) 0 0 0 (x j)
    --> this : HI (fun z => h3 (2 * τ) (co (x i)) 0 0 0 z * gs (2 * τ) (co (x j)) z) (√(π / (2 * τ + 2 * τ)) ^ 3 * h3 (2 * τ * (2 * τ) / (2 * τ + 2 * τ)) (co (x i)) 0 0 0 (x j))
    simp only [← gs_eq] at this
    --> this : HI (fun z => gs (2 * τ) (co (x i)) z * gs (2 * τ) (co (x j)) z) (√(π / (2 * τ + 2 * τ)) ^ 3 * gs (2 * τ * (2 * τ) / (2 * τ + 2 * τ)) (co (x i)) (x j))
    rwa [show 2 * τ * (2 * τ) / (2 * τ + 2 * τ) = τ by field_simp; ring, show 2 * τ + 2 * τ = 4 * τ by ring, gs_co] at this
  have := (HI.sum (range n) fun a _ => ((HI.sum univ fun i _ => bl a (x i)).sub ((gK a).mul (1 / c))).mul (s * y a)).le
    (((((HI.sum univ fun i _ => HI.sum (Iio i) fun j _ => (pr i j).mul c).add (HI.sum univ fun i _ => ((hs (x i)).mul (c / 2)).sub (bH (x i)))).add (gH.mul (1 / (2 * c)))).mul (s ^ 2)).add
      (HI.sum (range n) fun a _ => HI.sum (range n) fun b _ => (gZ a b).mul (y a * y b / c / 2))) fun z => by
    --> z : Space
    --> ⊢ ∑ i ∈ range n, s * y i * (∑ i_1, σ i z * gs (2 * τ) (co (x i_1)) z - 1 / c * (σ i z * (sH z * ω z))) ≤ s ^ 2 * (∑ i, ∑ i_1 < i, c * (gs (2 * τ) (co (x i)) z * gs (2 * τ) (co (x i_1)) z) + ∑ i, (c / 2 * (θ z * gs (4 * τ) (co (x i)) z) - sH z * gs (2 * τ) (co (x i)) z) + 1 / (2 * c) * (sH z * (sH z * ω z))) + ∑ i ∈ range n, ∑ i_1 ∈ range n, y i * y i_1 / c / 2 * (σ i z * (σ i_1 z * ω z))
    obtain ⟨g, hg⟩ : ∃ g : Fin N → ℝ, ∀ i, gs (2 * τ) (co (x i)) z = g i := ⟨_, fun _ => rfl⟩
    have g0 (i) : 0 ≤ g i := hg i ▸ (gs_pos ..).le
    have g2 (i) : gs (4 * τ) (co (x i)) z = g i * g i := by rw [← hg, gs, gs, ← exp_add]; congr 1; /-> ⊢ -(4 * τ) * ‖z - pt (co (x i))‖ ^ 2 = -(2 * τ) * ‖z - pt (co (x i))‖ ^ 2 + -(2 * τ) * ‖z - pt (co (x i))‖ ^ 2 -/ ring
    have sq := Kernel.sum_pairs (fun i j => g i * g j) fun _ _ => mul_comm _ _
    --> sq : ∑ i, ∑ j, g i * g j = 2 * ∑ i, ∑ j < i, g i * g j + ∑ i, g i * g i
    rw [← sum_mul_sum] at sq
    --> sq : (∑ i, g i) * ∑ j, g j = 2 * ∑ i, ∑ j < i, g i * g j + ∑ i, g i * g i
    have p0 : 0 ≤ ∑ i, ∑ j ∈ Iio i, g i * g j := sum_nonneg fun i _ => sum_nonneg fun j _ => mul_nonneg (g0 i) (g0 j)
    have d0 : 0 ≤ ∑ i, g i * g i := sum_nonneg fun i _ => mul_self_nonneg _
    simp only [hg, g2]
    --> ⊢ ∑ x ∈ range n, s * y x * (∑ x_1, σ x z * g x_1 - 1 / c * (σ x z * (sH z * ω z))) ≤ s ^ 2 * (∑ x, ∑ x_1 < x, c * (g x * g x_1) + ∑ x, (c / 2 * (θ z * (g x * g x)) - sH z * g x) + 1 / (2 * c) * (sH z * (sH z * ω z))) + …
    have e1 : ∑ a ∈ range n, s * y a * (∑ i, σ a z * g i - 1 / c * (σ a z * (sH z * ω z))) = (∑ a ∈ range n, y a * σ a z) * (s * (∑ i, g i - sH z * ω z / c)) := by
      rw [sum_mul]; sc a ha; rw [← mul_sum]; /-> a : ℕ;  ha : a < n  ⊢ s * y a * (σ a z * ∑ i, g i - 1 / c * (σ a z * (sH z * ω z))) = y a * σ a z * (s * (∑ i, g i - sH z * ω z / c)) -/ ring
    have e2 : ∑ a ∈ range n, ∑ b ∈ range n, y a * y b / c / 2 * (σ a z * (σ b z * ω z)) = ω z / c / 2 * ((∑ a ∈ range n, y a * σ a z) * ∑ a ∈ range n, y a * σ a z) := by
      rw [sum_mul_sum]; simp only [mul_sum]; /-> ⊢ … = ∑ x ∈ range n, ∑ i ∈ range n, ω z / c / 2 * (y x * σ x z * (y i * σ i z)) -/ scr
    have e3 : ∑ i, ∑ j ∈ Iio i, c * (g i * g j) = c * ∑ i, ∑ j ∈ Iio i, g i * g j := by simp only [mul_sum]
    rw [e1, e2, e3, sum_sub_distrib, ← mul_sum, ← mul_sum, ← mul_sum]
    --> ⊢ (∑ a ∈ range n, y a * σ a z) * (s * (∑ i, g i - sH z * ω z / c)) ≤ s ^ 2 * (c * ∑ i, ∑ j < i, g i * g j + (c / 2 * (θ z * ∑ i, g i * g i) - sH z * ∑ i, g i) + 1 / (2 * c) * (sH z * (sH z * ω z))) + ω z / c / 2 * ((∑ a ∈ range n, y a * σ a z) * ∑ a ∈ range n, y a * σ a z)
    generalize ∑ a ∈ range n, y a * σ a z = Y
    --> Y : ℝ  ⊢ Y * (s * (∑ i, g i - sH z * ω z / c)) ≤ … + ω z / c / 2 * (Y * Y)
    generalize ∑ i, ∑ j ∈ Iio i, g i * g j = P at *
    --> P : ℝ;  sq : (∑ i, g i) * ∑ j, g j = 2 * P + ∑ i, g i * g i;  p0 : 0 ≤ P
    --> e3 : ∑ i, ∑ j < i, c * (g i * g j) = c * P
    --> ⊢ … ≤ s ^ 2 * (c * P + … + 1 / (2 * c) * (sH z * (sH z * ω z))) + ω z / c / 2 * (Y * Y)
    generalize ∑ i, g i * g i = Q at *
    --> Q : ℝ;  d0 : 0 ≤ Q;  sq : (∑ i, g i) * ∑ j, g j = 2 * P + Q
    --> ⊢ … ≤ s ^ 2 * (c * P + (c / 2 * (θ z * Q) - sH z * ∑ i, g i) + 1 / (2 * c) * (sH z * (sH z * ω z))) + ω z / c / 2 * (Y * Y)
    generalize ∑ i, g i = G at *
    --> G : ℝ;  e1 : … = (∑ a ∈ range n, y a * σ a z) * (s * (G - sH z * ω z / c));  sq : G * G = 2 * P + Q
    --> ⊢ Y * (s * (G - sH z * ω z / c)) ≤ s ^ 2 * (c * P + (c / 2 * (θ z * Q) - sH z * G) + 1 / (2 * c) * (sH z * (sH z * ω z))) + ω z / c / 2 * (Y * Y)
    have w0 : 0 < ω z := one_pos.trans_le (h1 z)
    have k : 0 ≤ ((c * G - ω z * (s * sH z + Y)) ^ 2 * 0 + (c * s * G - ω z * (s * sH z + Y)) ^ 2 + (c * s) ^ 2 * (2 * P * ω z + θ z * ω z * Q - G * G)) / (2 * c * ω z) := by
      have : 0 ≤ 2 * P * ω z + θ z * ω z * Q - G * G := by nlinarith [h1 z, h2 z]
      positivity
    rw [← sub_nonneg]; refine k.trans_eq ?_; field_simp; /-> ⊢ (c * G - ω z * (s * sH z + Y)) ^ 2 * 0 + (c * G * s - ω z * (s * sH z + Y)) ^ 2 + c ^ 2 * s ^ 2 * (ω z * (2 * P + θ z * Q) - G ^ 2) = ω z * (s ^ 2 * (c * (c * 2 * P + (c * θ z * Q - G * sH z * 2)) + ω z * sH z ^ 2) + ω z * Y ^ 2 - s * Y * 2 * (c * G - ω z * sH z)) -/ ring
  --> this : ∑ i ∈ range n, s * y i * (∑ i_1, l i (x i_1) - 1 / c * K i) ≤ s ^ 2 * (∑ i, ∑ i_1 < i, c * (√(π / (4 * τ)) ^ 3 * rexp (-τ * ‖x i - x i_1‖ ^ 2)) + ∑ i, (c / 2 * self (x i) - lH (x i)) + 1 / (2 * c) * E) + ∑ i ∈ range n, ∑ i_1 ∈ range n, y i * y i_1 / c / 2 * Z i i_1
  refine le_of_eq_of_le (by sc a ha; ring) (this.trans_eq (congrArg₂ _ (by ring) (by scr)))

theorem eea_pos (t) : 0 < eea t := posv_pos _
theorem lb_pos (t) : 0 < lb t := posv_pos _
theorem lL_lt (s) : lL s < 6 := by unfold lL; /-> ⊢ min (lL0 s) 4 < 6 -/ omega
theorem sharp_pos {t b} (h : 0 < b) (k : b < 2 * eea t) : 0 < sharp t b := by have := eea_pos t; /-> this : 0 < eea t -/ exact div_pos (by positivity) (sub_pos.2 k)
theorem blur_sharp {t b} (h : 0 < b) (k : b < 2 * eea t) (A i j l) (x : Space) :
    HI (fun z => H (sharp t b) A i j l z * gs (2 * eea t) (co x) z) (blurc t b * H b A i j l x) := by
  have p := eea_pos t
  --> p : 0 < eea t
  have := blur (add_pos (sharp_pos h k) (show 0 < 2 * eea t by positivity)) A i j l x
  --> this : HI (fun z => h3 (sharp t b) A i j l z * gs (2 * eea t) (co x) z) (√(π / (sharp t b + 2 * eea t)) ^ 3 * h3 (sharp t b * (2 * eea t) / (sharp t b + 2 * eea t)) A i j l x)
  rw [H_f (sharp_pos h k), H_f h]
  --> ⊢ HI (fun z => h3 (sharp t b) A i j l z * gs (2 * eea t) (co x) z) (blurc t b * h3 b A i j l x)
  rwa [show sharp t b * (2 * eea t) / (sharp t b + 2 * eea t) = b by
    have := sharp_pos h k; rw [div_eq_iff (by positivity), sharp]; have := (sub_pos.2 k).ne'; field_simp; ring] at this

def lpr (h e i : ℕ) : Fn := Hm (lb (4 * hsite h + e)) (lC (4 * hsite h + e)) i
def ell (a : ℕ) : Fn := ds 4 (fun e => lL (4 * hsite (hole a) + e)) fun e i => lco a e i • lpr (hole a) e i
def Phi {N : ℕ} (x : Config N) : ℝ := ∑ i, ∑ j ∈ Iio i, ∑ t ∈ range 6, eec t * exp (-eea t * ‖x i - x j‖ ^ 2) +
  ∑ i, (selfe + US (x i) - ∑ a ∈ range 10, nucZ a * ∑ j ∈ range nsf, nec j * exp (-nea j * ‖x i - pt (nucX a)‖ ^ 2)) + hartree

theorem tha_pos (t j) : 0 < tha t j := posv_pos _
theorem hta_pos (j) : 0 < hta j := by
  unfold hta; split_ifs
  --> h✝ : j < hn1  ⊢ 0 < nea (j % nsf)
  · exact posv_pos _
  --> h✝¹ : ¬j < hn1;  h✝ : j < hn2  ⊢ 0 < selfa ((j - hn1) / nth) ((j - hn1) % nth)
  · have := tha_pos ((j - hn1) / nth) ((j - hn1) % nth); have := eea_pos ((j - hn1) / nth); unfold selfa; /-> this✝ : 0 < tha ((j - hn1) / nth) ((j - hn1) % nth);  this : 0 < eea ((j - hn1) / nth)  ⊢ 0 < tha ((j - hn1) / nth) ((j - hn1) % nth) * (4 * eea ((j - hn1) / nth)) / (tha ((j - hn1) / nth) ((j - hn1) % nth) + 4 * eea ((j - hn1) / nth)) -/ positivity
  --> h✝¹ : ¬j < hn1;  h✝ : ¬j < hn2  ⊢ 0 < sa (j - hn2)
  · exact posv_pos _
def hpr (t j : ℕ) : Fn := H (sharp t (hta j)) (htA j) 0 0 0
def sH (t : ℕ) (z : Space) : ℝ := ∑ j ∈ range hn, if hok t j = 0 then 0 else hts t j * hpr t j z
def spr (t g m : ℕ) : Fn := Hm (lsa t g) (lC g) m
def lsum (t a : ℕ) (F : ℕ → ℕ → ℝ) : ℝ := ∑ e ∈ range 4, ∑ m ∈ range (nlf (lL (4 * hsite (hole a) + e))),
  if lok t (4 * hsite (hole a) + e) = 0 then 0 else lx t a e m * F (4 * hsite (hole a) + e) m

theorem hi_lsum (t a : ℕ) (f : ℕ → ℕ → Space → ℝ) (R : Space → ℝ) (v : ℕ → ℕ → ℝ) (h : ∀ g < 92, ∀ m < nlf (lL g), lok t g ≠ 0 → HI (fun x => f g m x * R x) (v g m)) :
    HI (fun x => lsum t a (fun g m => f g m x) * R x) (lsum t a v) :=
  (HI.sum (range 4) fun e he => HI.gsum (range (nlf (lL (4 * hsite (hole a) + e)))) (fun _ => lok t (4 * hsite (hole a) + e)) (lx t a e)
    (f := f (4 * hsite (hole a) + e)) (R := R) (v := v (4 * hsite (hole a) + e))
    fun m hm => h _ (by have := mem_range.1 he; unfold hsite; omega) m (mem_range.1 hm)).congr (fun x => by rw [lsum, sum_mul]) rfl

section
variable (h : Fld.Facts) {t : ℕ} (ht : t < 6)
include h ht
theorem okh {j} (m : j ∈ range hn) (e : hok t j ≠ 0) : hta j < 2 * eea t ∧ ∀ e < omn t, 0 < 2 * sharp t (hta j) + oma t e := by
  have := h.2.2.1 t ht j (mem_range.1 m); /-> this : if hok t j = 0 then htx t j = 0 else hta j < 2 * eea t ∧ ∀ e < omn t, 0 < 2 * sharp t (hta j) + oma t e -/ rwa [if_neg e] at this
theorem okg {g} (m : g < 92) (e : lok t g ≠ 0) : lb g < 2 * eea t ∧ ∀ e < omn t, 0 < 2 * lsa t g + oma t e := (h.2.1 t ht g m).resolve_left e
theorem lsa_pos {g} (m : g < 92) (e : lok t g ≠ 0) : 0 < lsa t g := sharp_pos (lb_pos _) (okg h ht m e).1

theorem omg_ge (z) : 1 ≤ omg t z := by
  obtain ⟨a, b, c, d⟩ := h.1 t ht
  --> a : 0 < omn t;  b : oma t 0 = 0;  c : omc t 0 = 1;  d : ∀ e < omn t, 0 ≤ omc t e ∧ omt (omo t + e) = t
  exact le_of_eq_of_le (by simp [b, c, gs]) (single_le_sum (f := fun e => omc t e * gs (oma t e) (omA t e) z)
    (fun e he => mul_nonneg (d e (mem_range.1 he)).1 (gs_pos ..).le) (mem_range.2 a))

theorem blur_H (x) : HI (fun z => sH t z * gs (2 * eea t) (co x) z) (∑ j ∈ range hn, htx t j * gs (hta j) (htA j) x) := by
  refine (HI.gsum (range hn) (hok t) (hts t) (f := fun j => (hpr t j).f) (R := gs (2 * eea t) (co x)) (v := fun j => blurc t (hta j) * H (hta j) (htA j) 0 0 0 x)
    fun j m e => blur_sharp (hta_pos j) (okh h ht m e).1 (htA j) 0 0 0 x).congr (fun _ => rfl) (sum_congr rfl fun j m => ?_)
  --> j : ℕ;  m : j ∈ range hn
  --> ⊢ htx t j * gs (hta j) (htA j) x = if hok t j = 0 then 0 else hts t j * (blurc t (hta j) * ↑(H (hta j) (htA j) 0 0 0) x)
  split_ifs with e
  --> e : hok t j = 0  ⊢ htx t j * gs (hta j) (htA j) x = 0
  · have := h.2.2.1 t ht j (mem_range.1 m); rw [if_pos e] at this; /-> this : htx t j = 0 -/ rw [this, zero_mul]
  --> e : ¬hok t j = 0
  --> ⊢ htx t j * gs (hta j) (htA j) x = hts t j * (blurc t (hta j) * ↑(H (hta j) (htA j) 0 0 0) x)
  · have := sharp_pos (hta_pos j) (okh h ht m e).1
    --> this : 0 < sharp t (hta j)
    have := eea_pos t
    --> this : 0 < eea t
    have : 0 < blurc t (hta j) := by unfold blurc; /-> ⊢ 0 < √(π / (sharp t (hta j) + 2 * eea t)) ^ 3 -/ positivity
    rw [H_gs (hta_pos j), hts]; /-> ⊢ htx t j * gs (hta j) (htA j) x = htx t j / blurc t (hta j) * (blurc t (hta j) * gs (hta j) (htA j) x) -/ field_simp

theorem gram_H : HI (fun z => sH t z * (sH t z * omg t z)) (htE t) := by
  refine HI.gsum (range hn) (hok t) (hts t) (f := fun j => (hpr t j).f) (R := fun z => sH t z * omg t z)
    (v := fun i => ∑ j ∈ range hn, if hok t j = 0 then 0 else hts t j * htG t i j) fun i m e => ?_
  --> i : ℕ;  m : i ∈ range hn;  e : hok t i ≠ 0
  --> ⊢ HI (fun x => ↑(hpr t i) x * (sH t x * omg t x)) (∑ j ∈ range hn, if hok t j = 0 then 0 else hts t j * htG t i j)
  refine (HI.gsum (range hn) (hok t) (hts t) (v := htG t i) (f := fun j => (hpr t j).f) (R := fun z => hpr t i z * omg t z) fun j m' e' => ?_).congr (fun z => by rw [sH]; ring) rfl
  --> j : ℕ;  m' : j ∈ range hn;  e' : hok t j ≠ 0
  --> ⊢ HI (fun x => ↑(hpr t j) x * (↑(hpr t i) x * omg t x)) (htG t i j)
  have a := sharp_pos (hta_pos i) (okh h ht m e).1
  --> a : 0 < sharp t (hta i)
  have b := sharp_pos (hta_pos j) (okh h ht m' e').1
  --> b : 0 < sharp t (hta j)
  have k := hi_hsum (a := sharp t (hta i) + sharp t (hta j)) (c := omc t) (b := oma t) (n := omn t) (fun k hk => by linarith [(okh h ht m e).2 k hk, (okh h ht m' e').2 k hk])
    (ctr (sharp t (hta i)) (htA i) (sharp t (hta j)) (htA j)) (omA t) 0 0 0
  unfold htG hpr; simp only
  generalize sharp t (hta i) = p at *; generalize sharp t (hta j) = q at *
  --> p : ℝ;  a : 0 < p;  q : ℝ;  b : 0 < q
  --> k : HI (fun x => h3 (p + q) (ctr p (htA i) q (htA j)) 0 0 0 x * ∑ e ∈ range (omn t), omc t e * gs (oma t e) (omA t e) x) (∑ e ∈ range (omn t), omc t e * (ov1 0 (p + q) (ctr p (htA i) q (htA j) 0) 0 (oma t e) (omA t e 0) * ov1 0 (p + q) (ctr p (htA i) q (htA j) 1) 0 (oma t e) (omA t e 1) * ov1 0 (p + q) (ctr p (htA i) q (htA j) 2) 0 (oma t e) (omA t e 2)))
  --> ⊢ HI (fun x => ↑(H q (htA j) 0 0 0) x * (↑(H p (htA i) 0 0 0) x * omg t x)) (pex 0 p (htA i 0) 0 q (htA j 0) 0 * (pex 0 p (htA i 1) 0 q (htA j 1) 0 * (pex 0 p (htA i 2) 0 q (htA j 2) 0 * ∑ x ∈ range (omn t), gfac (omc t x) (p + q) (oma t x) (mid p (htA i 0) q (htA j 0) - omA t x 0) (mid p (htA i 1) q (htA j 1) - omA t x 1) (mid p (htA i 2) q (htA j 2) - omA t x 2))))
  refine (((k.mul (pex 0 p (htA i 2) 0 q (htA j 2) 0)).mul (pex 0 p (htA i 1) 0 q (htA j 1) 0)).mul (pex 0 p (htA i 0) 0 q (htA j 0) 0)).congr (fun z => ?_) ?_
  --> z : Space
  --> ⊢ ↑(H q (htA j) 0 0 0) z * (↑(H p (htA i) 0 0 0) z * omg t z) = pex 0 p (htA i 0) 0 q (htA j 0) 0 * (pex 0 p (htA i 1) 0 q (htA j 1) 0 * (pex 0 p (htA i 2) 0 q (htA j 2) 0 * (h3 (p + q) (ctr p (htA i) q (htA j)) 0 0 0 z * ∑ e ∈ range (omn t), omc t e * gs (oma t e) (omA t e) z)))
  · rw [mul_left_comm, ← mul_assoc, ← mu_f, mu_H a b]
    --> ⊢ ↑(∑ t ∈ range (0 + 0 + 1), pex 0 p (htA i 0) 0 q (htA j 0) t • ∑ u ∈ range (0 + 0 + 1), pex 0 p (htA i 1) 0 q (htA j 1) u • ∑ v ∈ range (0 + 0 + 1), pex 0 p (htA i 2) 0 q (htA j 2) v • H (p + q) (ctr p (htA i) q (htA j)) t u v) z * omg t z = …
    simp only [add_zero, zero_add, sum_range_one, Fn.smul_f, H_f (add_pos a b), omg, mul_assoc]
  --> ⊢ pex 0 p (htA i 0) 0 q (htA j 0) 0 * … = pex 0 p (htA i 0) 0 q (htA j 0) 0 * (pex 0 p (htA i 1) 0 q (htA j 1) 0 * (pex 0 p (htA i 2) 0 q (htA j 2) 0 * ∑ e ∈ range (omn t), omc t e * (ov1 0 (p + q) (ctr p (htA i) q (htA j) 0) 0 (oma t e) (omA t e 0) * ov1 0 (p + q) (ctr p (htA i) q (htA j) 1) 0 (oma t e) (omA t e 1) * ov1 0 (p + q) (ctr p (htA i) q (htA j) 2) 0 (oma t e) (omA t e 2))))
  · refine congrArg _ (congrArg _ (congrArg _ ?_)); sc k hk; simp only [gfac, ov1_eq, ctr, add_zero, D_zero, mul_add, exp_add]; /-> k : ℕ;  hk : k < omn t  ⊢ (long) -/ ring

theorem gram_K (a) : Integrable fun z => lsum t a (fun g m => spr t g m z) * (sH t z * omg t z) := by
  refine (hi_lsum t a (fun g m => (spr t g m).f) (fun z => sH t z * omg t z) (fun g m => ∫ z, spr t g m z * (sH t z * omg t z)) fun g hg m _ e => ⟨?_, rfl⟩).1
  --> g : ℕ;  hg : g < 92;  m : ℕ;  x✝ : m < nlf (lL g);  e : lok t g ≠ 0
  --> ⊢ Integrable (fun x => ↑(spr t g m) x * (sH t x * omg t x)) volume
  refine ((HI.gsum (range hn) (hok t) (hts t) (f := fun j => (hpr t j).f) (R := fun z => spr t g m z * omg t z) (v := fun j => ∫ z, hpr t j z * (spr t g m z * omg t z))
    fun j m' e' => ⟨?_, rfl⟩).congr (fun z => by rw [sH]; ring) rfl).1
  --> j : ℕ;  m' : j ∈ range hn;  e' : hok t j ≠ 0
  --> ⊢ Integrable (fun x => ↑(hpr t j) x * (↑(spr t g m) x * omg t x)) volume
  have a' := lsa_pos h ht hg e
  --> a' : 0 < lsa t g
  have b := sharp_pos (hta_pos j) (okh h ht m' e').1
  --> b : 0 < sharp t (hta j)
  refine ((HI.sum (range (omn t)) fun k hk => (hi_hhh (add_pos a' b).ne' (c := oma t k) (by
    --> k : ℕ;  hk : k ∈ range (omn t)  ⊢ 0 < lsa t g + sharp t (hta j) + oma t k
    linarith [(okg h ht hg e).2 k (mem_range.1 hk), (okh h ht m' e').2 k (mem_range.1 hk)])
    (lC g) (htA j) (omA t k) (mon m 0) (mon m 1) (mon m 2) 0 0 0 0 0 0).mul (omc t k)).congr (fun z => ?_) rfl).1
  --> z : Space
  --> ⊢ ↑(hpr t j) z * (↑(spr t g m) z * omg t z) = ∑ i ∈ range (omn t), omc t i * (h3 (lsa t g) (lC g) (mon m 0) (mon m 1) (mon m 2) z * h3 (sharp t (hta j)) (htA j) 0 0 0 z * h3 (oma t i) (omA t i) 0 0 0 z)
  simp only [spr, hpr, Hm, H_f a', H_f b, omg, mul_sum, gs_eq]; /-> ⊢ ∑ i ∈ range (omn t), … * (h3 (lsa t g) (lC g) (mon m 0) (mon m 1) (mon m 2) z * (omc t i * h3 (oma t i) (omA t i) 0 0 0 z)) = ∑ i ∈ range (omn t), omc t i * (h3 (lsa t g) (lC g) (mon m 0) (mon m 1) (mon m 2) z * h3 (sharp t (hta j)) (htA j) 0 0 0 z * h3 (oma t i) (omA t i) 0 0 0 z) -/ scr

theorem gram_Z (hB : Base.Facts) (a b) : HI (fun z => lsum t a (fun g m => spr t g m z) * (lsum t b (fun g m => spr t g m z) * omg t z)) (lZt t a b) := by
  refine hi_lsum t a (fun g m => (spr t g m).f) (fun z => lsum t b (fun g m => spr t g m z) * omg t z) (lHZ t b) fun g hg m d e => ?_
  --> g : ℕ;  hg : g < 92;  m : ℕ;  d : m < nlf (lL g);  e : lok t g ≠ 0
  --> ⊢ HI (fun x => ↑(spr t g m) x * ((lsum t b fun g m => ↑(spr t g m) x) * omg t x)) (lHZ t b g m)
  refine (hi_lsum t b (fun g m => (spr t g m).f) (fun z => spr t g m z * omg t z) (lGM t g m) fun f hf n d' e' => ?_).congr (fun z => by ring) (if_pos ⟨e, d⟩)
  --> f : ℕ;  hf : f < 92;  n : ℕ;  d' : n < nlf (lL f);  e' : lok t f ≠ 0
  --> ⊢ HI (fun x => ↑(spr t f n) x * (↑(spr t g m) x * omg t x)) (lGM t g m f n)
  refine (pair_hi (U := omg t) (A := lC g) (B := lC f) (lsa_pos h ht hg e) (lsa_pos h ht hf e') (hB.1 _ (lL_lt _) _ d) (hB.1 _ (lL_lt _) _ d')
    (lPE t g f) (lMO t g f) (fun _ _ _ _ => if_neg (by omega)) fun i j k le => ?_).congr (fun z => by unfold spr; ring) (if_pos ⟨e, e', d, d'⟩)
  --> i j k : ℕ;  le : i + j + k ≤ lL g + lL f
  --> ⊢ HI (fun x => h3 (lsa t g + lsa t f) (ctr (lsa t g) (lC g) (lsa t f) (lC f)) i j k x * omg t x) (lMO t g f i j k)
  refine (hi_hsum (a := lsa t g + lsa t f) (c := omc t) (b := oma t) (n := omn t) (fun k hk => by linarith [(okg h ht hg e).2 k hk, (okg h ht hf e').2 k hk])
    (ctr (lsa t g) (lC g) (lsa t f) (lC f)) (omA t) i j k).congr (fun _ => rfl) ?_
  --> ⊢ lMO t g f i j k = ∑ e ∈ range (omn t), omc t e * (ov1 i (lsa t g + lsa t f) (ctr (lsa t g) (lC g) (lsa t f) (lC f) 0) 0 (oma t e) (omA t e 0) * ov1 j (lsa t g + lsa t f) (ctr (lsa t g) (lC g) (lsa t f) (lC f) 1) 0 (oma t e) (omA t e 1) * ov1 k (lsa t g + lsa t f) (ctr (lsa t g) (lC g) (lsa t f) (lC f) 2) 0 (oma t e) (omA t e 2))
  rw [lMO, if_neg (by omega)]; sc w hw
  --> w : ℕ;  hw : w < omn t
  --> ⊢ omc t w * (lOV g f 0 i (omo t + w) * lOV g f 1 j (omo t + w) * lOV g f 2 k (omo t + w)) = omc t w * (ov1 i (lsa t g + lsa t f) … 0 (oma t w) (omA t w 0) * ov1 j (lsa t g + lsa t f) … 0 (oma t w) (omA t w 1) * ov1 k (lsa t g + lsa t f) … 0 (oma t w) (omA t w 2))
  simp only [lOV, ((h.1 t ht).2.2.2 w hw).2]
  rw [if_neg (by omega), if_neg (by omega), if_neg (by omega)]; /-> ⊢ omc t w * (ov1 i (lsa t g + lsa t f) (mid (lsa t g) (lC g 0) (lsa t f) (lC f 0)) 0 (oma0 (omo t + w)) (omA0 (omo t + w) 0) * ov1 j (lsa t g + lsa t f) (mid (lsa t g) (lC g 1) (lsa t f) (lC f 1)) 0 (oma0 (omo t + w)) (omA0 (omo t + w) 1) * ov1 k (lsa t g + lsa t f) (mid (lsa t g) (lC g 2) (lsa t f) (lC f 2)) 0 (oma0 (omo t + w)) (omA0 (omo t + w) 2)) = … -/ rfl
end

theorem blur_theta (t x) : HI (fun z => theta t z * gs (4 * eea t) (co x) z)
    (thf t * √(π / (4 * eea t)) ^ 3 + ∑ j ∈ range nth, thc t j * (√(π / (tha t j + 4 * eea t)) ^ 3 * gs (selfa t j) (thA t j) x)) := by
  have := eea_pos t
  --> this : 0 < eea t
  exact (((hi_gs (a := 4 * eea t) (by positivity) (co x)).mul (thf t)).add (HI.sum (range nth) fun j _ =>
    (blur (add_pos (tha_pos t j) (show 0 < 4 * eea t by positivity)) (thA t j) 0 0 0 x).mul (thc t j))).congr
    (fun z => by simp only [theta, add_mul, sum_mul, mul_assoc, gs_eq]) (by simp only [gs_eq, selfa])

theorem field_ineq (hB : Base.Facts) (hR : Rad.Facts) (h : Fld.Facts) : ∃ K : ℕ → ℝ, ∀ (x : Config 46) (s : ℝ) (y : ℕ → ℝ),
    ∑ a ∈ range gN, (∑ i, ell a (x i) - K a) * s * y a ≤ Phi x * s ^ 2 + ∑ a ∈ range gN, ∑ b ∈ range gN, lZ a b / 2 * (y a * y b) := by
  refine ⟨fun a => ∑ t ∈ range 6, (∫ z, lsum t a (fun g m => spr t g m z) * (sH t z * omg t z)) / fnn t, fun x s y => ?_⟩
  --> x : Config 46;  s : ℝ;  y : ℕ → ℝ
  --> ⊢ ∑ a ∈ range gN, (∑ i, ↑(ell a) (x i) - (fun a => ∑ t ∈ range 6, (∫ (z : Space), (lsum t a fun g m => ↑(spr t g m) z) * (sH t z * omg t z)) / fnn t) a) * s * y a ≤ …
  have each (t) (ht : t ∈ range 6) := scale (N := 46) (n := gN) (c := fnn t) (eea_pos t)
    (div_pos (hR.2.1.2.2 t (by have := mem_range.1 ht; omega)) (by have := eea_pos t; /-> t : ℕ;  ht : t ∈ range 6;  this : 0 < eea t  ⊢ 0 < √(π / (4 * eea t)) ^ 3 -/ positivity))
    (omg_ge h (mem_range.1 ht)) (chk_mask hR (mem_range.1 ht)) (blur_theta t) (blur_H h (mem_range.1 ht))
    (fun a x => hi_lsum t a (fun g m => (spr t g m).f) (gs (2 * eea t) (co x)) (fun g m => blurc t (lb g) * Hm (lb g) (lC g) m x)
      fun g hg m _ e => blur_sharp (lb_pos g) (okg h (mem_range.1 ht) hg e).1 (lC g) (mon m 0) (mon m 1) (mon m 2) x)
    (gram_H h (mem_range.1 ht)) (fun a => HI.of _ (gram_K h (mem_range.1 ht) a)) (gram_Z h (mem_range.1 ht) hB) x s y
  refine le_of_eq_of_le ?_ ((sum_le_sum each).trans_eq ?_)
  --> ⊢ … = ∑ i ∈ range 6, ∑ a ∈ range gN, ((∑ i_1, lsum i a fun g m => blurc i (lb g) * ↑(Hm (lb g) (lC g) m) (x i_1)) - (∫ (x : Space), (lsum i a fun g m => ↑(spr i g m) x) * (sH i x * omg i x)) / fnn i) * s * y a
  · rw [sum_comm]; sc a ha; rw [← sum_mul, ← sum_mul, sum_sub_distrib, sum_comm]
    --> a : ℕ;  ha : a < gN
    --> ⊢ … = ((∑ y, ∑ x_1 ∈ range 6, lsum x_1 a fun g m => blurc x_1 (lb g) * ↑(Hm (lb g) (lC g) m) (x y)) - ∑ x ∈ range 6, (∫ (x_1 : Space), (lsum x a fun g m => ↑(spr x g m) x_1) * (sH x x_1 * omg x x_1)) / fnn x) * s * y a
    refine congrArg (fun u => (u - _) * s * y a) ?_; sc i hi
    --> i : Fin 46;  hi : i ∈ univ
    --> ⊢ ↑(ell a) (x i) = ∑ x_1 ∈ range 6, lsum x_1 a fun g m => blurc x_1 (lb g) * ↑(Hm (lb g) (lC g) m) (x i)
    simp only [lsum, ell, lpr, ds, Fn.sum_f, Fn.smul_f, lco, sum_mul, ite_mul, zero_mul, mul_assoc]; symm; rw [sum_comm]; sc e he; /-> e : ℕ;  he : e < 4  ⊢ (long) -/ exact sum_comm
  --> ⊢ ∑ i ∈ range 6, ((∑ i_1, ∑ j < i_1, fnn i * (√(π / (4 * eea i)) ^ 3 * rexp (-eea i * ‖x i_1 - x j‖ ^ 2)) + ∑ i_1, (fnn i / 2 * (thf i * √(π / (4 * eea i)) ^ 3 + ∑ j ∈ range nth, thc i j * (√(π / (tha i j + 4 * eea i)) ^ 3 * gs (selfa i j) (thA i j) (x i_1))) - ∑ j ∈ range hn, htx i j * gs (hta j) (htA j) (x i_1)) + htE i / (2 * fnn i)) * s ^ 2 + ∑ a ∈ range gN, ∑ b ∈ range gN, lZt i a b / fnn i / 2 * (y a * y b)) = …
  rw [sum_add_distrib, ← sum_mul, sum_add_distrib, sum_add_distrib, Phi]
  refine congrArg₂ _ (congrArg (· * s ^ 2) (congrArg₂ _ (congrArg₂ _ ?_ ?_) rfl)) ?_
  --> ⊢ ∑ x_1 ∈ range 6, ∑ i, ∑ j < i, fnn x_1 * (√(π / (4 * eea x_1)) ^ 3 * rexp (-eea x_1 * ‖x i - x j‖ ^ 2)) = ∑ i, ∑ j < i, ∑ t ∈ range 6, eec t * rexp (-eea t * ‖x i - x j‖ ^ 2)
  · rw [sum_comm]; sc i hi; rw [sum_comm]; sc j hj; sc t ht; have := eea_pos t; rw [fnn]; /-> i : Fin 46;  hi : i ∈ univ;  j : Fin 46;  hj : j ∈ Iio i;  t : ℕ;  ht : t < 6;  this : 0 < eea t  ⊢ eec t / √(π / (4 * eea t)) ^ 3 * (√(π / (4 * eea t)) ^ 3 * rexp (-eea t * ‖x i - x j‖ ^ 2)) = … -/ field_simp
  --> ⊢ ∑ x_1 ∈ range 6, ∑ i, (fnn x_1 / 2 * (thf x_1 * √(π / (4 * eea x_1)) ^ 3 + ∑ j ∈ range nth, thc x_1 j * (√(π / (tha x_1 j + 4 * eea x_1)) ^ 3 * gs (selfa x_1 j) (thA x_1 j) (x i))) - ∑ j ∈ range hn, htx x_1 j * gs (hta j) (htA j) (x i)) = ∑ i, (selfe + ↑US (x i) - ∑ a ∈ range 10, nucZ a * ∑ j ∈ range nsf, nec j * rexp (-nea j * ‖x i - pt (nucX a)‖ ^ 2))
  · rw [sum_comm]; sc i hi; generalize x i = r
    --> i : Fin 46;  hi : i ∈ univ;  r : Space
    --> ⊢ ∑ x ∈ range 6, (fnn x / 2 * (thf x * √(π / (4 * eea x)) ^ 3 + ∑ j ∈ range nth, thc x j * (√(π / (tha x j + 4 * eea x)) ^ 3 * gs (selfa x j) (thA x j) r)) - ∑ j ∈ range hn, htx x j * gs (hta j) (htA j) r) = selfe + ↑US r - ∑ a ∈ range 10, nucZ a * ∑ j ∈ range nsf, nec j * rexp (-nea j * ‖r - pt (nucX a)‖ ^ 2)
    have e1 : ∑ t ∈ range 6, ∑ j ∈ range hn, htx t j * gs (hta j) (htA j) r = ∑ j ∈ range hn, htc j * gs (hta j) (htA j) r := by
      rw [sum_comm]; sc j hj; rw [← sum_mul]; congr 1
      --> j : ℕ;  hj : j < hn  ⊢ ∑ i ∈ range 6, htx i j = htc j
      simp only [htx, kron, sum_add_distrib, sum_ite_eq, mem_range, show min (hrem j) 5 < 6 by omega, if_true]; /-> ⊢ ∑ w ∈ range 6, hx0 w j + (htc j - ∑ w ∈ range 6, hx0 w j) = htc j -/ ring
    have e2 : ∑ j ∈ range hn, htc j * gs (hta j) (htA j) r = ∑ a ∈ range 10, ∑ j ∈ range nsf, nucZ a * nec j * gs (nea j) (nucX a) r +
        ∑ t ∈ range 6, ∑ j ∈ range nth, selfc t j * gs (selfa t j) (thA t j) r + -US r := by
      rw [← sum_range_div_mod, ← sum_range_div_mod, US, gsum_f sa_pos, ← sum_neg_distrib, hn, sum_range_add, hn2, sum_range_add]
      refine congrArg₂ _ (congrArg₂ _ ?_ ?_) ?_ <;> sc j hj <;> unfold htA
      --> j : ℕ;  hj : j < 10 * nsf
      --> ⊢ htc j * gs (hta j) (fun k => if j < hn1 then nucX (j / nsf) k else if j < hn2 then thA ((j - hn1) / nth) ((j - hn1) % nth) k else sA (j - hn2) k) r = nucZ (j / nsf) * nec (j % nsf) * gs (nea (j % nsf)) (nucX (j / nsf)) r
      · simp [htc, hta, hn1, hj]
      --> j : ℕ;  hj : j < 6 * nth
      --> ⊢ htc (hn1 + j) * gs (hta (hn1 + j)) (fun k => if hn1 + j < hn1 then nucX ((hn1 + j) / nsf) k else if hn1 + j < hn2 then thA ((hn1 + j - hn1) / nth) ((hn1 + j - hn1) % nth) k else sA (hn1 + j - hn2) k) r = selfc (j / nth) (j % nth) * gs (selfa (j / nth) (j % nth)) (thA (j / nth) (j % nth)) r
      · simp [htc, hta, hn2, hj]
      --> j : ℕ;  hj : j < sn
      --> ⊢ htc (hn1 + 6 * nth + j) * gs (hta (hn1 + 6 * nth + j)) (fun k => if hn1 + 6 * nth + j < hn1 then nucX ((hn1 + 6 * nth + j) / nsf) k else if hn1 + 6 * nth + j < hn2 then thA ((hn1 + 6 * nth + j - hn1) / nth) ((hn1 + 6 * nth + j - hn1) % nth) k else sA (hn1 + 6 * nth + j - hn2) k) r = -(sC j * gs (sa j) (sA j) r)
      · simp [htc, hta, hn2, show ¬hn1 + 6 * nth + j < hn1 by omega]
    have e3 (t) : fnn t / 2 * (thf t * √(π / (4 * eea t)) ^ 3 + ∑ j ∈ range nth, thc t j * (√(π / (tha t j + 4 * eea t)) ^ 3 * gs (selfa t j) (thA t j) r)) =
        eec t / 2 * thf t + ∑ j ∈ range nth, selfc t j * gs (selfa t j) (thA t j) r := by
      have := eea_pos t
      --> this : 0 < eea t
      rw [mul_add, mul_sum]; congr 1
      --> ⊢ fnn t / 2 * (thf t * √(π / (4 * eea t)) ^ 3) = eec t / 2 * thf t
      · rw [fnn]; /-> ⊢ eec t / √(π / (4 * eea t)) ^ 3 / 2 * (thf t * √(π / (4 * eea t)) ^ 3) = eec t / 2 * thf t -/ field_simp
      --> ⊢ ∑ i ∈ range nth, fnn t / 2 * (thc t i * (√(π / (tha t i + 4 * eea t)) ^ 3 * gs (selfa t i) (thA t i) r)) = …
      · unfold selfc; /-> ⊢ … = ∑ j ∈ range nth, fnn t / 2 * (thc t j * √(π / (tha t j + 4 * eea t)) ^ 3) * gs (selfa t j) (thA t j) r -/ scr
    rw [sum_sub_distrib, e1, e2]; simp only [e3, sum_add_distrib]; simp only [selfe, mul_sum, gs, mul_assoc]; ring
  --> ⊢ ∑ x ∈ range 6, ∑ a ∈ range gN, ∑ b ∈ range gN, lZt x a b / fnn x / 2 * (y a * y b) = …
  · simp only [lZ, sum_div, sum_mul]; rw [sum_comm]; sc a ha; /-> a : ℕ;  ha : a < gN  ⊢ ∑ x ∈ range 6, … = ∑ x ∈ range gN, ∑ i ∈ range 6, lZt i a x / fnn i / 2 * (y a * y x) -/ rw [sum_comm]
end PA
end
end

-- Module Alg
section
noncomputable section
namespace PA
open QM Real Finset Numerics
open scoped RealInnerProductSpace
variable {V : Type} [SeminormedAddCommGroup V] [InnerProductSpace ℝ V]

structure St (V : Type) [SeminormedAddCommGroup V] [InnerProductSpace ℝ V] where
  Ψ : V
  (a c : Fin 2 → Fn →ₗ[ℝ] V →ₗ[ℝ] V)
  nrm : ⟪Ψ, Ψ⟫ = 1
  adj s f x y : ⟪c s f x, y⟫ = ⟪x, a s f y⟫
  aa s t f g x : a s f (a t g x) = -a t g (a s f x)
  cc s t f g x : c s f (c t g x) = -c t g (c s f x)
  ac s t f g x : a s f (c t g x) = (if s = t then ip f g else 0) • x - c t g (a s f x)

theorem two_inner (x y : V) : 2 * ⟪x, y⟫ ≤ ⟪x, x⟫ + ⟪y, y⟫ := by
  have := real_inner_self_nonneg (x := x - y)
  simp only [inner_sub_left, inner_sub_right, real_inner_comm x y] at this; linarith

theorem psd_vec {n M} (hM : psd n M) (u : ℕ → V) : 0 ≤ ∑ i ∈ range n, ∑ j ∈ range n, M i j * ⟪u i, u j⟫ := by
  refine psd_trace hM (fun x => (real_inner_self_nonneg (x := ∑ i ∈ range n, x i • u i)).trans_eq ?_) fun _ _ _ _ => real_inner_comm ..
  rw [sum_inner]; simp only [inner_sum, real_inner_smul_left, real_inner_smul_right]; scr

theorem psd_form (B : Form) (h : ∀ f, 0 ≤ B f f) (n) (b : ℕ → Fn) : psd n fun i j => B (b i) (b j) :=
  fun x => (h _).trans_eq (lc_quad B n x b)

namespace St
variable (S : St V)
theorem adj' (s f x y) : ⟪x, S.c s f y⟫ = ⟪S.a s f x, y⟫ := by rw [real_inner_comm, S.adj, real_inner_comm]
theorem icc (s t f g x y) : ⟪S.c s f x, S.c t g y⟫ = (if s = t then ip f g else 0) * ⟪x, y⟫ - ⟪S.a t g x, S.a s f y⟫ := by
  rw [S.adj, S.ac, inner_sub_right, real_inner_smul_right, S.adj']

def gam : Form := bil (fun f g => ∑ s, ⟪S.a s f S.Ψ, S.a s g S.Ψ⟫) (fun f g => by simp only [real_inner_comm])
  (fun f g h => by simp only [map_add, LinearMap.add_apply, inner_add_left, sum_add_distrib])
  (fun c f g => by simp only [map_smul, LinearMap.smul_apply, real_inner_smul_left, smul_eq_mul, mul_sum])
theorem gam_eq (f g) : S.gam f g = ∑ s, ⟪S.a s f S.Ψ, S.a s g S.Ψ⟫ := rfl
theorem gam_comm (f g) : S.gam f g = S.gam g f := by simp only [gam_eq, real_inner_comm]
theorem hole (f g) : ∑ s, ⟪S.c s f S.Ψ, S.c s g S.Ψ⟫ = 2 * ip f g - S.gam f g := by
  rw [gam_comm]; simp only [icc, if_true, S.nrm, gam_eq, Fin.sum_univ_two]; /-> ⊢ (ip f) g * 1 - ⟪((S.a 0) g) S.Ψ, ((S.a 0) f) S.Ψ⟫ + ((ip f) g * 1 - ⟪((S.a 1) g) S.Ψ, ((S.a 1) f) S.Ψ⟫) = 2 * (ip f) g - (⟪((S.a 0) g) S.Ψ, ((S.a 0) f) S.Ψ⟫ + ⟪((S.a 1) g) S.Ψ, ((S.a 1) f) S.Ψ⟫) -/ ring
theorem gam_le (f) : S.gam f f ≤ 2 * ip f f := by
  rw [← sub_nonneg, ← hole]; /-> ⊢ 0 ≤ ∑ s, ⟪((S.c s) f) S.Ψ, ((S.c s) f) S.Ψ⟫ -/ exact sum_nonneg fun _ _ => real_inner_self_nonneg

theorem trace_le {n} {v : ℕ → Fn} {d : ℕ → ℝ} (h : psd n fun i j => (if i = j then d i else 0) - ip (v i) (v j)) (r : ℕ → Fn) :
    ∑ i ∈ range n, ∑ j ∈ range n, ip (r i) (r j) * S.gam (v i) (v j) ≤ 2 * ∑ i ∈ range n, d i * ip (r i) (r i) := by
  have h1 := psd_trace h (psd_form ip ip_nonneg n r) fun _ _ _ _ => ip_comm _ _
  --> h1 : 0 ≤ ∑ i ∈ range n, ∑ j ∈ range n, ((if i = j then d i else 0) - (ip (v i)) (v j)) * (ip (r i)) (r j)
  have h2 := psd_trace (psd_form ((2 : ℝ) • ip - S.gam) (fun f => by simpa using S.gam_le f) n v) (psd_form ip ip_nonneg n r) fun _ _ _ _ => ip_comm _ _
  --> h2 : 0 ≤ ∑ i ∈ range n, ∑ j ∈ range n, ((2 • ip - S.gam) (v i)) (v j) * (ip (r i)) (r j)
  simp only [LinearMap.sub_apply, LinearMap.smul_apply, smul_eq_mul, sub_mul, sum_sub_distrib, mul_assoc, ← mul_sum] at h1 h2
  --> h1 : 0 ≤ ∑ x ∈ range n, ∑ x_1 ∈ range n, (if x = x_1 then d x else 0) * (ip (r x)) (r x_1) - ∑ x ∈ range n, ∑ x_1 ∈ range n, (ip (v x)) (v x_1) * (ip (r x)) (r x_1)
  --> h2 : 0 ≤ 2 * ∑ i ∈ range n, ∑ i_1 ∈ range n, (ip (v i)) (v i_1) * (ip (r i)) (r i_1) - ∑ x ∈ range n, ∑ x_1 ∈ range n, (S.gam (v x)) (v x_1) * (ip (r x)) (r x_1)
  rw [sum_congr rfl (g := fun i => d i * ip (r i) (r i)) fun i hi => by simp [mem_range.1 hi]] at h1
  --> h1 : 0 ≤ ∑ i ∈ range n, d i * (ip (r i)) (r i) - …
  simp only [mul_comm _ (S.gam _ _)]; /-> ⊢ ∑ x ∈ range n, ∑ x_1 ∈ range n, (S.gam (v x)) (v x_1) * (ip (r x)) (r x_1) ≤ … -/ linarith

def E : Fn →ₗ[ℝ] Fn →ₗ[ℝ] V := LinearMap.mk₂ ℝ (fun f g => S.c 0 f (S.a 0 g S.Ψ) + S.c 1 f (S.a 1 g S.Ψ))
  (by intros; simp only [map_add, LinearMap.add_apply]; abel) (by intros; simp) (by intros; simp only [map_add, LinearMap.add_apply]; abel) (by intros; /-> c✝ : ℝ;  m✝ n✝ : Fn  ⊢ ((S.c 0) m✝) (((S.a 0) (c✝ • n✝)) S.Ψ) + ((S.c 1) m✝) (((S.a 1) (c✝ • n✝)) S.Ψ) = c✝ • (((S.c 0) m✝) (((S.a 0) n✝) S.Ψ) + ((S.c 1) m✝) (((S.a 1) n✝) S.Ψ)) -/ simp)
theorem E_eq (f g) : S.E f g = S.c 0 f (S.a 0 g S.Ψ) + S.c 1 f (S.a 1 g S.Ψ) := rfl

theorem comm (f g h k) : ⟪S.E f g, S.E h k⟫ - ⟪S.E g f, S.E k h⟫ = ip f h * S.gam g k - ip g k * S.gam f h := by
  have e (s t) : ⟪S.a t h (S.a s g S.Ψ), S.a s f (S.a t k S.Ψ)⟫ = ⟪S.a t k (S.a s f S.Ψ), S.a s g (S.a t h S.Ψ)⟫ := by
    rw [S.aa t s h, S.aa s t f, inner_neg_neg, real_inner_comm]
  simp only [E_eq, inner_add_left, inner_add_right, icc, gam_eq, Fin.sum_univ_two, e, if_true, zero_ne_one, one_ne_zero, if_false]; ring

theorem half {x : V} (h : x = -x) : x = 0 := by linear_combination (norm := module) (1 / 2 : ℝ) • h

theorem orbital {u w' : Fn} (w : Fn) (hu : ip u u = 1) (hw : ip u w' = 0) :
    ⟪S.E u w, S.E u w⟫ + 2 * ⟪S.E u w, S.E w' u⟫ - ⟪S.E w' u, S.E w' u⟫ ≤ 2 * S.gam w w := by
  have a2 (s x) : S.a s u (S.a s u x) = 0 := half (S.aa ..)
  have c2 (s x) : S.c s u (S.c s u x) = 0 := half (S.cc ..)
  have z : S.a 1 u (S.a 0 u (S.E w' u)) = 0 := by simp [E_eq, S.ac, hw, a2, S.aa 0 1 u u]
  have hb (v) : ⟪S.E u w, v⟫ = ⟪S.a 0 w S.Ψ, S.a 0 u v⟫ + ⟪S.a 1 w S.Ψ, S.a 1 u v⟫ := by simp only [E_eq, inner_add_left, S.adj]
  generalize S.E w' u = y at *
  --> y : V;  z : ((S.a 1) u) (((S.a 0) u) y) = 0
  --> ⊢ ⟪(S.E u) w, (S.E u) w⟫ + 2 * ⟪(S.E u) w, y⟫ - ⟪y, y⟫ ≤ 2 * (S.gam w) w
  generalize S.E u w = b at *
  --> b : V;  hb : ∀ (v : V), ⟪b, v⟫ = ⟪((S.a 0) w) S.Ψ, ((S.a 0) u) v⟫ + ⟪((S.a 1) w) S.Ψ, ((S.a 1) u) v⟫
  --> ⊢ ⟪b, b⟫ + 2 * ⟪b, y⟫ - ⟪y, y⟫ ≤ 2 * (S.gam w) w
  obtain ⟨x, hx⟩ : ∃ x, x = S.c 0 u (S.a 0 u y) := ⟨_, rfl⟩
  have h1 : S.a 0 u (S.c 0 u y) = y - x := by simp [S.ac, hu, hx]
  have h2 : S.a 1 u (S.c 1 u x) = x := by simp [S.ac, hu, hx, z]
  have h3 : ⟪x, y - x⟫ = 0 := by rw [← h1, ← S.adj, hx, c2, inner_zero_left]
  obtain ⟨v, hv⟩ : ∃ v, v = (1 / 2 : ℝ) • (b + y) := ⟨_, rfl⟩
  have k0 := two_inner (S.c 0 u v) (S.c 0 u y)
  --> k0 : 2 * ⟪((S.c 0) u) v, ((S.c 0) u) y⟫ ≤ ⟪((S.c 0) u) v, ((S.c 0) u) v⟫ + ⟪((S.c 0) u) y, ((S.c 0) u) y⟫
  have k1 := two_inner (S.c 1 u v) (S.c 1 u x)
  --> k1 : 2 * ⟪((S.c 1) u) v, ((S.c 1) u) x⟫ ≤ ⟪((S.c 1) u) v, ((S.c 1) u) v⟫ + ⟪((S.c 1) u) x, ((S.c 1) u) x⟫
  rw [S.icc _ _ u u v v] at k0 k1
  --> k0 : 2 * ⟪((S.c 0) u) v, ((S.c 0) u) y⟫ ≤ (if 0 = 0 then (ip u) u else 0) * ⟪v, v⟫ - ⟪((S.a 0) u) v, ((S.a 0) u) v⟫ + ⟪((S.c 0) u) y, ((S.c 0) u) y⟫
  --> k1 : 2 * ⟪((S.c 1) u) v, ((S.c 1) u) x⟫ ≤ (if 1 = 1 then (ip u) u else 0) * ⟪v, v⟫ - ⟪((S.a 1) u) v, ((S.a 1) u) v⟫ + ⟪((S.c 1) u) x, ((S.c 1) u) x⟫
  simp only [S.adj, h1, h2, hu, if_true] at k0 k1
  --> k0 : 2 * ⟪v, y - x⟫ ≤ 1 * ⟪v, v⟫ - ⟪((S.a 0) u) v, ((S.a 0) u) v⟫ + ⟪y, y - x⟫
  --> k1 : 2 * ⟪v, x⟫ ≤ 1 * ⟪v, v⟫ - ⟪((S.a 1) u) v, ((S.a 1) u) v⟫ + ⟪x, x⟫
  have k2 := two_inner (S.a 0 w S.Ψ) (S.a 0 u v)
  --> k2 : 2 * ⟪((S.a 0) w) S.Ψ, ((S.a 0) u) v⟫ ≤ ⟪((S.a 0) w) S.Ψ, ((S.a 0) w) S.Ψ⟫ + ⟪((S.a 0) u) v, ((S.a 0) u) v⟫
  have k3 := two_inner (S.a 1 w S.Ψ) (S.a 1 u v)
  --> k3 : 2 * ⟪((S.a 1) w) S.Ψ, ((S.a 1) u) v⟫ ≤ ⟪((S.a 1) w) S.Ψ, ((S.a 1) w) S.Ψ⟫ + ⟪((S.a 1) u) v, ((S.a 1) u) v⟫
  simp only [inner_sub_right, real_inner_comm x y] at k0 h3
  --> k0 : 2 * (⟪v, y⟫ - ⟪v, x⟫) ≤ 1 * ⟪v, v⟫ - ⟪((S.a 0) u) v, ((S.a 0) u) v⟫ + (⟪y, y⟫ - ⟪x, y⟫)
  --> h3 : ⟪x, y⟫ - ⟪x, x⟫ = 0
  have : 2 * ⟪b, v⟫ + 2 * ⟪v, y⟫ - ⟪y, y⟫ - 2 * ⟪v, v⟫ ≤ S.gam w w := by
    rw [hb, gam_eq, Fin.sum_univ_two]; /-> ⊢ 2 * (⟪((S.a 0) w) S.Ψ, ((S.a 0) u) v⟫ + ⟪((S.a 1) w) S.Ψ, ((S.a 1) u) v⟫) + 2 * ⟪v, y⟫ - ⟪y, y⟫ - 2 * ⟪v, v⟫ ≤ ⟪((S.a 0) w) S.Ψ, ((S.a 0) w) S.Ψ⟫ + ⟪((S.a 1) w) S.Ψ, ((S.a 1) w) S.Ψ⟫ -/ linarith
  simp only [hv, real_inner_smul_left, real_inner_smul_right, inner_add_left, inner_add_right, real_inner_comm b y] at this
  --> this : 2 * (1 / 2 * (⟪b, b⟫ + ⟪b, y⟫)) + 2 * (1 / 2 * (⟪b, y⟫ + ⟪y, y⟫)) - ⟪y, y⟫ - 2 * (1 / 2 * (1 / 2 * (⟪b, b⟫ + ⟪b, y⟫) + 1 / 2 * (⟪b, y⟫ + ⟪y, y⟫))) ≤ (S.gam w) w
  linarith

theorem rpa {n : ℕ} (u w : ℕ → Fn) (R C Z : ℕ → ℕ → ℝ) (hu : ∀ i < n, ip (u i) (u i) = 1) (hw : ∀ i < n, ip (u i) (w i) = 0)
    (hR : ∀ i j, R i j = 0 ∨ u i = u j)
    (h : psd (n + n) fun i j => if i < n then (if j < n then (if i = j then 1 else 0) - C i j - Z i j / 2 else R i (j - n) + Z i (j - n) / 2)
      else (if j < n then R j (i - n) + Z (i - n) j / 2 else C (i - n) (j - n) - (∑ k ∈ range n, R k (i - n) * R k (j - n)) - Z (i - n) (j - n) / 2)) :
    ∑ i ∈ range n, ∑ j ∈ range n, Z i j / 2 * ⟪S.E (w i) (u i) - S.E (u i) (w i), S.E (w j) (u j) - S.E (u j) (w j)⟫ ≤
      ∑ i ∈ range n, (2 * S.gam (w i) (w i) + ∑ j ∈ range n, C i j * (ip (w i) (w j) * S.gam (u i) (u j) - ip (u i) (u j) * S.gam (w i) (w j))) := by
  obtain ⟨b, hb⟩ : ∃ b : ℕ → V, ∀ i, S.E (u i) (w i) = b i := ⟨_, fun _ => rfl⟩
  obtain ⟨d, hd⟩ : ∃ d : ℕ → V, ∀ i, S.E (w i) (u i) = d i := ⟨_, fun _ => rfl⟩
  have k1 : ∑ i ∈ range n, (⟪b i, b i⟫ + 2 * ⟪b i, lc n (R i) d⟫ - ⟪lc n (R i) d, lc n (R i) d⟫) ≤ ∑ i ∈ range n, 2 * S.gam (w i) (w i) := by
    refine sum_le_sum fun i hi => ?_
    --> i : ℕ;  hi : i ∈ range n
    --> ⊢ ⟪b i, b i⟫ + 2 * ⟪b i, lc n (R i) d⟫ - ⟪lc n (R i) d, lc n (R i) d⟫ ≤ 2 * (S.gam (w i)) (w i)
    have e : S.E (lc n (R i) w) (u i) = lc n (R i) d := by
      simp only [lc, map_sum, LinearMap.sum_apply, map_smul, LinearMap.smul_apply]
      --> ⊢ ∑ x ∈ range n, R i x • (S.E (w x)) (u i) = ∑ p ∈ range n, R i p • d p
      sc j hj; /-> j : ℕ;  hj : j < n  ⊢ R i j • (S.E (w j)) (u i) = R i j • d j -/ rcases hR i j with e | e <;> simp [e, hd]
    rw [← e, ← hb]
    --> ⊢ ⟪(S.E (u i)) (w i), (S.E (u i)) (w i)⟫ + 2 * ⟪(S.E (u i)) (w i), (S.E (lc n (R i) w)) (u i)⟫ - ⟪(S.E (lc n (R i) w)) (u i), (S.E (lc n (R i) w)) (u i)⟫ ≤ 2 * (S.gam (w i)) (w i)
    refine S.orbital _ (hu i (mem_range.1 hi)) ?_
    --> ⊢ (ip (u i)) (lc n (R i) w) = 0
    rw [lc_r]; refine sum_eq_zero fun j hj => ?_
    --> j : ℕ;  hj : j ∈ range n  ⊢ R i j * (ip (u i)) (w j) = 0
    rcases hR i j with e | e <;> simp [e, hw j (mem_range.1 hj)]
  have k2 := psd_vec h fun i => if i < n then b i else d (i - n)
  --> k2 : 0 ≤ ∑ i ∈ range (n + n), ∑ j ∈ range (n + n), (if i < n then if j < n then (if i = j then 1 else 0) - C i j - Z i j / 2 else R i (j - n) + Z i (j - n) / 2 else if j < n then R j (i - n) + Z (i - n) j / 2 else C (i - n) (j - n) - ∑ k ∈ range n, R k (i - n) * R k (j - n) - Z (i - n) (j - n) / 2) * ⟪if i < n then b i else d (i - n), if j < n then b j else d (j - n)⟫
  simp only [sum_range_add, ← sum_add_distrib] at k2
  rw [sum_congr rfl (g := fun i => ∑ j ∈ range n, ((if i = j then ⟪b i, b i⟫ else 0) + R i j * ⟪b i, d j⟫ + R j i * ⟪b j, d i⟫ - (∑ k ∈ range n, R k i * R k j) * ⟪d i, d j⟫
    + C i j * (⟪d i, d j⟫ - ⟪b i, b j⟫) - Z i j / 2 * ⟪d i - b i, d j - b j⟫)) fun i hi => by
      --> i : ℕ;  hi : i ∈ range n  ⊢ (long)
      sc j hj
      --> j : ℕ;  hj : j < n  ⊢ (long)
      simp only [mem_range.1 hi, hj, if_true, add_lt_iff_neg_left, Nat.not_lt_zero, if_false, Nat.add_sub_cancel_left, inner_sub_left, inner_sub_right, real_inner_comm (b j) (d i)]
      split_ifs with e
      --> e : i = j
      --> ⊢ (1 - C i j - Z i j / 2) * ⟪b i, b j⟫ + (R i j + Z i j / 2) * ⟪b i, d j⟫ + ((R j i + Z i j / 2) * ⟪b j, d i⟫ + (C i j - ∑ x ∈ range n, R x i * R x j - Z i j / 2) * ⟪d i, d j⟫) = ⟪b i, b i⟫ + R i j * ⟪b i, d j⟫ + R j i * ⟪b j, d i⟫ - (∑ x ∈ range n, R x i * R x j) * ⟪d i, d j⟫ + C i j * (⟪d i, d j⟫ - ⟪b i, b j⟫) - Z i j / 2 * (⟪d i, d j⟫ - ⟪b i, d j⟫ - (⟪b j, d i⟫ - ⟪b i, b j⟫))
      · subst e; /-> hj : i < n  ⊢ (1 - C i i - Z i i / 2) * ⟪b i, b i⟫ + (R i i + Z i i / 2) * ⟪b i, d i⟫ + ((R i i + Z i i / 2) * ⟪b i, d i⟫ + (C i i - ∑ x ∈ range n, R x i * R x i - Z i i / 2) * ⟪d i, d i⟫) = ⟪b i, b i⟫ + R i i * ⟪b i, d i⟫ + R i i * ⟪b i, d i⟫ - (∑ x ∈ range n, R x i * R x i) * ⟪d i, d i⟫ + C i i * (⟪d i, d i⟫ - ⟪b i, b i⟫) - Z i i / 2 * (⟪d i, d i⟫ - ⟪b i, d i⟫ - (⟪b i, d i⟫ - ⟪b i, b i⟫)) -/ ring
      --> e : ¬i = j
      --> ⊢ (0 - C i j - Z i j / 2) * ⟪b i, b j⟫ + (R i j + Z i j / 2) * ⟪b i, d j⟫ + ((R j i + Z i j / 2) * ⟪b j, d i⟫ + (C i j - ∑ x ∈ range n, R x i * R x j - Z i j / 2) * ⟪d i, d j⟫) = 0 + R i j * ⟪b i, d j⟫ + R j i * ⟪b j, d i⟫ - (∑ x ∈ range n, R x i * R x j) * ⟪d i, d j⟫ + C i j * (⟪d i, d j⟫ - ⟪b i, b j⟫) - Z i j / 2 * (⟪d i, d j⟫ - ⟪b i, d j⟫ - (⟪b j, d i⟫ - ⟪b i, b j⟫))
      · ring] at k2
  --> k2 : 0 ≤ ∑ i ∈ range n, ∑ j ∈ range n, ((if i = j then ⟪b i, b i⟫ else 0) + R i j * ⟪b i, d j⟫ + R j i * ⟪b j, d i⟫ - (∑ k ∈ range n, R k i * R k j) * ⟪d i, d j⟫ + C i j * (⟪d i, d j⟫ - ⟪b i, b j⟫) - Z i j / 2 * ⟪d i - b i, d j - b j⟫)
  simp only [← S.comm, hb, hd]
  --> ⊢ ∑ x ∈ range n, ∑ x_1 ∈ range n, Z x x_1 / 2 * ⟪d x - b x, d x_1 - b x_1⟫ ≤ ∑ x ∈ range n, (2 * (S.gam (w x)) (w x) + ∑ x_1 ∈ range n, C x x_1 * (⟪d x, d x_1⟫ - ⟪b x, b x_1⟫))
  have e1 : ∑ i ∈ range n, ∑ j ∈ range n, (if i = j then ⟪b i, b i⟫ else 0) = ∑ i ∈ range n, ⟪b i, b i⟫ := by sc i hi; /-> i : ℕ;  hi : i < n  ⊢ (∑ j ∈ range n, if i = j then ⟪b i, b i⟫ else 0) = ⟪b i, b i⟫ -/ simp [hi]
  have e2 : ∑ i ∈ range n, ⟪b i, lc n (R i) d⟫ = ∑ i ∈ range n, ∑ j ∈ range n, R i j * ⟪b i, d j⟫ := by simp only [lc, inner_sum, real_inner_smul_right]
  have e3 : ∑ i ∈ range n, ∑ j ∈ range n, R j i * ⟪b j, d i⟫ = ∑ i ∈ range n, ∑ j ∈ range n, R i j * ⟪b i, d j⟫ := sum_comm
  have e4 : ∑ i ∈ range n, ⟪lc n (R i) d, lc n (R i) d⟫ = ∑ i ∈ range n, ∑ j ∈ range n, (∑ k ∈ range n, R k i * R k j) * ⟪d i, d j⟫ := by
    simp only [lc, sum_inner]; simp only [inner_sum, real_inner_smul_left, real_inner_smul_right, sum_mul]
    --> ⊢ ∑ x ∈ range n, ∑ x_1 ∈ range n, ∑ x_2 ∈ range n, R x x_2 * (R x x_1 * ⟪d x_1, d x_2⟫) = ∑ x ∈ range n, ∑ x_1 ∈ range n, ∑ i ∈ range n, R i x * R i x_1 * ⟪d x, d x_1⟫
    rw [sum_comm]; sc i hi; rw [sum_comm]; /-> i : ℕ;  hi : i < n  ⊢ ∑ y ∈ range n, ∑ x ∈ range n, R x y * (R x i * ⟪d i, d y⟫) = ∑ x ∈ range n, ∑ i_1 ∈ range n, R i_1 i * R i_1 x * ⟪d i, d x⟫ -/ scr
  simp only [sum_add_distrib, sum_sub_distrib, ← mul_sum] at k1 k2 ⊢
  --> k1 : ∑ x ∈ range n, ⟪b x, b x⟫ + 2 * ∑ i ∈ range n, ⟪b i, lc n (R i) d⟫ - ∑ x ∈ range n, ⟪lc n (R x) d, lc n (R x) d⟫ ≤ 2 * ∑ i ∈ range n, (S.gam (w i)) (w i)
  --> k2 : 0 ≤ (∑ x ∈ range n, ∑ x_1 ∈ range n, if x = x_1 then ⟪b x, b x⟫ else 0) + ∑ x ∈ range n, ∑ x_1 ∈ range n, R x x_1 * ⟪b x, d x_1⟫ + ∑ x ∈ range n, ∑ x_1 ∈ range n, R x_1 x * ⟪b x_1, d x⟫ - ∑ x ∈ range n, ∑ x_1 ∈ range n, (∑ k ∈ range n, R k x * R k x_1) * ⟪d x, d x_1⟫ + ∑ x ∈ range n, ∑ x_1 ∈ range n, C x x_1 * (⟪d x, d x_1⟫ - ⟪b x, b x_1⟫) - ∑ x ∈ range n, ∑ x_1 ∈ range n, Z x x_1 / 2 * ⟪d x - b x, d x_1 - b x_1⟫
  --> ⊢ … ≤ 2 * ∑ i ∈ range n, (S.gam (w i)) (w i) + ∑ x ∈ range n, …
  linarith

def DD (f g : Fn) : Form := LinearMap.mk₂ ℝ (fun p q => ∑ s, ∑ t, ⟪S.a t q (S.a s p S.Ψ), S.a t g (S.a s f S.Ψ)⟫)
  (by intros; /-> ⊢ ∑ s, ∑ t, ⟪((S.a t) n✝) (((S.a s) (m₁✝ + m₂✝)) S.Ψ), ((S.a t) g) (((S.a s) f) S.Ψ)⟫ = ∑ s, ∑ t, ⟪((S.a t) n✝) (((S.a s) m₁✝) S.Ψ), ((S.a t) g) (((S.a s) f) S.Ψ)⟫ + ∑ s, ∑ t, ⟪((S.a t) n✝) (((S.a s) m₂✝) S.Ψ), ((S.a t) g) (((S.a s) f) S.Ψ)⟫ -/ simp only [map_add, LinearMap.add_apply, inner_add_left, sum_add_distrib])
  (by intros; /-> c✝ : ℝ  ⊢ ∑ s, ∑ t, ⟪((S.a t) n✝) (((S.a s) (c✝ • m✝)) S.Ψ), ((S.a t) g) (((S.a s) f) S.Ψ)⟫ = c✝ • ∑ s, ∑ t, ⟪((S.a t) n✝) (((S.a s) m✝) S.Ψ), ((S.a t) g) (((S.a s) f) S.Ψ)⟫ -/ simp only [map_smul, LinearMap.smul_apply, real_inner_smul_left, smul_eq_mul, mul_sum])
  (by intros; /-> ⊢ ∑ s, ∑ t, ⟪((S.a t) (n₁✝ + n₂✝)) (((S.a s) m✝) S.Ψ), ((S.a t) g) (((S.a s) f) S.Ψ)⟫ = ∑ s, ∑ t, ⟪((S.a t) n₁✝) (((S.a s) m✝) S.Ψ), ((S.a t) g) (((S.a s) f) S.Ψ)⟫ + ∑ s, ∑ t, ⟪((S.a t) n₂✝) (((S.a s) m✝) S.Ψ), ((S.a t) g) (((S.a s) f) S.Ψ)⟫ -/ simp only [map_add, LinearMap.add_apply, inner_add_left, sum_add_distrib])
  (by intros; /-> c✝ : ℝ  ⊢ ∑ s, ∑ t, ⟪((S.a t) (c✝ • n✝)) (((S.a s) m✝) S.Ψ), ((S.a t) g) (((S.a s) f) S.Ψ)⟫ = c✝ • ∑ s, ∑ t, ⟪((S.a t) n✝) (((S.a s) m✝) S.Ψ), ((S.a t) g) (((S.a s) f) S.Ψ)⟫ -/ simp only [map_smul, LinearMap.smul_apply, real_inner_smul_left, smul_eq_mul, mul_sum])
theorem DD_eq (f g p q) : S.DD f g p q = ∑ s, ∑ t, ⟪S.a t q (S.a s p S.Ψ), S.a t g (S.a s f S.Ψ)⟫ := rfl
theorem DD_swap (f g p q) : S.DD f g p q = S.DD g f q p := by
  rw [DD_eq, DD_eq, sum_comm]; sc s h; sc t h; /-> s : Fin 2;  h✝ : s ∈ univ;  t : Fin 2;  h : t ∈ univ  ⊢ ⟪((S.a s) q) (((S.a t) p) S.Ψ), ((S.a s) g) (((S.a t) f) S.Ψ)⟫ = ⟪((S.a t) p) (((S.a s) q) S.Ψ), ((S.a t) f) (((S.a s) g) S.Ψ)⟫ -/ rw [S.aa s t q, S.aa s t g, inner_neg_neg]
end St
end PA
end
end

-- Module Conc
section
noncomputable section
namespace PA
open QM QM.Fock Real Finset Numerics
open scoped RealInnerProductSpace

structure Wf (N up : ℕ) where
  ψ : Config N → ℝ
  test : Test ψ
  pauli : Pauli up ψ
  nrm : ∫ x, ψ x ^ 2 = 1

def linOp (F : (Space → ℝ) → Module.End ℝ Fock)
    (h : ∀ (Φ : Fock) (f : Fin 2 → Space → ℝ) (c : Fin 2 → ℝ), (∀ a ∈ univ, Rapid (f a)) → F (fun y => ∑ a, c a * f a y) Φ = ∑ a, c a • F (f a) Φ) :
    Fn →ₗ[ℝ] Fock →ₗ[ℝ] Fock where
  toFun f := F f.f
  map_add' f g := LinearMap.ext fun Φ => by
    --> ⊢ (F ↑(f + g)) Φ = (F ↑f + F ↑g) Φ
    have := h Φ ![f.f, g.f] 1 (by intro i _; fin_cases i; /-> a✝ : (fun i => i) ⟨0, ⋯⟩ ∈ univ  ⊢ Rapid (![↑f, ↑g] ((fun i => i) ⟨0, ⋯⟩)) -/ exacts [f.tr.rapid, g.tr.rapid])
    --> this : (F fun y => ∑ a, 1 a * ![↑f, ↑g] a y) Φ = ∑ a, 1 a • (F (![↑f, ↑g] a)) Φ
    simp at this; /-> this : (F fun y => ↑f y + ↑g y) Φ = (F ↑f) Φ + (F ↑g) Φ -/ exact this
  map_smul' c f := LinearMap.ext fun Φ => by
    --> ⊢ (F ↑(c • f)) Φ = ((RingHom.id ℝ) c • F ↑f) Φ
    have := h Φ (fun _ => f.f) ![c, 0] fun _ _ => f.tr.rapid
    --> this : (F fun y => ∑ a, ![c, 0] a * ↑f y) Φ = ∑ a, ![c, 0] a • (F ↑f) Φ
    simp at this; /-> this : (F fun y => c * ↑f y) Φ = c • (F ↑f) Φ -/ exact this

variable {N up : ℕ}

inductive Rep (up : ℕ) : (Config N → ℝ) → Fock → Prop
  | base {φ} : Rapid φ → Pauli up φ → Rep up φ (embed up φ)
  | add {φ χ x y} : Rep up φ x → Rep up χ y → Rep up (fun z => φ z + χ z) (x + y)
  | sub {φ χ x y} : Rep up φ x → Rep up χ y → Rep up (fun z => φ z - χ z) (x - y)

theorem Rep.hi {φ χ : Config N → ℝ} {x y} (h : Rep up φ x) (k : Rep up χ y) : HI (fun z => φ z * χ z) ⟪x, y⟫ := by
  induction h with
  --> φ✝ : (Fin N → Space) → ℝ;  a : Rapid φ✝;  b : Pauli up φ✝
  --> ⊢ HI (fun z => φ✝ z * χ z) ⟪embed up φ✝, y⟫
  | base a b => induction k with
    --> a : Rapid φ✝¹;  b : Pauli up φ✝¹;  c : Rapid φ✝;  d : Pauli up φ✝
    --> ⊢ HI (fun z => φ✝¹ z * φ✝ z) ⟪embed up φ✝¹, embed up φ✝⟫
    | base c d => exact ⟨(a.mul_slow c.slow).integrable, (inner_embed b a c).symm⟩
    --> a : Rapid φ✝¹;  b : Pauli up φ✝¹;  a✝¹ : Rep up φ✝ x✝;  a✝ : Rep up χ✝ y✝
    --> p : HI (fun z => φ✝¹ z * φ✝ z) ⟪embed up φ✝¹, x✝⟫;  q : HI (fun z => φ✝¹ z * χ✝ z) ⟪embed up φ✝¹, y✝⟫
    --> ⊢ HI (fun z => φ✝¹ z * (fun z => φ✝ z + χ✝ z) z) ⟪embed up φ✝¹, x✝ + y✝⟫
    | add _ _ p q => exact (p.add q).congr (fun _ => mul_add ..) (inner_add_right ..)
    --> a : Rapid φ✝¹;  b : Pauli up φ✝¹;  a✝¹ : Rep up φ✝ x✝;  a✝ : Rep up χ✝ y✝
    --> p : HI (fun z => φ✝¹ z * φ✝ z) ⟪embed up φ✝¹, x✝⟫;  q : HI (fun z => φ✝¹ z * χ✝ z) ⟪embed up φ✝¹, y✝⟫
    --> ⊢ HI (fun z => φ✝¹ z * (fun z => φ✝ z - χ✝ z) z) ⟪embed up φ✝¹, x✝ - y✝⟫
    | sub _ _ p q => exact (p.sub q).congr (fun _ => mul_sub ..) (inner_sub_right ..)
  --> a✝¹ : Rep up φ✝ x✝;  a✝ : Rep up χ✝ y✝;  p : HI (fun z => φ✝ z * χ z) ⟪x✝, y⟫
  --> q : HI (fun z => χ✝ z * χ z) ⟪y✝, y⟫  ⊢ HI (fun z => (fun z => φ✝ z + χ✝ z) z * χ z) ⟪x✝ + y✝, y⟫
  | add _ _ p q => exact (p.add q).congr (fun _ => add_mul ..) (inner_add_left ..)
  --> a✝¹ : Rep up φ✝ x✝;  a✝ : Rep up χ✝ y✝;  p : HI (fun z => φ✝ z * χ z) ⟪x✝, y⟫
  --> q : HI (fun z => χ✝ z * χ z) ⟪y✝, y⟫  ⊢ HI (fun z => (fun z => φ✝ z - χ✝ z) z * χ z) ⟪x✝ - y✝, y⟫
  | sub _ _ p q => exact (p.sub q).congr (fun _ => sub_mul ..) (inner_sub_left ..)

theorem pauli_excite {ψ : Config N → ℝ} (h : Pauli up ψ) (s f g) : Pauli up (excite up s f g ψ) := by
  intro i j hij hs x
  --> i j : Fin N;  hij : i ≠ j;  hs : ↑i < up ↔ ↑j < up;  x : Fin N → Space
  --> ⊢ excite up s f g ψ (x ∘ ⇑(Equiv.swap i j)) = -excite up s f g ψ x
  simp only [excite, sum_filter, ← sum_neg_distrib]
  --> ⊢ (∑ a, if spin up a = s then f ((x ∘ ⇑(Equiv.swap i j)) a) * ∫ (y : Space), g y * ψ (Function.update (x ∘ ⇑(Equiv.swap i j)) a y) else 0) = ∑ x_1, -if spin up x_1 = s then f (x x_1) * ∫ (y : Space), g y * ψ (Function.update x x_1 y) else 0
  refine Fintype.sum_equiv (Equiv.swap i j) _ _ fun k => ?_
  --> k : Fin N
  --> ⊢ (if spin up k = s then f ((x ∘ ⇑(Equiv.swap i j)) k) * ∫ (y : Space), g y * ψ (Function.update (x ∘ ⇑(Equiv.swap i j)) k y) else 0) = -if spin up ((Equiv.swap i j) k) = s then f (x ((Equiv.swap i j) k)) * ∫ (y : Space), g y * ψ (Function.update x ((Equiv.swap i j) k) y) else 0
  have e : spin up (Equiv.swap i j k) = spin up k := by
    rw [Equiv.swap_apply_def]; split_ifs with a b
    --> a : k = i  ⊢ spin up j = spin up k
    · simp [spin, a, hs]
    --> a : ¬k = i;  b : k = j  ⊢ spin up i = spin up k
    · simp [spin, b, hs]
    --> a : ¬k = i;  b : ¬k = j  ⊢ spin up k = spin up k
    · rfl
  have u (y) : Function.update (x ∘ Equiv.swap i j) k y = Function.update x (Equiv.swap i j k) y ∘ Equiv.swap i j := by
    rw [Function.update_comp_equiv]; /-> ⊢ … = Function.update (x ∘ ⇑(Equiv.swap i j)) ((Equiv.symm (Equiv.swap i j)) ((Equiv.swap i j) k)) y -/ simp
  simp only [e, u, h i j hij hs, mul_neg, integral_neg]
  --> ⊢ (if spin up k = s then -(f ((x ∘ ⇑(Equiv.swap i j)) k) * ∫ (a : Space), g a * ψ (Function.update x ((Equiv.swap i j) k) a)) else 0) = -if spin up k = s then … else 0
  split_ifs <;> simp

namespace Wf
variable (W : Wf N up)
def st : St Fock where
  Ψ := embed up W.ψ
  a s := linOp (destroy s) fun Φ _ c h => destroy_sum s Φ h c
  c s := linOp (create s) fun Φ _ c h => create_sum s Φ h c
  nrm := by rw [inner_embed W.pauli W.test.rapid W.test.rapid, ← W.nrm]; /-> ⊢ ∫ (x : Config N), W.ψ x * W.ψ x = ∫ (x : Config N), W.ψ x ^ 2 -/ simp only [sq]
  adj _ _ _ _ := inner_create ..
  aa _ _ _ _ _ := destroy_destroy ..
  cc _ _ _ _ _ := create_create ..
  ac s t f g x := by
    --> ⊢ ((linOp (destroy ↑s) ⋯) f) (((linOp (create ↑t) ⋯) g) x) = (if s = t then (ip f) g else 0) • x - ((linOp (create ↑t) ⋯) g) (((linOp (destroy ↑s) ⋯) f) x)
    have := destroy_create s t x f.tr.rapid g.tr.rapid
    --> this : (destroy ↑s ↑f) ((create ↑t ↑g) x) = (if ↑s = ↑t then ∫ (y : Space), ↑f y * ↑g y else 0) • x - (create ↑t ↑g) ((destroy ↑s ↑f) x)
    simp only [Fin.val_inj] at this; /-> this : (destroy ↑s ↑f) ((create ↑t ↑g) x) = (if s = t then ∫ (y : Space), ↑f y * ↑g y else 0) • x - (create ↑t ↑g) ((destroy ↑s ↑f) x) -/ exact this

theorem gam_eq (f g : Fn) : W.st.gam f g = ∑ i, rdm₁ W.ψ i f.f g.f := by
  rw [sum_by_spin up, sum_range, St.gam_eq]
  --> ⊢ ∑ s, ⟪((W.st.a s) f) W.st.Ψ, ((W.st.a s) g) W.st.Ψ⟫ = ∑ i, ∑ i with spin up i = ↑i, rdm₁ W.ψ i ↑f ↑g
  exact sum_congr rfl fun s _ => inner_destroy₁ s W.pauli W.test.rapid f.tr.rapid g.tr.rapid

def sl (i : Fin N) (x : Config N) : Fn := Fn.mk _ ((Slice.one i).test W.test x).trial
def LF (q : Fn → ℝ) (Q : ℝ) : Prop :=
  (∀ i, Integrable (fun x => q (W.sl i x)) (Slice.one i).rest) ∧ ∑ i, ∫ x, q (W.sl i x) ∂(Slice.one i).rest = Q
section
variable {W} {q r : Fn → ℝ} {Q R : ℝ}
theorem LF.add (h : W.LF q Q) (k : W.LF r R) : W.LF (fun f => q f + r f) (Q + R) :=
  ⟨fun i => (h.1 i).add (k.1 i), by simp only [integral_add (h.1 _) (k.1 _), sum_add_distrib, h.2, k.2]⟩
theorem LF.sub (h : W.LF q Q) (k : W.LF r R) : W.LF (fun f => q f - r f) (Q - R) :=
  ⟨fun i => (h.1 i).sub (k.1 i), by simp only [integral_sub (h.1 _) (k.1 _), sum_sub_distrib, h.2, k.2]⟩
theorem LF.mul (h : W.LF q Q) (c : ℝ) : W.LF (fun f => c * q f) (c * Q) :=
  ⟨fun i => (h.1 i).const_mul c, by simp only [integral_const_mul, ← mul_sum, h.2]⟩
theorem LF.sum (n : ℕ) {q : ℕ → Fn → ℝ} {Q : ℕ → ℝ} (h : ∀ a, W.LF (q a) (Q a)) : W.LF (fun f => ∑ a ∈ range n, q a f) (∑ a ∈ range n, Q a) := by
  induction n with
  --> ⊢ W.LF (fun f => ∑ a ∈ range 0, q a f) (∑ a ∈ range 0, Q a)
  | zero => simp [LF]
  --> ih : W.LF (fun f => ∑ a ∈ range n, q a f) (∑ a ∈ range n, Q a)
  --> ⊢ W.LF (fun f => ∑ a ∈ range (n + 1), q a f) (∑ a ∈ range (n + 1), Q a)
  | succ n ih => simp only [sum_range_succ]; /-> ⊢ W.LF (fun f => ∑ a ∈ range n, q a f + q n f) (∑ a ∈ range n, Q a + Q n) -/ exact ih.add (h n)
theorem LF.nonneg (h : W.LF q Q) (e : ∀ f : Fn, Test f.f → 0 ≤ q f) : 0 ≤ Q := by
  rw [← h.2]; /-> ⊢ 0 ≤ ∑ i, ∫ (x : Config N), q (W.sl i x) ∂(Slice.one i).rest -/ exact sum_nonneg fun i _ => integral_nonneg fun x => e _ ((Slice.one i).test W.test x)
end
theorem lf_of {p : (Space → ℝ) → ℝ} {Q : Fin N → ℝ} (h : ∀ i, (Slice.one i).Lifts W.ψ p (Q i)) {q : Fn → ℝ} {R : ℝ} (e : ∀ f, q f = p f.f) (e' : R = ∑ i, Q i) : W.LF q R := by
  rw [funext e, e']; /-> ⊢ W.LF (fun x => p ↑x) (∑ i, Q i) -/ exact ⟨fun i => (h i).1, sum_congr rfl fun i _ => (h i).2⟩
theorem lf_ip : W.LF (fun f => ip f f) N :=
  W.lf_of (fun i => (Slice.one i).lifts_sq W.test.rapid) (fun f => by simp only [ip_eq, sq]) (by simp [W.nrm])
theorem lf_pair (g h : Fn) : W.LF (fun f => ip g f * ip h f) (W.st.gam g h) :=
  W.lf_of (fun i => (Slice.one i).lifts_overlaps W.test.rapid g.tr.weight h.tr.weight) (fun f => rfl) (by simp [gam_eq])
theorem lf_kin : W.LF (fun f => kin f f) (∑ i, (∫ x, gradSqOf i W.ψ x) / 2) :=
  W.lf_of (fun i => (lifts_gradSq W.test i (Weight.const 1)).div_const 2) (fun f => by simp [kin_self]) (by simp)
theorem lf_pot {v} (hv : Weight v) : W.LF (fun f => wi v hv (mu f f)) (∑ i, ∫ x, v (x i) * W.ψ x ^ 2) :=
  W.lf_of (fun i => (Slice.one i).lifts_mean W.test.rapid hv) (fun f => by simp only [sq]; rfl) rfl

theorem rep_psi : Rep up W.ψ W.st.Ψ := .base W.test.rapid W.pauli
theorem rep_E (f g : Fn) : ∃ φ : Config N → ℝ, Rep up φ (W.st.E f g) := by
  have (s : ℕ) : Rep up (excite up s f.f g.f W.ψ) (create s f.f (destroy s g.f (embed up W.ψ))) := by
    rw [create_destroy_embed s W.test.rapid f.tr.rapid g.tr.rapid]
    --> ⊢ Rep up (excite up s (↑f) (↑g) W.ψ) (embed up (excite up s (↑f) (↑g) W.ψ))
    exact .base (FockSpace.rapid_excite s f.tr.rapid g.tr.rapid W.test.rapid) (pauli_excite W.pauli _ _ _)
  exact ⟨_, (this 0).add (this 1)⟩

theorem rep_L (l : Fn) : ∃ y, Rep up (fun x => (∑ i, l (x i)) * W.ψ x) y ∧
    ∀ w u, ⟪y, W.st.E w u - W.st.E u w⟫ = W.st.gam (mu l w) u - W.st.gam (mu l u) w := by
  obtain ⟨C, hC⟩ := l.tr.rapid.decay 0
  --> C : ℝ;  hC : ∀ (x : Space), (1 + ‖x‖) ^ 0 * |↑l x| ≤ C
  simp only [pow_zero, one_mul] at hC
  --> hC : ∀ (x : Space), |↑l x| ≤ C
  have hm := l.tr.measurable
  --> hm : Measurable ↑l
  have r (s : ℕ) : Rep up (fun x => (∑ i with spin up i = s, l (x i)) * W.ψ x) (number s l.f W.st.Ψ) := by
    rw [show W.st.Ψ = embed up W.ψ from rfl, number_embed s W.test.rapid hm hC]
    --> ⊢ Rep up … (embed up fun x => (∑ i with spin up i = s, ↑l (x i)) * W.ψ x)
    refine .base (W.test.rapid.slow_mul (Slow.sum _ fun i _ => Slow.of_bounded (hm.comp (measurable_pi_apply i)) C fun _ => hC _)) fun i j hij hs x => ?_
    --> i j : Fin N;  hij : i ≠ j;  hs : ↑i < up ↔ ↑j < up;  x : Fin N → Space
    --> ⊢ (∑ i_1 with spin up i_1 = s, ↑l ((x ∘ ⇑(Equiv.swap i j)) i_1)) * W.ψ (x ∘ ⇑(Equiv.swap i j)) = -((∑ i with spin up i = s, ↑l (x i)) * W.ψ x)
    simp only [W.pauli i j hij hs, mul_neg, sum_filter]
    --> ⊢ -((∑ a, if spin up a = s then ↑l ((x ∘ ⇑(Equiv.swap i j)) a) else 0) * W.ψ x) = -((∑ a, if spin up a = s then ↑l (x a) else 0) * W.ψ x)
    congr 2
    --> ⊢ (∑ a, if spin up a = s then ↑l ((x ∘ ⇑(Equiv.swap i j)) a) else 0) = ∑ a, if spin up a = s then ↑l (x a) else 0
    refine Fintype.sum_equiv (Equiv.swap i j) _ _ fun k => ?_
    --> k : Fin N
    --> ⊢ (if spin up k = s then ↑l ((x ∘ ⇑(Equiv.swap i j)) k) else 0) = if spin up ((Equiv.swap i j) k) = s then ↑l (x ((Equiv.swap i j) k)) else 0
    have e : spin up (Equiv.swap i j k) = spin up k := by
      rw [Equiv.swap_apply_def]; split_ifs with a b
      --> a : k = i  ⊢ spin up j = spin up k
      · simp [spin, a, hs]
      --> a : ¬k = i;  b : k = j  ⊢ spin up i = spin up k
      · simp [spin, b, hs]
      --> a : ¬k = i;  b : ¬k = j  ⊢ spin up k = spin up k
      · rfl
    rw [e]; /-> ⊢ … = if spin up k = s then ↑l (x ((Equiv.swap i j) k)) else 0 -/ rfl
  refine ⟨number 0 l.f W.st.Ψ + number 1 l.f W.st.Ψ, ?_, fun w u => ?_⟩
  --> ⊢ Rep up (fun x => (∑ i, ↑l (x i)) * W.ψ x) ((number 0 ↑l) W.st.Ψ + (number 1 ↑l) W.st.Ψ)
  · convert (r 0).add (r 1) using 2 with x
    --> x : Config N
    --> ⊢ (∑ i, ↑l (x i)) * W.ψ x = (∑ i with spin up i = 0, ↑l (x i)) * W.ψ x + (∑ i with spin up i = 1, ↑l (x i)) * W.ψ x
    rw [sum_by_spin up, sum_range_succ, sum_range_one, add_mul]
  --> w u : Fn  ⊢ ⟪(number 0 ↑l) W.st.Ψ + (number 1 ↑l) W.st.Ψ, (W.st.E w) u - (W.st.E u) w⟫ = …
  have k (s : ℕ) (t : Fin 2) (w u : Fn) : ⟪number s l.f W.st.Ψ, W.st.c t w (W.st.a t u W.st.Ψ)⟫ =
      ⟪number s l.f (W.st.a t w W.st.Ψ), W.st.a t u W.st.Ψ⟫ + if t.val = s then ⟪W.st.a t (mu l w) W.st.Ψ, W.st.a t u W.st.Ψ⟫ else 0 := by
    have : number s l.f (W.st.a t w W.st.Ψ) = W.st.a t w (number s l.f W.st.Ψ) - if t.val = s then W.st.a t (mu l w) W.st.Ψ else 0 :=
      number_destroy s t _ w.tr.rapid hm hC
    rw [W.st.adj', this, inner_sub_left]; /-> ⊢ ⟪((W.st.a t) w) ((number s ↑l) W.st.Ψ), ((W.st.a t) u) W.st.Ψ⟫ = ⟪((W.st.a t) w) ((number s ↑l) W.st.Ψ), ((W.st.a t) u) W.st.Ψ⟫ - ⟪if ↑t = s then ((W.st.a t) ((mu l) w)) W.st.Ψ else 0, ((W.st.a t) u) W.st.Ψ⟫ + … -/ split_ifs <;> simp
  have sy (s : ℕ) (t : Fin 2) : ⟪number s l.f (W.st.a t w W.st.Ψ), W.st.a t u W.st.Ψ⟫ = ⟪number s l.f (W.st.a t u W.st.Ψ), W.st.a t w W.st.Ψ⟫ := by
    rw [inner_number s _ _ hm hC, real_inner_comm]
  simp only [St.E_eq, inner_add_left, inner_add_right, inner_sub_right, k, sy, St.gam_eq, Fin.sum_univ_two, Fin.val_zero, Fin.val_one, if_true, zero_ne_one, one_ne_zero, if_false]
  ring

theorem field {Φ : Config N → ℝ} {E : ℝ} (hΦ : HI (fun x => Φ x * W.ψ x ^ 2) E) {n : ℕ} (l u w : ℕ → Fn) (Z : ℕ → ℕ → ℝ) (K : ℕ → ℝ)
    (h : ∀ x (s : ℝ) (y : ℕ → ℝ), ∑ a ∈ range n, (∑ i, l a (x i) - K a) * s * y a ≤ Φ x * s ^ 2 + ∑ a ∈ range n, ∑ b ∈ range n, Z a b / 2 * (y a * y b)) :
    ∑ a ∈ range n, (W.st.gam (mu (l a) (w a)) (u a) - W.st.gam (mu (l a) (u a)) (w a)) ≤
      E + ∑ i ∈ range n, ∑ j ∈ range n, Z i j / 2 * ⟪W.st.E (w i) (u i) - W.st.E (u i) (w i), W.st.E (w j) (u j) - W.st.E (u j) (w j)⟫ := by
  choose φ hφ using W.rep_E
  --> φ : Fn → Fn → Config N → ℝ;  hφ : ∀ (f g : Fn), Rep up (φ f g) ((W.st.E f) g)
  choose y hy e using W.rep_L
  --> y : Fn → Fock;  hy : ∀ (l : Fn), Rep up (fun x => (∑ i, ↑l (x i)) * W.ψ x) (y l)
  --> e : ∀ (l w u : Fn), ⟪y l, (W.st.E w) u - (W.st.E u) w⟫ = (W.st.gam ((mu l) w)) u - (W.st.gam ((mu l) u)) w
  have r (a) := (hφ (w a) (u a)).sub (hφ (u a) (w a))
  --> r : ∀ (a : ℕ), Rep up (fun z => φ (w a) (u a) z - φ (u a) (w a) z) ((W.st.E (w a)) (u a) - (W.st.E (u a)) (w a))
  have z (w u) : ⟪W.st.Ψ, W.st.E w u - W.st.E u w⟫ = 0 := by
    simp only [St.E_eq, inner_sub_right, inner_add_right, W.st.adj', real_inner_comm (W.st.a _ w _), sub_self]
  have := (HI.sum (range n) fun a _ => ((hy (l a)).hi (r a)).sub ((W.rep_psi.hi (r a)).mul (K a))).le
    (hΦ.add (HI.sum (range n) fun a _ => HI.sum (range n) fun b _ => ((r a).hi (r b)).mul (Z a b / 2)))
    fun x => le_of_eq_of_le (by scr) (h x (W.ψ x) fun a => φ (w a) (u a) x - φ (u a) (w a) x)
  --> this : ∑ i ∈ range n, (⟪y (l i), (W.st.E (w i)) (u i) - (W.st.E (u i)) (w i)⟫ - K i * ⟪W.st.Ψ, (W.st.E (w i)) (u i) - (W.st.E (u i)) (w i)⟫) ≤ E + ∑ i ∈ range n, ∑ i_1 ∈ range n, Z i i_1 / 2 * ⟪(W.st.E (w i)) (u i) - (W.st.E (u i)) (w i), (W.st.E (w i_1)) (u i_1) - (W.st.E (u i_1)) (w i_1)⟫
  simpa only [e, z, mul_zero, sub_zero] using this

theorem pairs {κ μ : Type} [Fintype κ] [Fintype μ] (f g : κ → Fn) (u v : μ → Fn) (ξ : μ → κ → ℝ) (Γ : μ → μ → ℝ)
    {w : Config 2 → ℝ} (R : Config 2 → ℝ) (hw : Weight w) (hR : ∀ y, 0 ≤ w y ∧ 1 ≤ w y * R y)
    (hΓ : ∀ m k, HI (fun y => R y * ((∑ a, ξ m a * (f a (y 0) * g a (y 1))) * ∑ a, ξ k a * (f a (y 0) * g a (y 1)))) (Γ m k)) :
    2 * ∑ m, ∑ a, ξ m a * W.st.DD (u m) (v m) (f a) (g a) - ∑ m, ∑ k, Γ m k * W.st.DD (u k) (v k) (u m) (v m) ≤
      ∑ i, ∑ j ∈ Iio i, ((∫ x, w ![x i, x j] * W.ψ x ^ 2) + ∫ x, w ![x j, x i] * W.ψ x ^ 2) := by
  rw [sum_pairs_by_spin up fun i j => ∫ x, w ![x i, x j] * W.ψ x ^ 2]
  --> ⊢ … ≤ ∑ s ∈ range 2, ∑ t ∈ range 2, ∑ i with spin up i = s, ∑ j with spin up j = t ∧ j ≠ i, ∫ (x : Config N), w ![x i, x j] * W.ψ x ^ 2
  have main (s t : ℕ) := lift_pairs (I := (univ : Finset (κ ⊕ μ))) (f := fun a => (Sum.elim f u a).f) (g := fun a => (Sum.elim g v a).f)
    (M := Sum.elim (fun a => Sum.elim (fun _ => 0) fun m => 2 * ξ m a) fun m => Sum.elim (fun _ => 0) fun k => -Γ m k) s t W.pauli W.test hw
    (fun a _ => ⟨(Fn.tr _).rapid, (Fn.tr _).rapid⟩) (fun φ hφ _ => by
      --> s t : ℕ;  φ : (Fin 2 → Space) → ℝ;  hφ : Test φ;  x✝ : s = t → Pauli 2 φ
      --> ⊢ ∑ a, ∑ b, Sum.elim (fun a => Sum.elim (fun x => 0) fun m => 2 * ξ m a) (fun m => Sum.elim (fun x => 0) fun k => -Γ m k) a b * ((∫ (y : Fin 2 → Space), ↑(Sum.elim f u a) (y 0) * ↑(Sum.elim g v a) (y 1) * φ y) * ∫ (y : Fin 2 → Space), ↑(Sum.elim f u b) (y 0) * ↑(Sum.elim g v b) (y 1) * φ y) ≤ ∫ (y : Config 2), w y * φ y ^ 2
      simp only [Fintype.sum_sum_type, Sum.elim_inl, Sum.elim_inr, zero_mul, sum_const_zero, zero_add]
      --> ⊢ ∑ a₁, ∑ a₂, 2 * ξ a₂ a₁ * ((∫ (y : Fin 2 → Space), ↑(f a₁) (y 0) * ↑(g a₁) (y 1) * φ y) * ∫ (y : Fin 2 → Space), ↑(u a₂) (y 0) * ↑(v a₂) (y 1) * φ y) + ∑ a₂, ∑ a₂_1, -Γ a₂ a₂_1 * ((∫ (y : Fin 2 → Space), ↑(u a₂) (y 0) * ↑(v a₂) (y 1) * φ y) * ∫ (y : Fin 2 → Space), ↑(u a₂_1) (y 0) * ↑(v a₂_1) (y 1) * φ y) ≤ ∫ (y : Config 2), w y * φ y ^ 2
      obtain ⟨x, hx⟩ : ∃ x : μ → ℝ, ∀ m, ∫ y : Config 2, u m (y 0) * v m (y 1) * φ y = x m := ⟨_, fun _ => rfl⟩
      have i1 (a) : HI (fun y : Config 2 => f a (y 0) * g a (y 1) * φ y) _ :=
        .of _ (hφ.integrable_mul (((f a).tr.continuous.comp (continuous_apply 0)).mul ((g a).tr.continuous.comp (continuous_apply 1))))
      --> i1 : ∀ (a : κ), HI (fun y => ↑(f a) (y 0) * ↑(g a) (y 1) * φ y) (∫ (x : Config 2), ↑(f a) (x 0) * ↑(g a) (x 1) * φ x)
      have := ((HI.sum univ fun a _ => HI.sum univ fun m _ => (i1 a).mul (2 * ξ m a * x m)).add
        (HI.sum univ fun m _ => HI.sum univ fun k _ => (hΓ m k).mul (-(x m * x k)))).le (HI.of fun y => w y * φ y ^ 2) (fun y => by
          --> y : Config 2
          --> ⊢ ∑ i, ∑ i_1, 2 * ξ i_1 i * x i_1 * (↑(f i) (y 0) * ↑(g i) (y 1) * φ y) + ∑ i, ∑ i_1, -(x i * x i_1) * (R y * ((∑ a, ξ i a * (↑(f a) (y 0) * ↑(g a) (y 1))) * ∑ a, ξ i_1 a * (↑(f a) (y 0) * ↑(g a) (y 1)))) ≤ w y * φ y ^ 2
          obtain ⟨z, hz⟩ : ∃ z : μ → ℝ, ∀ m, ∑ a, ξ m a * (f a (y 0) * g a (y 1)) = z m := ⟨_, fun _ => rfl⟩
          refine le_of_eq_of_le (b := 2 * φ y * (∑ m, x m * z m) + -R y * ((∑ m, x m * z m) * ∑ m, x m * z m)) (congrArg₂ _ ?_ ?_) ?_
          --> ⊢ ∑ i, ∑ i_1, 2 * ξ i_1 i * x i_1 * (↑(f i) (y 0) * ↑(g i) (y 1) * φ y) = 2 * φ y * ∑ m, x m * z m
          · simp only [← hz, mul_sum]; rw [sum_comm]; /-> ⊢ ∑ y_1, ∑ x_1, 2 * ξ y_1 x_1 * x y_1 * (↑(f x_1) (y 0) * ↑(g x_1) (y 1) * φ y) = ∑ x_1, ∑ i, 2 * φ y * (x x_1 * (ξ x_1 i * (↑(f i) (y 0) * ↑(g i) (y 1)))) -/ scr
          --> ⊢ … = -R y * ((∑ m, x m * z m) * ∑ m, x m * z m)
          · simp only [hz]; rw [sum_mul_sum]; simp only [mul_sum]; /-> ⊢ ∑ x_1, ∑ x_2, -(x x_1 * x x_2) * (R y * (z x_1 * z x_2)) = ∑ x_1, ∑ i, -R y * (x x_1 * z x_1 * (x i * z i)) -/ scr
          --> ⊢ 2 * φ y * ∑ m, x m * z m + -R y * ((∑ m, x m * z m) * ∑ m, x m * z m) ≤ w y * φ y ^ 2
          · generalize ∑ m, x m * z m = X
            --> X : ℝ  ⊢ 2 * φ y * X + -R y * (X * X) ≤ w y * φ y ^ 2
            obtain ⟨a, b⟩ := hR y
            --> a : 0 ≤ w y;  b : 1 ≤ w y * R y
            have : 0 < w y := lt_of_le_of_ne a fun h => by rw [← h] at b; /-> b : 1 ≤ 0 * R y;  h : 0 = w y  ⊢ False -/ linarith
            rw [← mul_le_mul_iff_right₀ this]
            --> ⊢ w y * (2 * φ y * X + -R y * (X * X)) ≤ w y * (w y * φ y ^ 2)
            nlinarith [sq_nonneg (w y * φ y - X), mul_nonneg (sub_nonneg.2 b) (sq_nonneg X)])
      --> this : (∑ i, ∑ i_1, 2 * ξ i_1 i * x i_1 * ∫ (x : Config 2), ↑(f i) (x 0) * ↑(g i) (x 1) * φ x) + ∑ i, ∑ i_1, -(x i * x i_1) * Γ i i_1 ≤ ∫ (x : Config 2), w x * φ x ^ 2
      refine le_of_eq_of_le ?_ this
      --> ⊢ … = (∑ i, ∑ i_1, 2 * ξ i_1 i * x i_1 * ∫ (x : Config 2), ↑(f i) (x 0) * ↑(g i) (x 1) * φ x) + ∑ i, ∑ i_1, -(x i * x i_1) * Γ i i_1
      simp only [hx]; /-> ⊢ ∑ x_1, ∑ x_2, 2 * ξ x_2 x_1 * ((∫ (y : Fin 2 → Space), ↑(f x_1) (y 0) * ↑(g x_1) (y 1) * φ y) * x x_2) + ∑ x_1, ∑ x_2, -Γ x_1 x_2 * (x x_1 * x x_2) = … -/ congr 1 <;> scr)
  --> main : ∀ (s t : ℕ), ∑ a, ∑ b, Sum.elim (fun a => Sum.elim (fun x => 0) fun m => 2 * ξ m a) (fun m => Sum.elim (fun x => 0) fun k => -Γ m k) a b * spinRdm₂ up W.ψ s t ↑(Sum.elim f u a) ↑(Sum.elim g v a) ↑(Sum.elim f u b) ↑(Sum.elim g v b) ≤ ∑ i with spin up i = s, ∑ j with spin up j = t ∧ j ≠ i, ∫ (x : Config N), w ![x i, x j] * W.ψ x ^ 2
  refine le_of_eq_of_le ?_ (sum_le_sum fun s _ => sum_le_sum fun t _ => main s t)
  --> ⊢ … = ∑ i ∈ range 2, ∑ i_1 ∈ range 2, ∑ a, ∑ b, Sum.elim (fun a => Sum.elim (fun x => 0) fun m => 2 * ξ m a) (fun m => Sum.elim (fun x => 0) fun k => -Γ m k) a b * spinRdm₂ up W.ψ i i_1 ↑(Sum.elim f u a) ↑(Sum.elim g v a) ↑(Sum.elim f u b) ↑(Sum.elim g v b)
  have e (f g p q : Fn) : W.st.DD f g p q = ∑ s ∈ range 2, ∑ t ∈ range 2, spinRdm₂ up W.ψ s t p.f q.f f.f g.f := by
    simp only [sum_range, St.DD_eq]
    --> ⊢ ∑ s, ∑ t, ⟪((W.st.a t) q) (((W.st.a s) p) W.st.Ψ), ((W.st.a t) g) (((W.st.a s) f) W.st.Ψ)⟫ = ∑ i, ∑ i_1, spinRdm₂ up W.ψ ↑i ↑i_1 ↑p ↑q ↑f ↑g
    exact sum_congr rfl fun s _ => sum_congr rfl fun t _ => inner_destroy₂ s t W.pauli W.test.rapid p.tr.rapid q.tr.rapid f.tr.rapid g.tr.rapid
  simp only [sum_range_succ, sum_range_zero, zero_add, ← sum_add_distrib, ← mul_add] at e ⊢
  --> e : ∀ (f g p q : Fn), ((W.st.DD f g) p) q = spinRdm₂ up W.ψ 0 0 ↑p ↑q ↑f ↑g + spinRdm₂ up W.ψ 0 1 ↑p ↑q ↑f ↑g + (spinRdm₂ up W.ψ 1 0 ↑p ↑q ↑f ↑g + spinRdm₂ up W.ψ 1 1 ↑p ↑q ↑f ↑g)
  --> ⊢ (long)
  simp only [← e, Fintype.sum_sum_type, Sum.elim_inl, Sum.elim_inr, zero_mul, sum_const_zero, zero_add, neg_mul, sum_neg_distrib, ← sub_eq_add_neg]
  --> ⊢ … = ∑ a₁, ∑ a₂, 2 * ξ a₂ a₁ * ((W.st.DD (u a₂) (v a₂)) (f a₁)) (g a₁) + ∑ x, (0 - ∑ x_1, Γ x x_1 * ((W.st.DD (u x_1) (v x_1)) (u x)) (v x))
  rw [sum_comm]; simp only [mul_sum, mul_assoc, zero_sub, sum_neg_distrib]; /-> ⊢ ∑ x, ∑ i, 2 * (ξ i x * ((W.st.DD (u i) (v i)) (f x)) (g x)) - … = ∑ x, ∑ x_1, 2 * (ξ x_1 x * ((W.st.DD (u x_1) (v x_1)) (f x)) (g x)) + -∑ x, … -/ ring
end Wf
end PA
end
end

-- Module GF
section
noncomputable section
namespace PA
open QM Real Finset Numerics
variable {V : Type} [SeminormedAddCommGroup V] [InnerProductSpace ℝ V] (S : St V)
def gF (F : ℕ → ℕ → ℝ) : ℝ := ∑ p ∈ range bM, ∑ q ∈ range bM, F p q * S.gam (chi p) (chi q)
theorem gF_rank (n : ℕ) (L R : ℕ → ℕ → ℝ) :
    gF S (fun p q => ∑ k ∈ range n, L p k * R q k) = ∑ k ∈ range n, S.gam (lc bM (fun p => L p k) chi) (lc bM (fun q => R q k) chi) := by
  simp only [lc_l]; simp only [lc_r, gF, sum_mul, mul_sum]; symm; rw [sum_comm]; sc p hp; rw [sum_comm]; /-> p : ℕ;  hp : p < bM  ⊢ ∑ y ∈ range bM, ∑ x ∈ range n, L p x * (R y x * (S.gam (chi p)) (chi y)) = ∑ x ∈ range bM, ∑ i ∈ range n, L p i * R x i * (S.gam (chi p)) (chi x) -/ scr
theorem gF_add (F G : ℕ → ℕ → ℝ) : gF S (fun p q => F p q + G p q) = gF S F + gF S G := by simp only [gF, add_mul, sum_add_distrib]
theorem gF_sum (n) (F : ℕ → ℕ → ℕ → ℝ) : gF S (fun p q => ∑ a ∈ range n, F a p q) = ∑ a ∈ range n, gF S (F a) := by
  simp only [gF, sum_mul]; symm; rw [sum_comm]; sc p hp; /-> p : ℕ;  hp : p < bM  ⊢ ∑ x ∈ range n, ∑ q ∈ range bM, F x p q * (S.gam (chi p)) (chi q) = ∑ x ∈ range bM, ∑ i ∈ range n, F i p x * (S.gam (chi p)) (chi x) -/ exact sum_comm
theorem lc_sub (n) (c d : ℕ → ℝ) (b : ℕ → Fn) : lc n (fun p => c p - d p) b = lc n c b - lc n d b := by simp only [lc, sub_smul, sum_sub_distrib]
end PA
end
end

-- Module GX
def GX.Facts : Prop :=
  (∀ «h» : ℕ, «h» < (34 : ℕ) → (((Numerics.«hole» (Numerics.«gN» + «h»)) = «h») ∧ (∀ «s» : ℕ, «s» < (Numerics.«hnq» «h») → (((Numerics.«hqs» «h» «s») < Numerics.«bns») ∧ (∀ «m» : ℕ, «m» < (Numerics.«nlf» (Numerics.«hqL» «h» «s»)) → (((Numerics.«hgi» «h» «s» «m») < … (the rest restates the numerics in Lean)
section
set_option maxHeartbeats 300000
noncomputable section
namespace PA
open QM Real Finset Numerics

def qpr (h s m : ℕ) : Fn := Hm (bea (hqs h s)) (bA (hqs h s)) m
def loc (h : ℕ) (c : ℕ → ℕ → ℝ) : Fn := ds (hnq h) (hqL h) fun s m => c s m • qpr h s m
def vf (k : ℕ) : Fn := loc (hole k) (vco k)
def sf (h : ℕ) : Fn := ∑ a ∈ range gN, if hole a = h then mu (ell a) (vf a) else 0
def xf (k : ℕ) : Fn := if k < gN then -mu (ell k) (vf (gN + hole k)) else sf (hole k)
theorem hole_lt (k) : hole k < 34 := by unfold hole; /-> ⊢ min (hole0 k) 33 < 34 -/ omega
theorem hqL_le (h s) : hqL h s ≤ bL (hqs h s) := min_le_right _ _
theorem hqL_lt (h s) : hqL h s < 6 := (hqL_le h s).trans_lt (bL_lt _)
theorem by_hole (F : ℕ → ℕ → ℝ) : ∑ h ∈ range 34, ∑ a ∈ range gN, (if hole a = h then F h a else 0) = ∑ a ∈ range gN, F (hole a) a := by
  rw [sum_comm]; /-> ⊢ (∑ y ∈ range gN, ∑ x ∈ range 34, if hole y = x then F x y else 0) = ∑ a ∈ range gN, F (hole a) a -/ simp [hole_lt]

theorem ds_sq (hB : Base.Facts) {n : ℕ} {a : ℕ → ℝ} (ha : ∀ s, 0 < a s) (A : ℕ → ℕ → ℝ) {L : ℕ → ℕ} (hL : ∀ s, L s < 6) (c : ℕ → ℕ → ℕ → ℕ → ℝ)
    (hc : ∀ s i r j, c s i r j = c r j s i) (φ : Fn →ₗ[ℝ] ℝ) : φ (ds n L fun s i => ds n L fun r j => c s i r j • mu (Hm (a s) (A s) i) (Hm (a r) (A r) j)) =
    ∑ s ∈ range n, (φ (HS (a s + a s) (ctr (a s) (A s) (a s) (A s)) (L s + L s) (synth (a s) (A s) (L s) (a s) (A s) (L s) fun i j => c s i s j)) +
      2 * ∑ r ∈ range s, φ (HS (a s + a r) (ctr (a s) (A s) (a r) (A r)) (L s + L r) (synth (a s) (A s) (L s) (a r) (A r) (L r) fun i j => c s i r j))) := by
  simp only [← synth_eq hB (ha _) (ha _) _ _ (hL _) (hL _)]
  --> ⊢ … = ∑ x ∈ range n, (φ (∑ m ∈ range (nlf (L x)), ∑ n ∈ range (nlf (L x)), c x m x n • (mu (Hm (a x) (A x) m)) (Hm (a x) (A x) n)) + 2 * ∑ x_1 ∈ range x, φ (∑ m ∈ range (nlf (L x)), ∑ n ∈ range (nlf (L x_1)), c x m x_1 n • (mu (Hm (a x) (A x) m)) (Hm (a x_1) (A x_1) n)))
  rw [← sum_sym n (fun s r => φ (∑ i ∈ range (nlf (L s)), ∑ j ∈ range (nlf (L r)), c s i r j • mu (Hm (a s) (A s) i) (Hm (a r) (A r) j)))
    fun s r => congrArg φ (by rw [sum_comm]; sc j hj; sc i hi; /-> s r j : ℕ;  hj : j < nlf (L r);  i : ℕ;  hi : i < nlf (L s)  ⊢ … = c r j s i • (mu (Hm (a r) (A r) j)) (Hm (a s) (A s) i) -/ rw [hc, mu_comm])]
  --> ⊢ … = ∑ i ∈ range n, ∑ j ∈ range n, φ (∑ i_1 ∈ range (nlf (L i)), ∑ j_1 ∈ range (nlf (L j)), c i i_1 j j_1 • (mu (Hm (a i) (A i) i_1)) (Hm (a j) (A j) j_1))
  simp only [ds, map_sum]; sc s hs; /-> s : ℕ;  hs : s < n  ⊢ ∑ x ∈ range (nlf (L s)), ∑ x_1 ∈ range n, ∑ x_2 ∈ range (nlf (L x_1)), φ (c s x x_1 x_2 • (mu (Hm (a s) (A s) x)) (Hm (a x_1) (A x_1) x_2)) = ∑ x ∈ range n, ∑ x_1 ∈ range (nlf (L s)), ∑ x_2 ∈ range (nlf (L x)), φ (c s x_1 x x_2 • (mu (Hm (a s) (A s) x_1)) (Hm (a x) (A x) x_2)) -/ exact sum_comm

theorem lc_psi (c : ℕ → ℝ) : lc bM c psi = lc bM (fun q => ∑ l ∈ range (bM - q), c (q + l) * PsiT q (q + l)) chi := by
  simp only [lc, psi, smul_sum, sum_smul, smul_smul, PsiT]
  --> ⊢ ∑ p ∈ range bM, ∑ x ∈ range (tlen p), (c p * Psi p x) • chi x = ∑ p ∈ range bM, ∑ i ∈ range (bM - p), (c (p + i) * Psi (p + i) p) • chi p
  rw [sum_comm' (t' := range bM) (s' := fun q => Ico q bM) fun l q => by simp only [mem_range, mem_Ico, tlen]; /-> l q : ℕ  ⊢ l < bM ∧ q < min (l + 1) bM ↔ (q ≤ l ∧ l < bM) ∧ q < bM -/ omega]
  --> ⊢ ∑ y ∈ range bM, ∑ x ∈ Ico y bM, (c x * Psi x y) • chi y = …
  sc q hq; /-> q : ℕ;  hq : q < bM  ⊢ ∑ x ∈ Ico q bM, (c x * Psi x q) • chi q = ∑ i ∈ range (bM - q), (c (q + i) * Psi (q + i) q) • chi q -/ rw [sum_Ico_eq_sum_range]

section
variable (hB : Base.Facts) (hb : Bas.Facts) (g : GX.Facts)
include g
theorem qpr_eq {h s m} (a : h < 34) (b : s < hnq h) (c : m < nlf (hqL h s)) : qpr h s m = chi (hgi h s m) := by
  obtain ⟨-, x, y⟩ := ((g.1 h a).2 s b).2 m c; /-> x : psh (hgi h s m) = hqs h s;  y : pmi (hgi h s m) = m -/ rw [chi, x, y, qpr]
theorem lin_loc {h} (a : h < 34) (φ : Fn →ₗ[ℝ] ℝ) (c) : φ (loc h c) = ds (hnq h) (hqL h) fun s m => c s m * φ (chi (hgi h s m)) := by
  rw [loc, ds_r]; unfold ds; sc s hs; sc m hm; /-> s : ℕ;  hs : s < hnq h;  m : ℕ;  hm : m < nlf (hqL h s)  ⊢ (fun s m => c s m * φ (qpr h s m)) s m = (fun s m => c s m * φ (chi (hgi h s m))) s m -/ simp only [qpr_eq g a hs hm]
theorem vf_eq (k) : lc bM (fun p => vDV p k) chi = vf k := by
  simp only [lc, vDV, sum_smul, vf, loc, ds]; rw [sum_comm]; sc s hs; rw [sum_comm]; sc m hm
  --> s : ℕ;  hs : s < hnq (hole k);  m : ℕ;  hm : m < nlf (hqL (hole k) s)
  --> ⊢ ∑ x ∈ range bM, kron (hgi (hole k) s m) x (vco k s m) • chi x = vco k s m • qpr (hole k) s m
  rw [qpr_eq g (hole_lt k) hs hm]; /-> ⊢ ∑ x ∈ range bM, kron (hgi (hole k) s m) x (vco k s m) • chi x = vco k s m • chi (hgi (hole k) s m) -/ exact scatter (((g.1 _ (hole_lt k)).2 s hs).2 m hm).1 _ _
theorem vVV_eq (k l) : ip (vf k) (vf l) = vVV k l := by
  have this (p) : ip (vf k) (chi p) = vVS k p := by rw [ip_comm, vf, lin_loc g (hole_lt k)]; simp only [← SS_eq]; /-> ⊢ (ds (hnq (hole k)) (hqL (hole k)) fun s m => vco k s m * SS p (hgi (hole k) s m)) = vVS k p -/ rfl
  nth_rw 2 [vf]; rw [lin_loc g (hole_lt l)]; simp only [this]; /-> ⊢ (ds (hnq (hole l)) (hqL (hole l)) fun s m => vco l s m * vVS k (hgi (hole l) s m)) = vVV k l -/ rfl
theorem uf_eq {h} (a : h < 34) : vf (gN + h) = loc h (vco (gN + h)) := by rw [vf, (g.1 h a).1]

theorem vf_on {k} (hk : k < gN) : ip (vf (gN + hole k)) (vf (gN + hole k)) = 1 ∧ ip (vf (gN + hole k)) (vf k) = 0 := by
  have r (k) : ip (loc (hole k) (vr (gN + hole k))) (loc (hole k) (vr k)) = ipr k := by
    have this (p) : ip (loc (hole k) (vr (gN + hole k))) (chi p) = urS (hole k) p := by
      rw [ip_comm, lin_loc g (hole_lt k)]; simp only [ip_comm (chi p)]; simp only [← SS_eq]; /-> ⊢ (ds (hnq (hole k)) (hqL (hole k)) fun s m => vr (gN + hole k) s m * SS (hgi (hole k) s m) p) = urS (hole k) p -/ rfl
    rw [lin_loc g (hole_lt k)]; simp only [this]; /-> ⊢ (ds (hnq (hole k)) (hqL (hole k)) fun s m => vr k s m * urS (hole k) (hgi (hole k) s m)) = ipr k -/ rfl
  have r0 := r (gN + hole k); rw [(g.1 _ (hole_lt k)).1] at r0
  --> r0 : (ip (loc (hole k) (vr (gN + hole k)))) (loc (hole k) (vr (gN + hole k))) = ipr (gN + hole k)
  have p := g.2.2.1.2 _ (hole_lt k)
  --> p : 0 < ipr (gN + hole k)
  have e1 : vf (gN + hole k) = (1 / √(ipr (gN + hole k))) • loc (hole k) (vr (gN + hole k)) := by
    rw [uf_eq g (hole_lt k)]; /-> ⊢ loc (hole k) (vco (gN + hole k)) = (1 / √(ipr (gN + hole k))) • loc (hole k) (vr (gN + hole k)) -/ simp [loc, vco, smul_ds, smul_smul]
  have e2 : vf k = loc (hole k) (vr k) - (ipr k / ipr (gN + hole k)) • loc (hole k) (vr (gN + hole k)) := by
    simp only [vf, loc, vco, if_pos hk, ds, smul_sum, smul_smul, sub_smul, sum_sub_distrib]
  rw [e1, e2]; simp only [map_sub, map_smul, LinearMap.smul_apply, smul_eq_mul, r, r0]
  --> ⊢ 1 / √(ipr (gN + hole k)) * (1 / √(ipr (gN + hole k)) * ipr (gN + hole k)) = 1 ∧ 1 / √(ipr (gN + hole k)) * ipr k - ipr k / ipr (gN + hole k) * (1 / √(ipr (gN + hole k)) * ipr (gN + hole k)) = 0
  constructor
  --> ⊢ 1 / √(ipr (gN + hole k)) * (1 / √(ipr (gN + hole k)) * ipr (gN + hole k)) = 1
  · field_simp; /-> ⊢ ipr (gN + hole k) = √(ipr (gN + hole k)) ^ 2 -/ rw [sq_sqrt p.le]
  --> ⊢ 1 / √(ipr (gN + hole k)) * ipr k - ipr k / ipr (gN + hole k) * (1 / √(ipr (gN + hole k)) * ipr (gN + hole k)) = 0
  · field_simp; /-> ⊢ ipr k * (1 - 1) = √(ipr (gN + hole k)) * 0 -/ ring

include hB
theorem xO3_eq {G r t u v s m} (l : t + u + v ≤ lL G + bL r) (hs : s < bns) (d : mon m 0 + mon m 1 + mon m 2 ≤ bL s) :
    xO3 G r t u v s m = ip (H (lb G + bea r) (ctr (lb G) (lC G) (bea r) (bA r)) t u v) (Hm (bea s) (bA s) m) := by
  rw [Hm, ip_H (add_pos (lb_pos _) (bea_pos _)) (bea_pos _)]
  --> ⊢ xO3 G r t u v s m = ov1 t (lb G + bea r) (ctr (lb G) (lC G) (bea r) (bA r) 0) (mon m 0) (bea s) (bA s 0) * ov1 u (lb G + bea r) (ctr (lb G) (lC G) (bea r) (bA r) 1) (mon m 1) (bea s) (bA s 1) * ov1 v (lb G + bea r) (ctr (lb G) (lC G) (bea r) (bA r) 2) (mon m 2) (bea s) (bA s 2)
  have e := g.2.1 s hs
  --> e : ∀ j < bL s + 1, bs1 (bo1 s + j) = s ∧ bt1 (bo1 s + j) = j
  simp only [xO3, xO, e (mon m 0) (by omega), e (mon m 1) (by omega), e (mon m 2) (by omega)]
  --> ⊢ (((if lL G + bL r < t then 0 else sgn (mon m 0) (xO0 G r s * (hpol (t + mon m 0) (xO1 G r s) (xO2 G r s 0) * xO4 G r s 0))) * if lL G + bL r < u then 0 else sgn (mon m 1) (xO0 G r s * (hpol (u + mon m 1) (xO1 G r s) (xO2 G r s 1) * xO4 G r s 1))) * if lL G + bL r < v then 0 else sgn (mon m 2) (xO0 G r s * (hpol (v + mon m 2) (xO1 G r s) (xO2 G r s 2) * xO4 G r s 2))) = …
  rw [if_neg (by omega), if_neg (by omega), if_neg (by omega)]; rfl

omit g hB in
def spc (h e s : ℕ) : Fn := HS (lb (4 * hsite h + e) + bea (hqs h s)) (ctr (lb (4 * hsite h + e)) (lC (4 * hsite h + e)) (bea (hqs h s)) (bA (hqs h s))) (lL (4 * hsite h + e) + hqL h s) (xHC h e s)

omit g in
theorem sf_eq (h) : sf h = ∑ z ∈ range (4 * hnq h), spc h (z / hnq h) (z % hnq h) := by
  refine Eq.trans ?_ (ds_prod hB (n := 4) (m := hnq h) (a := fun e => lb (4 * hsite h + e)) (b := fun s => bea (hqs h s)) (fun _ => lb_pos _) (fun _ => bea_pos _)
    (fun e => lC (4 * hsite h + e)) (fun s => bA (hqs h s)) (L := fun e => lL (4 * hsite h + e)) (fun _ => lL_lt _) (hqL_lt h) (xSC h))
  --> ⊢ sf h = ds 4 (fun e => lL (4 * hsite h + e)) fun s i => ds (hnq h) (hqL h) fun r j => xSC h s i r j • (mu (Hm (lb (4 * hsite h + s)) (lC (4 * hsite h + s)) i)) (Hm (bea (hqs h r)) (bA (hqs h r)) j)
  have this (a) : (if hole a = h then mu (ell a) (vf a) else 0) = ds 4 (fun e => lL (4 * hsite h + e)) fun e i => ds (hnq h) (hqL h) fun s m =>
      (if hole a = h then lco a e i * vco a s m else 0) • mu (lpr h e i) (qpr h s m) := by
    split_ifs with e
    --> e : hole a = h
    --> ⊢ (mu (ell a)) (vf a) = ds 4 (fun e => lL (4 * hsite h + e)) fun e i => ds (hnq h) (hqL h) fun s m => (lco a e i * vco a s m) • (mu (lpr h e i)) (qpr h s m)
    · rw [ell, vf, loc, mu_ds, e]
    --> e : ¬hole a = h
    --> ⊢ 0 = ds 4 (fun e => lL (4 * hsite h + e)) fun e i => ds (hnq h) (hqL h) fun s m => 0 • (mu (lpr h e i)) (qpr h s m)
    · simp [ds]
  simp only [sf, this, sum_ds, ← sum_smul]; unfold ds; sc e he; sc i hi; sc s hs; sc m hm
  --> e : ℕ;  he : e < 4;  i : ℕ;  hi : i < nlf ((fun e => lL (4 * hsite h + e)) e);  s : ℕ;  hs : s < hnq h
  --> m : ℕ;  hm : m < nlf (hqL h s)
  --> ⊢ (fun s m => (∑ i_1 ∈ range gN, if hole i_1 = h then lco i_1 e i * vco i_1 s m else 0) • (mu (lpr h e i)) (qpr h s m)) s m = (fun r j => xSC h e i r j • (mu (Hm (lb (4 * hsite h + e)) (lC (4 * hsite h + e)) i)) …) s m
  beta_reduce; rw [xSC, if_pos ⟨hi, hm⟩]; /-> ⊢ … = (∑ a ∈ range gN, if hole a = h then lco a e i * vco a s m else 0) • … (Hm (bea (hqs h s)) (bA (hqs h s)) m) -/ rfl

include hb in
theorem xTX_eq (k) {p} (hp : p < bM) : xTX k p = ip (xf k) (chi p) := by
  have hh := hole_lt k
  --> hh : hole k < 34
  unfold xTX xf; simp only; split_ifs
  --> h✝ : k < gN
  --> ⊢ -∑ e ∈ range 4, ∑ i ∈ range (nlf (lL (4 * hsite (hole k) + e))), lco k e i * xLU (hole k) p e i = (ip (-(mu (ell k)) (vf (gN + hole k)))) (chi p)
  · rw [map_neg, LinearMap.neg_apply]; congr 1
    --> ⊢ … = (ip ((mu (ell k)) (vf (gN + hole k)))) (chi p)
    rw [show ip (mu (ell k) (vf (gN + hole k))) (chi p) = pf (vf (gN + hole k)) (ell k) (chi p) from ip_congr fun x => by simp only [mu_f]; ring, ell, ds_l]
    --> ⊢ … = ds 4 (fun e => lL (4 * hsite (hole k) + e)) fun s m => lco k s m * ((pf (vf (gN + hole k))) (lpr (hole k) s m)) (chi p)
    unfold ds; sc e he; sc i hi; congr 1
    --> e : ℕ;  he : e < 4;  i : ℕ;  hi : i < nlf ((fun e => lL (4 * hsite (hole k) + e)) e)
    --> ⊢ xLU (hole k) p e i = ((pf (vf (gN + hole k))) (lpr (hole k) e i)) (chi p)
    refine (pair_hi (U := (vf (gN + hole k)).f) (lb_pos _) (bea_pos _) (hB.1 _ (lL_lt _) i hi) (deg_le hB hb hp) (xPE (4 * hsite (hole k) + e) (psh p)) (xMU (hole k) e (psh p)) (fun _ _ _ _ => rfl) fun t u v l => ?_).2.symm
    --> t u v : ℕ;  l : t + u + v ≤ lL (4 * hsite (hole k) + e) + bL (psh p)
    --> ⊢ HI (fun x => h3 (lb (4 * hsite (hole k) + e) + bea (psh p)) (ctr (lb (4 * hsite (hole k) + e)) (lC (4 * hsite (hole k) + e)) (bea (psh p)) (bA (psh p))) t u v x * ↑(vf (gN + hole k)) x) (xMU (hole k) e (psh p) t u v)
    rw [← H_f (add_pos (lb_pos _) (bea_pos _))]; refine (hi_ip _ _).congr (fun _ => rfl) ?_
    --> ⊢ xMU (hole k) e (psh p) t u v = (ip (H … … t u v)) (vf (gN + hole k))
    rw [xMU, if_neg (by omega), uf_eq g hh, loc, ds_r]; unfold ds; sc s hs; sc m hm
    --> s : ℕ;  hs : s < hnq (hole k);  m : ℕ;  hm : m < nlf (hqL (hole k) s)
    --> ⊢ vco (gN + hole k) s m * xO3 (4 * hsite (hole k) + e) (psh p) t u v (hqs (hole k) s) m = (fun s m => vco (gN + hole k) s m * … (qpr (hole k) s m)) s m
    rw [xO3_eq hB g l ((g.1 _ hh).2 s hs).1 ((hB.1 _ (hqL_lt _ _) m hm).trans (hqL_le _ _))]; /-> ⊢ vco (gN + hole k) s m * … (Hm (bea (hqs (hole k) s)) (bA (hqs (hole k) s)) m) = (fun s m => vco (gN + hole k) s m * (ip (H (lb (4 * hsite (hole k) + e) + bea (psh p)) (ctr (lb (4 * hsite (hole k) + e)) (lC (4 * hsite (hole k) + e)) (bea (psh p)) (bA (psh p))) t u v)) (qpr (hole k) s m)) s m -/ rfl
  --> h✝ : ¬k < gN  ⊢ (long)
  · rw [sf_eq hB, map_sum, LinearMap.sum_apply]; sc z hz; rw [spc, HS_l]; unfold tri; sc t ht; sc u hu; sc v hv
    --> z : ℕ;  hz : z < 4 * hnq (hole k);  t : ℕ
    --> ht : t < lL (4 * hsite (hole k) + z / hnq (hole k)) + hqL (hole k) (z % hnq (hole k)) + 1;  u : ℕ
    --> hu : u < lL (4 * hsite (hole k) + z / hnq (hole k)) + hqL (hole k) (z % hnq (hole k)) + 1 - t;  v : ℕ
    --> hv : v < lL (4 * hsite (hole k) + z / hnq (hole k)) + hqL (hole k) (z % hnq (hole k)) + 1 - t - u
    --> ⊢ (long)
    rw [xO3_eq hB g (by have := hqL_le (hole k) (z % hnq (hole k)); omega) (hb.1 p hp).2.1 (deg_le hB hb hp)]; rfl

theorem xf_norm : ∑ k ∈ range gV, glam k * ip (xf k) (xf k) = ∑ h ∈ range 34, xNU h + ∑ h ∈ range 34, glam (gN + h) * ∑ z ∈ range (4 * hnq h), xNS0 h z := by
  rw [gV, sum_range_add]; congr 1
  --> ⊢ ∑ x ∈ range gN, glam x * (ip (xf x)) (xf x) = ∑ h ∈ range 34, xNU h
  · trans ∑ a ∈ range gN, ip (glam a • mu (ell a) (ell a)) (mu (vf (gN + hole a)) (vf (gN + hole a)))
    --> ⊢ … = ∑ a ∈ range gN, (ip (glam a • (mu (ell a)) (ell a))) ((mu (vf (gN + hole a))) (vf (gN + hole a)))
    · sc a ha; simp only [xf, if_pos ha, map_neg, LinearMap.neg_apply, neg_neg, map_smul, LinearMap.smul_apply, smul_eq_mul]
      --> a : ℕ;  ha : a < gN
      --> ⊢ glam a * (ip ((mu (ell a)) (vf (gN + hole a)))) ((mu (ell a)) (vf (gN + hole a))) = glam a * (ip ((mu (ell a)) (ell a))) …
      exact congrArg _ (ip_congr fun x => by simp only [mu_f]; /-> x : Space  ⊢ ↑(ell a) x * ↑(vf (gN + hole a)) x * (↑(ell a) x * ↑(vf (gN + hole a)) x) = ↑(ell a) x * ↑(ell a) x * (↑(vf (gN + hole a)) x * ↑(vf (gN + hole a)) x) -/ ring)
    --> ⊢ ∑ a ∈ range gN, (ip (glam a • (mu (ell a)) (ell a))) ((mu (vf (gN + hole a))) (vf (gN + hole a))) = ∑ h ∈ range 34, xNU h
    rw [← by_hole fun h a => ip (glam a • mu (ell a) (ell a)) (mu (vf (gN + h)) (vf (gN + h)))]; sc h hh
    --> h : ℕ;  hh : h < 34
    --> ⊢ (∑ a ∈ range gN, if hole a = h then … ((mu (vf (gN + h))) (vf (gN + h))) else 0) = xNU h
    have this (a) : (if hole a = h then glam a • mu (ell a) (ell a) else 0) = ds 4 (fun e => lL (4 * hsite h + e)) fun e i => ds 4 (fun e => lL (4 * hsite h + e)) fun s m =>
        (if hole a = h then glam a * (lco a e i * lco a s m) else 0) • mu (lpr h e i) (lpr h s m) := by
      split_ifs with e
      --> e : hole a = h
      --> ⊢ glam a • (mu (ell a)) (ell a) = ds 4 (fun e => lL (4 * hsite h + e)) fun e i => ds 4 (fun e => lL (4 * hsite h + e)) fun s m => (glam a * (lco a e i * lco a s m)) • (mu (lpr h e i)) (lpr h s m)
      · rw [ell, mu_ds, e]; /-> ⊢ (glam a • ds 4 (fun e => lL (4 * hsite h + e)) fun s i => ds 4 (fun e => lL (4 * hsite h + e)) fun r j => (lco a s i * lco a r j) • (mu (lpr h s i)) (lpr h r j)) = … -/ simp only [smul_ds, smul_smul]
      --> e : ¬hole a = h
      --> ⊢ 0 = ds 4 (fun e => lL (4 * hsite h + e)) fun e i => ds 4 (fun e => lL (4 * hsite h + e)) fun s m => 0 • (mu (lpr h e i)) (lpr h s m)
      · simp [ds]
    trans ip (∑ a ∈ range gN, if hole a = h then glam a • mu (ell a) (ell a) else 0) (mu (vf (gN + h)) (vf (gN + h)))
    --> ⊢ … = (ip (∑ a ∈ range gN, if hole a = h then glam a • (mu (ell a)) (ell a) else 0)) ((mu (vf (gN + h))) (vf (gN + h)))
    · rw [map_sum, LinearMap.sum_apply]; sc a ha; /-> a : ℕ;  ha : a < gN  ⊢ (if hole a = h then … else 0) = (ip (if hole a = h then glam a • (mu (ell a)) (ell a) else 0)) ((mu (vf (gN + h))) (vf (gN + h))) -/ split_ifs <;> simp
    --> ⊢ (ip (∑ a ∈ range gN, if hole a = h then glam a • (mu (ell a)) (ell a) else 0)) ((mu (vf (gN + h))) (vf (gN + h))) = xNU h
    simp only [this, sum_ds, ← sum_smul]; rw [uf_eq g hh, loc, mu_ds]; unfold lpr qpr
    rw [← LinearMap.flip_apply ip, ds_sq hB (fun _ => lb_pos _) _ (fun _ => lL_lt _) _ (fun _ _ _ _ => sum_congr rfl fun _ _ => by split_ifs <;> ring)]
    simp only [LinearMap.flip_apply, ds_sq hB (n := hnq h) (fun s => bea_pos (hqs h s)) (fun s => bA (hqs h s)) (hqL_lt h) (fun s i r j => vco (gN + h) s i * vco (gN + h) r j) fun _ _ _ _ => mul_comm _ _]
    simp only [ip_HS (add_pos (lb_pos _) (lb_pos _)) (add_pos (bea_pos _) (bea_pos _))]; rfl
  --> ⊢ ∑ x ∈ range 34, glam (gN + x) * (ip (xf (gN + x))) (xf (gN + x)) = …
  · sc h hh; congr 1
    --> h : ℕ;  hh : h < 34  ⊢ (ip (xf (gN + h))) (xf (gN + h)) = ∑ z ∈ range (4 * hnq h), xNS0 h z
    rw [xf, if_neg (by omega), (g.1 h hh).1, sf_eq hB, form_sums, sum_sym _ _ fun _ _ => ip_comm _ _]; sc z hz
    --> z : ℕ;  hz : z < 4 * hnq h
    --> ⊢ (ip (spc h (z / hnq h) (z % hnq h))) (spc h (z / hnq h) (z % hnq h)) + 2 * ∑ j ∈ range z, (ip (spc h (z / hnq h) (z % hnq h))) (spc h (j / hnq h) (j % hnq h)) = xNS0 h z
    simp only [spc, ip_HS (add_pos (lb_pos _) (bea_pos _)) (add_pos (lb_pos _) (bea_pos _))]
    rw [xNS0, if_pos hz]; rfl

include hb in
theorem x_rest (W : Wf 46 23) : ∑ k ∈ range gV, W.st.gam (vf k) (lc bM (xPT k) psi) + gapx * (∑ l ∈ range bM, W.st.gam (psi l) (psi l) - 46) - xloss ≤
    ∑ k ∈ range gV, W.st.gam (xf k) (vf k) := by
  have g2 := g.2.2.1.1
  --> g2 : 0 < gapx
  have pt (k l) : ip (psi l) (xf k) = xPT k l := by rw [ip_comm, psi, lc_r]; unfold xPT; sc p hp; /-> p : ℕ;  hp : p < tlen l  ⊢ Psi l p * (ip (xf k)) (chi p) = Psi l p * xTX k p -/ rw [xTX_eq hB hb g k (hp.trans_le (tlen_le l))]
  obtain ⟨R, hR⟩ : ∃ R : Form, ∀ f h, R f h = ip f h - ∑ l ∈ range bM, ip (psi l) f * ip (psi l) h :=
    ⟨ip - ∑ l ∈ range bM, (LinearMap.mul ℝ ℝ).compl₁₂ (ip (psi l)) (ip (psi l)), by simp⟩
  have R0 (f) : 0 ≤ R f f := by rw [hR]; /-> ⊢ 0 ≤ (ip f) f - ∑ l ∈ range bM, (ip (psi l)) f * (ip (psi l)) f -/ simpa [sq] using psi_bessel hb f
  have Rs (f h) : R f h = R h f := by rw [hR, hR, ip_comm]; /-> ⊢ (ip h) f - ∑ l ∈ range bM, (ip (psi l)) f * (ip (psi l)) h = (ip h) f - ∑ l ∈ range bM, (ip (psi l)) h * (ip (psi l)) f -/ simp only [mul_comm]
  have lf := ((((W.lf_ip.sub (Wf.LF.sum bM fun l => W.lf_pair (psi l) (psi l))).mul gapx).add
    (Wf.LF.sum gV fun k => (W.lf_pair (xf k) (vf k)).sub (W.lf_pair (vf k) (lc bM (xPT k) psi)))).add
    ((Wf.LF.sum gV fun k => Wf.LF.sum gV fun l => (W.lf_pair (vf k) (vf l)).mul (R (xf k) (xf l))).mul (1 / (4 * gapx)))).nonneg fun f _ => by
      --> f : Fn;  x✝ : Test ↑f
      --> ⊢ 0 ≤ gapx * ((ip f) f - ∑ a ∈ range bM, (ip (psi a)) f * (ip (psi a)) f) + ∑ a ∈ range gV, ((ip (xf a)) f * (ip (vf a)) f - (ip (vf a)) f * (ip (lc bM (xPT a) psi)) f) + 1 / (4 * gapx) * ∑ a ∈ range gV, ∑ a_1 ∈ range gV, (R (xf a)) (xf a_1) * ((ip (vf a)) f * (ip (vf a_1)) f)
      obtain ⟨y, hy⟩ : ∃ y, y = lc gV (fun k => ip (vf k) f) xf := ⟨_, rfl⟩
      have e1 : ∑ k ∈ range gV, (ip (xf k) f * ip (vf k) f - ip (vf k) f * ip (lc bM (xPT k) psi) f) = R y f := by
        rw [hy, lc_l]; sc k hk; rw [lc_l, hR]; simp only [pt]; /-> k : ℕ;  hk : k < gV  ⊢ (ip (xf k)) f * (ip (vf k)) f - (ip (vf k)) f * ∑ p ∈ range bM, xPT k p * (ip (psi p)) f = (ip (vf k)) f * ((ip (xf k)) f - ∑ p ∈ range bM, xPT k p * (ip (psi p)) f) -/ ring
      have e2 : ∑ k ∈ range gV, ∑ l ∈ range gV, R (xf k) (xf l) * (ip (vf k) f * ip (vf l) f) = R y y := by rw [hy, lc_quad, quad]; /-> ⊢ … = ∑ i ∈ range gV, ∑ j ∈ range gV, (ip (vf i)) f * (R (xf i)) (xf j) * (ip (vf j)) f -/ scr
      rw [e1, e2, ← hR]
      --> ⊢ 0 ≤ gapx * (R f) f + (R y) f + 1 / (4 * gapx) * (R y) y
      refine (div_nonneg (R0 ((2 * gapx) • f + y)) (show 0 ≤ 4 * gapx by positivity)).trans_eq ?_
      --> ⊢ (R ((2 * gapx) • f + y)) ((2 * gapx) • f + y) / (4 * gapx) = …
      simp only [map_add, map_smul, LinearMap.add_apply, LinearMap.smul_apply, smul_eq_mul, Rs f y]; field_simp; /-> ⊢ 2 * gapx * (2 * gapx * (R f) f + (R y) f) + (2 * gapx * (R y) f + (R y) y) = gapx * 4 * (gapx * (R f) f + (R y) f) + (R y) y -/ ring
  --> lf : 0 ≤ gapx * (↑46 - ∑ a ∈ range bM, (W.st.gam (psi a)) (psi a)) + ∑ a ∈ range gV, ((W.st.gam (xf a)) (vf a) - (W.st.gam (vf a)) (lc bM (xPT a) psi)) + 1 / (4 * gapx) * ∑ a ∈ range gV, ∑ a_1 ∈ range gV, (R (xf a)) (xf a_1) * (W.st.gam (vf a)) (vf a_1)
  have h1 := psd_trace g.2.2.2.1 (psd_form R R0 gV xf) fun _ _ _ _ => Rs _ _
  --> h1 : 0 ≤ ∑ i ∈ range gV, ∑ j ∈ range gV, (kron i j (glam i) - vVV i j) * (R (xf i)) (xf j)
  have h2 := psd_trace (psd_form ((2 : ℝ) • ip - W.st.gam) (fun f => by simpa using W.st.gam_le f) gV vf) (psd_form R R0 gV xf) fun _ _ _ _ => Rs _ _
  --> h2 : 0 ≤ ∑ i ∈ range gV, ∑ j ∈ range gV, ((2 • ip - W.st.gam) (vf i)) (vf j) * (R (xf i)) (xf j)
  simp only [LinearMap.sub_apply, LinearMap.smul_apply, smul_eq_mul, sub_mul, sum_sub_distrib, mul_assoc, ← mul_sum, vVV_eq g] at h1 h2
  --> h1 : 0 ≤ ∑ x ∈ range gV, ∑ x_1 ∈ range gV, kron x x_1 (glam x) * (R (xf x)) (xf x_1) - ∑ x ∈ range gV, ∑ x_1 ∈ range gV, vVV x x_1 * (R (xf x)) (xf x_1)
  --> h2 : 0 ≤ 2 * ∑ i ∈ range gV, ∑ i_1 ∈ range gV, vVV i i_1 * (R (xf i)) (xf i_1) - ∑ x ∈ range gV, ∑ x_1 ∈ range gV, (W.st.gam (vf x)) (vf x_1) * (R (xf x)) (xf x_1)
  rw [sum_congr rfl (g := fun i => glam i * ip (xf i) (xf i) - glam i * ∑ l ∈ range bM, xPT i l * xPT i l) fun i hi => by
    --> i : ℕ;  hi : i ∈ range gV
    --> ⊢ ∑ x ∈ range gV, kron i x (glam i) * (R (xf i)) (xf x) = glam i * (ip (xf i)) (xf i) - glam i * ∑ l ∈ range bM, xPT i l * xPT i l
    simp only [kron, ite_mul, zero_mul, sum_ite_eq, hi, if_true]; simp only [hR, pt, mul_sub], sum_sub_distrib, xf_norm hB g] at h1
  --> h1 : 0 ≤ ∑ h ∈ range 34, xNU h + ∑ h ∈ range 34, glam (gN + h) * ∑ z ∈ range (4 * hnq h), xNS0 h z - ∑ x ∈ range gV, glam x * ∑ l ∈ range bM, xPT x l * xPT x l - …
  have : 1 / (4 * gapx) * ∑ k ∈ range gV, ∑ l ∈ range gV, R (xf k) (xf l) * W.st.gam (vf k) (vf l) ≤ xloss := by
    simp only [mul_comm (R _ _)]
    --> ⊢ 1 / (4 * gapx) * ∑ x ∈ range gV, ∑ x_1 ∈ range gV, (W.st.gam (vf x)) (vf x_1) * (R (xf x)) (xf x_1) ≤ xloss
    rw [xloss, le_div_iff₀ (by positivity), show ∀ x, 1 / (4 * gapx) * x * (2 * gapx) = x / 2 from fun x => by field_simp; ring]; /-> ⊢ (∑ x ∈ range gV, …) / 2 ≤ ∑ h ∈ range 34, xNU h + ∑ h ∈ range 34, glam (gN + h) * ∑ z ∈ range (4 * hnq h), xNS0 h z - ∑ k ∈ range gV, glam k * ∑ l ∈ range bM, xPT k l * xPT k l -/ linarith
  rw [sum_sub_distrib] at lf; push_cast at lf; /-> lf : 0 ≤ gapx * (46 - …) + (∑ x ∈ range gV, (W.st.gam (xf x)) (vf x) - ∑ x ∈ range gV, (W.st.gam (vf x)) (lc bM (xPT x) psi)) + … -/ linarith

include hb in
theorem g_bound (hR : Rad.Facts) (hf : Fld.Facts) (W : Wf 46 23) {E : ℝ} (hE : HI (fun x => Phi x * W.ψ x ^ 2) E) :
    gF W.st FG + gapx * (∑ l ∈ range bM, W.st.gam (psi l) (psi l) - 46) - xloss ≤ E := by
  obtain ⟨K, hK⟩ := field_ineq hB hR hf
  --> K : ℕ → ℝ
  --> hK : ∀ (x : Config 46) (s : ℝ) (y : ℕ → ℝ), ∑ a ∈ range gN, (∑ i, ↑(ell a) (x i) - K a) * s * y a ≤ Phi x * s ^ 2 + ∑ a ∈ range gN, ∑ b ∈ range gN, lZ a b / 2 * (y a * y b)
  have a1 := W.field hE ell (fun a => vf (gN + hole a)) vf lZ K hK
  --> a1 : ∑ a ∈ range gN, ((W.st.gam ((mu (ell a)) (vf a))) (vf (gN + hole a)) - (W.st.gam ((mu (ell a)) (vf (gN + hole a)))) (vf a)) ≤ E + ∑ i ∈ range gN, ∑ j ∈ range gN, lZ i j / 2 * inner ℝ ((W.st.E (vf i)) (vf (gN + hole i)) - (W.st.E (vf (gN + hole i))) (vf i)) ((W.st.E (vf j)) (vf (gN + hole j)) - (W.st.E (vf (gN + hole j))) (vf j))
  have rr (i j) : gRR i j = ∑ k ∈ range gN, gR k i * gR k j := by
    unfold gRR; split_ifs with e
    --> e : hole i = hole j  ⊢ ∑ k ∈ range gN, gR k i * gR k j = ∑ k ∈ range gN, gR k i * gR k j
    · rfl
    --> e : ¬hole i = hole j  ⊢ 0 = ∑ k ∈ range gN, gR k i * gR k j
    · refine (sum_eq_zero fun k _ => ?_).symm
      --> k : ℕ;  x✝ : k ∈ range gN  ⊢ gR k i * gR k j = 0
      unfold gR kron; /-> ⊢ ((if hole k = hole i then gR0 k i else 0) * if hole k = hole j then gR0 k j else 0) = 0 -/ split_ifs <;> first | omega | simp
  have a2 := W.st.rpa (n := gN) (fun a => vf (gN + hole a)) vf gR gC lZ (fun _ h => (vf_on g h).1) (fun _ h => (vf_on g h).2)
    (fun i j => by by_cases e : hole i = hole j <;> simp [gR, kron, e]) (by have := g.2.2.2.2.1; simp only [rr] at this; exact this)
  --> a2 : ∑ i ∈ range gN, ∑ j ∈ range gN, lZ i j / 2 * inner ℝ ((W.st.E (vf i)) (vf (gN + hole i)) - (W.st.E (vf (gN + hole i))) (vf i)) ((W.st.E (vf j)) (vf (gN + hole j)) - (W.st.E (vf (gN + hole j))) (vf j)) ≤ ∑ i ∈ range gN, (2 * (W.st.gam (vf i)) (vf i) + ∑ j ∈ range gN, gC i j * ((ip (vf i)) (vf j) * (W.st.gam (vf (gN + hole i))) (vf (gN + hole j)) - (ip (vf (gN + hole i))) (vf (gN + hole j)) * (W.st.gam (vf i)) (vf j)))
  have a3 := x_rest hB hb g W
  --> a3 : ∑ k ∈ range gV, (W.st.gam (vf k)) (lc bM (xPT k) psi) + gapx * (∑ l ∈ range bM, (W.st.gam (psi l)) (psi l) - 46) - xloss ≤ ∑ k ∈ range gV, (W.st.gam (xf k)) (vf k)
  generalize W.st = S at *
  --> S : St Fock
  --> a1 : ∑ a ∈ range gN, ((S.gam ((mu (ell a)) (vf a))) (vf (gN + hole a)) - (S.gam ((mu (ell a)) (vf (gN + hole a)))) (vf a)) ≤ E + ∑ i ∈ range gN, ∑ j ∈ range gN, lZ i j / 2 * inner ℝ ((S.E (vf i)) (vf (gN + hole i)) - (S.E (vf (gN + hole i))) (vf i)) ((S.E (vf j)) (vf (gN + hole j)) - (S.E (vf (gN + hole j))) (vf j))
  --> a2 : ∑ i ∈ range gN, ∑ j ∈ range gN, lZ i j / 2 * inner ℝ ((S.E (vf i)) (vf (gN + hole i)) - (S.E (vf (gN + hole i))) (vf i)) ((S.E (vf j)) (vf (gN + hole j)) - (S.E (vf (gN + hole j))) (vf j)) ≤ ∑ i ∈ range gN, (2 * (S.gam (vf i)) (vf i) + ∑ j ∈ range gN, gC i j * ((ip (vf i)) (vf j) * (S.gam (vf (gN + hole i))) (vf (gN + hole j)) - … * (S.gam (vf i)) (vf j)))
  --> a3 : ∑ k ∈ range gV, (S.gam (vf k)) (lc bM (xPT k) psi) + gapx * (∑ l ∈ range bM, (S.gam (psi l)) (psi l) - 46) - xloss ≤ ∑ k ∈ range gV, (S.gam (xf k)) (vf k)
  --> ⊢ gF S FG + gapx * (∑ l ∈ range bM, (S.gam (psi l)) (psi l) - 46) - xloss ≤ E
  have e1 : ∑ k ∈ range gV, S.gam (xf k) (vf k) = ∑ a ∈ range gN, (S.gam (mu (ell a) (vf a)) (vf (gN + hole a)) - S.gam (mu (ell a) (vf (gN + hole a))) (vf a)) := by
    rw [gV, sum_range_add, sum_sub_distrib, sub_eq_neg_add, ← sum_neg_distrib, ← by_hole fun h a => S.gam (mu (ell a) (vf a)) (vf (gN + h))]; congr 1
    --> ⊢ ∑ x ∈ range gN, (S.gam (xf x)) (vf x) = ∑ x ∈ range gN, -(S.gam ((mu (ell x)) (vf (gN + hole x)))) (vf x)
    · sc a ha; /-> a : ℕ;  ha : a < gN  ⊢ (S.gam (xf a)) (vf a) = -(S.gam ((mu (ell a)) (vf (gN + hole a)))) (vf a) -/ simp [xf, ha]
    --> ⊢ ∑ x ∈ range 34, (S.gam (xf (gN + x))) (vf (gN + x)) = ∑ h ∈ range 34, ∑ a ∈ range gN, if hole a = h then (S.gam ((mu (ell a)) (vf a))) (vf (gN + h)) else 0
    · sc h hh; rw [xf, if_neg (by omega), (g.1 h hh).1, sf, map_sum, LinearMap.sum_apply]; sc a ha; /-> h : ℕ;  hh : h < 34;  a : ℕ;  ha : a < gN  ⊢ (S.gam (if hole a = h then (mu (ell a)) (vf a) else 0)) (vf (gN + h)) = … -/ split_ifs <;> simp
  have e2 : gF S FG = ∑ k ∈ range gV, S.gam (vf k) (lc bM (xPT k) psi) - (∑ k ∈ range gN, ∑ l ∈ range gN, gCW k l * S.gam (vf k) (vf l) +
      ∑ h ∈ range 34, ∑ j ∈ range 34, gCU h j * S.gam (vf (gN + h)) (vf (gN + j))) := by
    unfold FG; rw [gF_rank]; simp only [vf_eq g, gRT, lc_sub, map_sub, sum_sub_distrib]; congr 1
    --> ⊢ ∑ x ∈ range gV, (S.gam (vf x)) (lc bM (fun p => ∑ l ∈ range (bM - p), xPT x (p + l) * PsiT p (p + l)) chi) = …
    · sc k hk; /-> k : ℕ;  hk : k < gV  ⊢ (S.gam (vf k)) (lc bM (fun p => ∑ l ∈ range (bM - p), xPT k (p + l) * PsiT p (p + l)) chi) = (S.gam (vf k)) (lc bM (xPT k) psi) -/ rw [lc_psi]
    --> ⊢ ∑ x ∈ range gV, (S.gam (vf x)) (lc bM (fun p => if x < gN then ∑ l ∈ range gN, gCW x l * vDV p l else ∑ g ∈ range 34, gCU (x - gN) g * vDV p (gN + g)) chi) = … + …
    rw [gV, sum_range_add]; congr 1 <;> sc k hk
    --> k : ℕ;  hk : k < gN
    --> ⊢ (S.gam (vf k)) (lc bM (fun p => if k < gN then ∑ l ∈ range gN, gCW k l * vDV p l else ∑ g ∈ range 34, gCU (k - gN) g * vDV p (gN + g)) chi) = …
    · simp only [if_pos hk]; rw [← lc_lc, lc_r]; /-> ⊢ ∑ p ∈ range gN, gCW k p * (S.gam (vf k)) (lc bM (fun p_1 => vDV p_1 p) chi) = … -/ simp only [vf_eq g]
    --> k : ℕ;  hk : k < 34
    --> ⊢ (S.gam (vf (gN + k))) (lc bM (fun p => if gN + k < gN then ∑ l ∈ range gN, gCW (gN + k) l * vDV p l else ∑ g ∈ range 34, gCU (gN + k - gN) g * vDV p (gN + g)) chi) = ∑ j ∈ range 34, gCU k j * (S.gam (vf (gN + k))) (vf (gN + j))
    · simp only [add_lt_iff_neg_left, Nat.not_lt_zero, if_false, Nat.add_sub_cancel_left]; rw [← lc_lc, lc_r]; /-> ⊢ ∑ p ∈ range 34, gCU k p * (S.gam (vf (gN + k))) (lc bM (fun p_1 => vDV p_1 (gN + p)) chi) = … -/ simp only [vf_eq g]
  have e3 : ∑ h ∈ range 34, ∑ j ∈ range 34, gCU h j * S.gam (vf (gN + h)) (vf (gN + j)) =
      ∑ k ∈ range gN, ∑ l ∈ range gN, gC k l * vVV k l * S.gam (vf (gN + hole k)) (vf (gN + hole l)) := by
    rw [← by_hole fun h k => ∑ l ∈ range gN, gC k l * vVV k l * S.gam (vf (gN + h)) (vf (gN + hole l))]; sc h hh
    --> h : ℕ;  hh : h < 34
    --> ⊢ … = ∑ a ∈ range gN, if hole a = h then ∑ l ∈ range gN, gC a l * vVV a l * (S.gam (vf (gN + h))) (vf (gN + hole l)) else 0
    simp only [gCU, sum_mul]; rw [sum_comm]; sc k hk; split_ifs
    --> k : ℕ;  hk : k < gN;  h✝ : hole k = h
    --> ⊢ ∑ x ∈ range 34, (∑ l ∈ range gN, if hole l = x then gC k l * vVV k l else 0) * (S.gam (vf (gN + h))) (vf (gN + x)) = ∑ l ∈ range gN, gC k l * vVV k l * …
    · simp only [sum_mul, ite_mul, zero_mul]; /-> ⊢ (∑ x ∈ range 34, ∑ x_1 ∈ range gN, if hole x_1 = x then gC k x_1 * vVV k x_1 * (S.gam (vf (gN + h))) (vf (gN + x)) else 0) = … -/ exact by_hole _
    --> k : ℕ;  hk : k < gN;  h✝ : ¬hole k = h  ⊢ ∑ x ∈ range 34, 0 * (S.gam (vf (gN + h))) (vf (gN + x)) = 0
    · simp
  have e4 : ∑ k ∈ range gN, ∑ l ∈ range gN, gCW k l * S.gam (vf k) (vf l) + ∑ k ∈ range gN, ∑ l ∈ range gN, gC k l * vVV k l * S.gam (vf (gN + hole k)) (vf (gN + hole l)) =
      ∑ i ∈ range gN, (2 * S.gam (vf i) (vf i) + ∑ j ∈ range gN, gC i j * (vVV i j * S.gam (vf (gN + hole i)) (vf (gN + hole j)) - vVV (gN + hole i) (gN + hole j) * S.gam (vf i) (vf j))) := by
    rw [← sum_add_distrib]; sc k hk
    --> k : ℕ;  hk : k < gN
    --> ⊢ … + … = 2 * (S.gam (vf k)) (vf k) + ∑ j ∈ range gN, gC k j * (vVV k j * (S.gam (vf (gN + hole k))) (vf (gN + hole j)) - vVV (gN + hole k) (gN + hole j) * (S.gam (vf k)) (vf j))
    simp only [gCW, kron, sub_mul, mul_sub, sum_sub_distrib, ite_mul, zero_mul, sum_ite_eq, mem_range, hk, if_true, mul_assoc]; /-> ⊢ 2 * (S.gam (vf k)) (vf k) - ∑ x ∈ range gN, gC k x * (vVV (gN + hole k) (gN + hole x) * (S.gam (vf k)) (vf x)) + ∑ x ∈ range gN, gC k x * (vVV k x * (S.gam (vf (gN + hole k))) (vf (gN + hole x))) = 2 * (S.gam (vf k)) (vf k) + (∑ x ∈ range gN, gC k x * (vVV k x * (S.gam (vf (gN + hole k))) (vf (gN + hole x))) - ∑ x ∈ range gN, gC k x * (vVV (gN + hole k) (gN + hole x) * (S.gam (vf k)) (vf x))) -/ ring
  simp only [vVV_eq g] at a2
  --> a2 : … ≤ ∑ x ∈ range gN, (2 * (S.gam (vf x)) (vf x) + ∑ x_1 ∈ range gN, gC x x_1 * (vVV x x_1 * (S.gam (vf (gN + hole x))) (vf (gN + hole x_1)) - vVV (gN + hole x) (gN + hole x_1) * (S.gam (vf x)) (vf x_1)))
  linarith
end
end PA
end
end

-- Module Pair
def Pair.Facts : Prop :=
  (∀ «y» : ℕ, «y» < (2 : ℕ) → (∀ «p» : ℕ, «p» < (Numerics.«fnp» «y») → (((Numerics.«fmi» «y» «p») < (Numerics.«nlf» (Numerics.«fL» «y» (Numerics.«fsh» «y» «p»)))) ∧ (((Numerics.«fsh» «y» «p») < (Numerics.«fns» «y»)) ∧ (∀ «q» : ℕ, «q» < («p» + (1 : ℕ)) → (((Numerics.«fsh» … (the rest restates the numerics in Lean)
section
set_option maxHeartbeats 300000
noncomputable section
namespace PA
open QM QM.HermiteGaussian Real Finset Numerics

def z0 : ℕ → ℝ := fun _ => 0
def pj (t : ℕ) (p : ℝ) (s : ℕ) (q a b : ℝ) : ℝ :=
  √(π / (q + a + b)) * ∑ j ∈ range (s + 1), pex s q 0 0 a 0 j * tr1 t p 0 0 a 0 j ((q + a) * b / (q + a + b)) (mid q 0 a 0)
theorem mid_zero (a b) : mid a 0 b 0 = 0 := by simp [mid]
theorem D_odd {t : ℕ} (h : t % 2 = 1) (a) : D t a 0 = 0 := by
  have := D_neg t a 0; rw [(Nat.odd_iff.2 h).neg_one_pow, neg_zero] at this; /-> this : D t a 0 = -1 * D t a 0 -/ linarith
theorem pex_odd {i j t : ℕ} (h : (i + j + t) % 2 = 1) (a b) : pex i a 0 j b 0 t = 0 := by
  unfold pex; split_ifs
  --> h✝ : i + j < t  ⊢ 0 = 0
  · rfl
  --> h✝ : ¬i + j < t  ⊢ ecf i j t (a / (a + b)) * hder (i + j - t) (a * b / (a + b)) (0 - 0) = 0
  · rw [hder_eq, sub_self, D_odd (by omega), mul_zero]
theorem pj_odd {t s : ℕ} (h : ¬(t + s) % 2 = 0) (p q a b) : pj t p s q a b = 0 := by
  refine mul_eq_zero_of_right _ (sum_eq_zero fun j _ => ?_)
  --> j : ℕ;  x✝ : j ∈ range (s + 1)
  --> ⊢ pex s q 0 0 a 0 j * tr1 t p 0 0 a 0 j ((q + a) * b / (q + a + b)) (mid q 0 a 0) = 0
  by_cases e : (s + 0 + j) % 2 = 1
  --> e : (s + 0 + j) % 2 = 1
  · rw [pex_odd e, zero_mul]
  --> e : ¬(s + 0 + j) % 2 = 1
  refine mul_eq_zero_of_right _ (sum_eq_zero fun i _ => ?_)
  --> i : ℕ;  x✝ : i ∈ range (t + 0 + 1)
  --> ⊢ pex t p 0 0 a 0 i * ov1 i (p + a) (mid p 0 a 0) j ((q + a) * b / (q + a + b)) (mid q 0 a 0) = 0
  by_cases f : (t + 0 + i) % 2 = 1
  --> f : (t + 0 + i) % 2 = 1
  · rw [pex_odd f, zero_mul]
  --> f : ¬(t + 0 + i) % 2 = 1
  rw [ov1_eq, mid_zero, mid_zero, sub_self, D_odd (by omega)]; /-> ⊢ pex t p 0 0 a 0 i * ((-1) ^ j * (√(π / (p + a + (q + a) * b / (q + a + b))) * 0)) = 0 -/ simp
theorem pt_z0 : pt z0 = 0 := by ext k; /-> k : Fin 3  ⊢ (pt z0).ofLp k = WithLp.ofLp 0 k -/ fin_cases k <;> rfl

theorem pairH {p q a b : ℝ} (hp : 0 < p + a + 2 * min b 0) (hq : 0 < q + a + 2 * min b 0) (t u v i j k) :
    HI (fun z : Space × Space => h3 p z0 t u v z.1 * h3 q z0 i j k z.2 * (gs a z0 z.1 * gs a z0 z.2 * exp (-b * ‖z.1 - z.2‖ ^ 2)))
      (pj t p i q a b * pj u p j q a b * pj v p k q a b) := by
  have m1 := min_le_left b 0
  --> m1 : min b 0 ≤ b
  have m2 := min_le_right b 0
  --> m2 : min b 0 ≤ 0
  generalize min b 0 = m at *
  --> m : ℝ;  hp : 0 < p + a + 2 * m;  hq : 0 < q + a + 2 * m;  m1 : m ≤ b;  m2 : m ≤ 0
  have int : Integrable fun z : Space × Space => h3 p z0 t u v z.1 * h3 q z0 i j k z.2 * (gs a z0 z.1 * gs a z0 z.2 * exp (-b * ‖z.1 - z.2‖ ^ 2)) := by
    have := ((hi_hg (a := p) (b := a + 2 * m) (by linarith) z0 z0 t u v).1.mul_prod (hi_hg (a := q) (b := a + 2 * m) (by linarith) z0 z0 i j k).1).bdd_mul
      (f := fun z : Space × Space => exp (-b * ‖z.1 - z.2‖ ^ 2 + 2 * m * (‖z.1‖ ^ 2 + ‖z.2‖ ^ 2))) (c := 1) (Continuous.aestronglyMeasurable (by fun_prop)) (.of_forall fun z => by
        --> z : Space × Space  ⊢ ‖rexp (-b * ‖z.1 - z.2‖ ^ 2 + 2 * m * (‖z.1‖ ^ 2 + ‖z.2‖ ^ 2))‖ ≤ 1
        rw [norm_eq_abs, abs_exp, exp_le_one_iff]
        --> ⊢ -b * ‖z.1 - z.2‖ ^ 2 + 2 * m * (‖z.1‖ ^ 2 + ‖z.2‖ ^ 2) ≤ 0
        have : ‖z.1 - z.2‖ ^ 2 ≤ 2 * (‖z.1‖ ^ 2 + ‖z.2‖ ^ 2) := by nlinarith [norm_sub_le z.1 z.2, norm_nonneg (z.1 - z.2), sq_nonneg (‖z.1‖ - ‖z.2‖)]
        nlinarith [sq_nonneg ‖z.1 - z.2‖])
    --> this : Integrable (fun x => rexp (-b * ‖x.1 - x.2‖ ^ 2 + 2 * m * (‖x.1‖ ^ 2 + ‖x.2‖ ^ 2)) * (h3 p z0 t u v x.1 * gs (a + 2 * m) z0 x.1 * (h3 q z0 i j k x.2 * gs (a + 2 * m) z0 x.2))) (volume.prod volume)
    refine this.congr (.of_forall fun z => ?_)
    --> z : Space × Space
    --> ⊢ (fun x => rexp (-b * ‖x.1 - x.2‖ ^ 2 + 2 * m * (‖x.1‖ ^ 2 + ‖x.2‖ ^ 2)) * (h3 p z0 t u v x.1 * gs (a + 2 * m) z0 x.1 * (h3 q z0 i j k x.2 * gs (a + 2 * m) z0 x.2))) z = … z
    have : exp (-b * ‖z.1 - z.2‖ ^ 2 + 2 * m * (‖z.1‖ ^ 2 + ‖z.2‖ ^ 2)) * gs (a + 2 * m) z0 z.1 * gs (a + 2 * m) z0 z.2 = gs a z0 z.1 * gs a z0 z.2 * exp (-b * ‖z.1 - z.2‖ ^ 2) := by
      simp only [gs, pt_z0, sub_zero, ← exp_add]; congr 1; /-> ⊢ -b * ‖z.1 - z.2‖ ^ 2 + 2 * m * (‖z.1‖ ^ 2 + ‖z.2‖ ^ 2) + -(a + 2 * m) * ‖z.1‖ ^ 2 + -(a + 2 * m) * ‖z.2‖ ^ 2 = -a * ‖z.1‖ ^ 2 + -a * ‖z.2‖ ^ 2 + -b * ‖z.1 - z.2‖ ^ 2 -/ ring
    simp only [← this]; /-> ⊢ rexp (-b * ‖z.1 - z.2‖ ^ 2 + 2 * m * (‖z.1‖ ^ 2 + ‖z.2‖ ^ 2)) * (h3 p z0 t u v z.1 * gs (a + 2 * m) z0 z.1 * (h3 q z0 i j k z.2 * gs (a + 2 * m) z0 z.2)) = … * (rexp (-b * ‖z.1 - z.2‖ ^ 2 + 2 * m * (‖z.1‖ ^ 2 + ‖z.2‖ ^ 2)) * gs (a + 2 * m) z0 z.1 * gs (a + 2 * m) z0 z.2) -/ ring
  have q1 : 0 < q + a + b := by linarith
  have p1 : 0 < p + a + (q + a) * b / (q + a + b) := by
    have : 2 * m ≤ (q + a) * b / (q + a + b) := by
      rw [le_div_iff₀ q1]; /-> ⊢ 2 * m * (q + a + b) ≤ (q + a) * b -/ nlinarith [mul_nonneg (sub_nonneg.2 m1) (show 0 ≤ q + a - 2 * m by linarith), mul_nonneg (neg_nonneg.2 m2) hq.le]
    linarith
  have inn (s x) := hi_DDD (a := q) (b := a) (c := b) (by linarith) q1 s 0 0 0 0 x
  --> inn : ∀ (s : ℕ) (x : ℝ), HI (fun x_1 => D s q (0 - x_1) * D 0 a (0 - x_1) * D 0 b (x - x_1)) (tr1 s q 0 0 a 0 0 b x)
  have out (t s) : HI (fun x => D t p (0 - x) * D 0 a (0 - x) * tr1 s q 0 0 a 0 0 b x) (pj t p s q a b) :=
    ((HI.sum (range (s + 1)) fun j _ => (hi_DDD (by linarith) p1 t 0 j 0 0 (mid q 0 a 0)).mul (pex s q 0 0 a 0 j)).mul √(π / (q + a + b))).congr
      (fun x => by rw [tr1]; simp only [ov1_eq, add_zero, mul_sum]; scr) rfl
  refine ⟨int, (integral_prod _ int).trans ((hi3 (out t i) (out u j) (out v k)).congr (fun x => ?_) rfl).2⟩
  --> x : Space
  --> ⊢ ∫ (y : Space), h3 p z0 t u v (x, y).1 * h3 q z0 i j k (x, y).2 * (gs a z0 (x, y).1 * gs a z0 (x, y).2 * rexp (-b * ‖(x, y).1 - (x, y).2‖ ^ 2)) = D t p (0 - x.ofLp 0) * D 0 a (0 - x.ofLp 0) * tr1 i q 0 0 a 0 0 b (x.ofLp 0) * (D u p (0 - x.ofLp 1) * D 0 a (0 - x.ofLp 1) * tr1 j q 0 0 a 0 0 b (x.ofLp 1)) * (D v p (0 - x.ofLp 2) * D 0 a (0 - x.ofLp 2) * tr1 k q 0 0 a 0 0 b (x.ofLp 2))
  refine (((hi3 (inn i (x 0)) (inn j (x 1)) (inn k (x 2))).mul (h3 p z0 t u v x * gs a z0 x)).congr (fun y => ?_) ?_).2
  --> y : Space
  --> ⊢ … = h3 p z0 t u v x * gs a z0 x * (D i q (0 - y.ofLp 0) * D 0 a (0 - y.ofLp 0) * D 0 b (x.ofLp 0 - y.ofLp 0) * (D j q (0 - y.ofLp 1) * D 0 a (0 - y.ofLp 1) * D 0 b (x.ofLp 1 - y.ofLp 1)) * (D k q (0 - y.ofLp 2) * D 0 a (0 - y.ofLp 2) * D 0 b (x.ofLp 2 - y.ofLp 2)))
  · simp only [show exp (-b * ‖x - y‖ ^ 2) = gs b (co x) y by rw [gs, pt_co, norm_sub_rev]]; simp only [gs_eq, h3, z0, co0, co1, co2]; ring
  --> ⊢ … = h3 p z0 t u v x * gs a z0 x * (tr1 i q 0 0 a 0 0 b (x.ofLp 0) * tr1 j q 0 0 a 0 0 b (x.ofLp 1) * tr1 k q 0 0 a 0 0 b (x.ofLp 2))
  · simp only [gs_eq, h3, z0]; /-> ⊢ … = D t p (0 - x.ofLp 0) * D u p (0 - x.ofLp 1) * D v p (0 - x.ofLp 2) * (D 0 a (0 - x.ofLp 0) * D 0 a (0 - x.ofLp 1) * D 0 a (0 - x.ofLp 2)) * … -/ ring

def winR (y : ℕ) (R : Space) : ℝ := fsw y 0 + fsw y 1 * exp (fbe y * ‖R‖ ^ 2)
def kerR (y : ℕ) (z : Space × Space) : ℝ := (∑ l ∈ range idn, idc l * exp (-ida l * ‖z.1 - z.2‖ ^ 2)) * winR y ((1 / 2 : ℝ) • (z.1 + z.2))
def fch (y p : ℕ) : Fn := Hm (fa y (fsh y p)) z0 (fmi y p)
theorem fa_pos (y s) : 0 < fa y s := posv_pos _
theorem fL_lt (y s) : fL y s < 6 := by unfold fL; /-> ⊢ min (fL0 y s) 4 < 6 -/ omega
theorem fty_lt (a) : fty a < 2 := by unfold fty; /-> ⊢ min (fty0 a) 1 < 2 -/ omega

theorem box_zero {y s r m n : ℕ} {M : ℕ → ℕ → ℕ → ℝ}
    (h : ∀ t u v, ¬(mon m 0 + mon n 0 + t) % 2 = 1 → ¬(mon m 1 + mon n 1 + u) % 2 = 1 → ¬(mon m 2 + mon n 2 + v) % 2 = 1 → t + u + v ≤ mon m 0 + mon m 1 + mon m 2 + (mon n 0 + mon n 1 + mon n 2) → M t u v = 0) :
    box (fPE y s r) m n M = 0 := by
  have z {k i j t : ℕ} {x : ℝ} (e : ¬(i + j + t) % 2 = 1 → x = 0) : fPE y s r k i j t * x = 0 := by
    by_cases c : (i + j + t) % 2 = 1
    --> c : (i + j + t) % 2 = 1
    · simp [fPE, pex_odd c]
    --> c : ¬(i + j + t) % 2 = 1
    · simp [e c]
  exact sum_eq_zero fun t ht => z fun a => sum_eq_zero fun u hu => z fun b => sum_eq_zero fun v hv => z fun c => h t u v a b c (by simp only [mem_range] at *; /-> t : ℕ;  a : ¬(mon m 0 + mon n 0 + t) % 2 = 1;  u : ℕ;  b : ¬(mon m 1 + mon n 1 + u) % 2 = 1;  v : ℕ;  c : ¬(mon m 2 + mon n 2 + v) % 2 = 1;  ht : t < mon m 0 + mon n 0 + 1;  hu : u < mon m 1 + mon n 1 + 1;  hv : v < mon m 2 + mon n 2 + 1  ⊢ t + u + v ≤ mon m 0 + mon m 1 + mon m 2 + (mon n 0 + mon n 1 + mon n 2) -/ omega)

section
variable (hB : Base.Facts) (h : Pair.Facts) {y : ℕ} (hy : y < 2)
include h hy

theorem fIT_eq {s r t u v S R i j k : ℕ} (a : s < fns y) (b : r ≤ s) (c : t + u + v ≤ fL y s + fL y r) (A : S < fns y) (B : R ≤ S) (C : i + j + k ≤ fL y S + fL y R) :
    fIT y (fhix y s r t u v) (fhix y S R i j k) = fIf y s r t u v S R i j k := by
  have e := h.2.1 y hy s a r (by omega) t (by omega) u (by omega) v (by omega)
  --> e : fhix y s r t u v < fhn y ∧ fhd y (fhix y s r t u v) 0 = s ∧ fhd y (fhix y s r t u v) 1 = r ∧ fhd y (fhix y s r t u v) 2 = t ∧ fhd y (fhix y s r t u v) 3 = u ∧ fhd y (fhix y s r t u v) 4 = v
  have f := h.2.1 y hy S A R (by omega) i (by omega) j (by omega) k (by omega)
  --> f : fhix y S R i j k < fhn y ∧ fhd y (fhix y S R i j k) 0 = S ∧ fhd y (fhix y S R i j k) 1 = R ∧ fhd y (fhix y S R i j k) 2 = i ∧ fhd y (fhix y S R i j k) 3 = j ∧ fhd y (fhix y S R i j k) 4 = k
  rw [fIT, if_pos ⟨e.1, f.1⟩]; /-> ⊢ fIf y (fhd y (fhix y s r t u v) 0) (fhd y (fhix y s r t u v) 1) (fhd y (fhix y s r t u v) 2) (fhd y (fhix y s r t u v) 3) (fhd y (fhix y s r t u v) 4) (fhd y (fhix y S R i j k) 0) (fhd y (fhix y S R i j k) 1) (fhd y (fhix y S R i j k) 2) (fhd y (fhix y S R i j k) 3) (fhd y (fhix y S R i j k) 4) = fIf y s r t u v S R i j k -/ simp only [e.2, f.2]

theorem fIf_hi {s r t u v S R i j k : ℕ} (a : s < fns y) (b : r ≤ s) (c : t + u + v ≤ fL y s + fL y r) (A : S < fns y) (B : R ≤ S) (C : i + j + k ≤ fL y S + fL y R) :
    HI (fun z => h3 (fa y s + fa y r) z0 t u v z.1 * (h3 (fa y S + fa y R) z0 i j k z.2 * kerR y z)) (fIf y s r t u v S R i j k) := by
  have ok (s) (hs : s < fns y) (w) (hw : w ∈ range 2) (l) (hl : l ∈ range idn) := h.2.2.1 y hy s hs w (mem_range.1 hw) l (mem_range.1 hl)
  --> ok : ∀ s < fns y, ∀ w ∈ range 2, ∀ l ∈ range idn, 0 < 2 * fa y s + fal y w + 2 * min (fb y w l) 0
  refine (HI.sum (range 2) fun w hw => HI.sum (range idn) fun l hl => (pairH (p := fa y s + fa y r) (q := fa y S + fa y R) (a := fal y w) (b := fb y w l)
    (by linarith [ok s a w hw l hl, ok r (by omega) w hw l hl]) (by linarith [ok S A w hw l hl, ok R (by omega) w hw l hl]) t u v i j k).mul (fkc y w l)).congr (fun z => ?_) ?_
  --> z : Space × Space
  --> ⊢ … = ∑ i_1 ∈ range 2, ∑ i_2 ∈ range idn, fkc y i_1 i_2 * (h3 (fa y s + fa y r) z0 t u v z.1 * h3 (fa y S + fa y R) z0 i j k z.2 * (gs (fal y i_1) z0 z.1 * gs (fal y i_1) z0 z.2 * rexp (-fb y i_1 i_2 * ‖z.1 - z.2‖ ^ 2)))
  · have e (w l) : gs (fal y w) z0 z.1 * gs (fal y w) z0 z.2 * exp (-fb y w l * ‖z.1 - z.2‖ ^ 2) = exp (-ida l * ‖z.1 - z.2‖ ^ 2) * exp (w * (fbe y * ‖(1 / 2 : ℝ) • (z.1 + z.2)‖ ^ 2)) := by
      simp only [gs, pt_z0, sub_zero, ← exp_add, fal, fb, norm_smul, mul_pow, norm_add_sq_real, norm_sub_sq_real, norm_eq_abs, sq_abs]; congr 1; /-> ⊢ - -(↑w * fbe y / 2) * ‖z.1‖ ^ 2 + - -(↑w * fbe y / 2) * ‖z.2‖ ^ 2 + -(ida l + ↑w * fbe y / 4) * (‖z.1‖ ^ 2 - 2 * inner ℝ z.1 z.2 + ‖z.2‖ ^ 2) = -ida l * (‖z.1‖ ^ 2 - 2 * inner ℝ z.1 z.2 + ‖z.2‖ ^ 2) + ↑w * (fbe y * ((1 / 2) ^ 2 * (‖z.1‖ ^ 2 + 2 * inner ℝ z.1 z.2 + ‖z.2‖ ^ 2))) -/ ring
    simp only [e]; rw [sum_comm, kerR]; simp only [sum_mul, mul_sum]; sc l hl
    --> l : ℕ;  hl : l < idn
    --> ⊢ h3 (fa y s + fa y r) z0 t u v z.1 * (h3 (fa y S + fa y R) z0 i j k z.2 * (idc l * rexp (-ida l * ‖z.1 - z.2‖ ^ 2) * winR y ((1 / 2) • (z.1 + z.2)))) = ∑ x ∈ range 2, fkc y x l * (… * (rexp (-ida l * ‖z.1 - z.2‖ ^ 2) * rexp (↑x * (fbe y * ‖(1 / 2) • (z.1 + z.2)‖ ^ 2))))
    simp only [sum_range_succ, sum_range_zero, winR, fkc, Nat.cast_zero, Nat.cast_one, zero_mul, one_mul, exp_zero]; /-> ⊢ h3 (fa y s + fa y r) z0 t u v z.1 * (h3 (fa y S + fa y R) z0 i j k z.2 * (… * (fsw y 0 + fsw y 1 * rexp …))) = 0 + fsw y 0 * idc l * (h3 (fa y s + fa y r) z0 t u v z.1 * h3 (fa y S + fa y R) z0 i j k z.2 * (rexp (-ida l * ‖z.1 - z.2‖ ^ 2) * 1)) + fsw y 1 * idc l * (h3 (fa y s + fa y r) z0 t u v z.1 * h3 (fa y S + fa y R) z0 i j k z.2 * (rexp (-ida l * ‖z.1 - z.2‖ ^ 2) * rexp (fbe y * ‖(1 / 2) • (z.1 + z.2)‖ ^ 2))) -/ ring
  --> ⊢ fIf y s r t u v S R i j k = ∑ i_1 ∈ range 2, ∑ i_2 ∈ range idn, fkc y i_1 i_2 * (pj t (fa y s + fa y r) i (fa y S + fa y R) (fal y i_1) (fb y i_1 i_2) * pj u (fa y s + fa y r) j (fa y S + fa y R) (fal y i_1) (fb y i_1 i_2) * pj v (fa y s + fa y r) k (fa y S + fa y R) (fal y i_1) (fb y i_1 i_2))
  have e {t n} (w l) (c : t ≤ fL y s + fL y r) (C : n ≤ fL y S + fL y R) : fJ y s r t S R n w l = pj t (fa y s + fa y r) n (fa y S + fa y R) (fal y w) (fb y w l) := by
    rw [fJ, if_neg (by omega), pj]; congr 1; sc j hj; refine congrArg₂ _ rfl ?_; sc i hi
    --> C✝ : i✝ + j✝ + k ≤ fL y S + fL y R;  hj : j < n + 1;  hi : i < t + 0 + 1
    --> ⊢ fPX y s r w t i * fO y s r S R w l i j = pex t (fa y s + fa y r) 0 0 (fal y w) 0 i * ov1 i (fa y s + fa y r + fal y w) (mid (fa y s + fa y r) 0 (fal y w) 0) j ((fa y S + fa y R + fal y w) * fb y w l / (fa y S + fa y R + fal y w + fb y w l)) (mid (fa y S + fa y R) 0 (fal y w) 0)
    rw [fO, if_neg (by omega)]; /-> ⊢ fPX y s r w t i * … = pex t (fa y s + fa y r) 0 0 (fal y w) 0 i * ov1 i (fa y s + fa y r + fal y w) (mid (fa y s + fa y r) 0 (fal y w) 0) j ((fa y S + fa y R + fal y w) * fb y w l / (fa y S + fa y R + fal y w + fb y w l)) (mid (fa y S + fa y R) 0 (fal y w) 0) -/ rfl
  unfold fIf; split_ifs with p
  --> p : (t + i) % 2 = 0 ∧ (u + j) % 2 = 0 ∧ (v + k) % 2 = 0
  --> ⊢ ∑ w ∈ range 2, ∑ l ∈ range idn, fkc y w l * (fJ y s r t S R i w l * fJ y s r u S R j w l * fJ y s r v S R k w l) = …
  · sc w hw; sc l hl; /-> w : ℕ;  hw : w < 2;  l : ℕ;  hl : l < idn  ⊢ … = fkc y w l * (pj t (fa y s + fa y r) i (fa y S + fa y R) (fal y w) (fb y w l) * pj u (fa y s + fa y r) j (fa y S + fa y R) (fal y w) (fb y w l) * pj v (fa y s + fa y r) k (fa y S + fa y R) (fal y w) (fb y w l)) -/ rw [e w l (by omega) (by omega), e w l (by omega) (by omega), e w l (by omega) (by omega)]
  --> p : ¬((t + i) % 2 = 0 ∧ (u + j) % 2 = 0 ∧ (v + k) % 2 = 0)
  --> ⊢ 0 = ∑ i_1 ∈ range 2, ∑ i_2 ∈ range idn, fkc y i_1 i_2 * (pj t (fa y s + fa y r) i (fa y S + fa y R) (fal y i_1) (fb y i_1 i_2) * pj u (fa y s + fa y r) j (fa y S + fa y R) (fal y i_1) (fb y i_1 i_2) * pj v (fa y s + fa y r) k (fa y S + fa y R) (fal y i_1) (fb y i_1 i_2))
  · simp only [not_and_or] at p; /-> p : ¬(t + i) % 2 = 0 ∨ ¬(u + j) % 2 = 0 ∨ ¬(v + k) % 2 = 0 -/ rcases p with p | p | p <;> simp [pj_odd p]

include hB
theorem fdeg {p} (hp : p < fnp y) : mon (fmi y p) 0 + mon (fmi y p) 1 + mon (fmi y p) 2 ≤ fL y (fsh y p) := hB.1 _ (fL_lt _ _) _ (h.1 y hy p hp).1

theorem box_hi {p q} (hp : p < fnp y) (hq : q < fnp y) (g : Space × Space → Space) {U : Space × Space → ℝ} (M : ℕ → ℕ → ℕ → ℝ)
    (hM : ∀ t u v, t + u + v ≤ fL y (fsh y p) + fL y (fsh y q) → HI (fun z => h3 (fa y (fsh y p) + fa y (fsh y q)) z0 t u v (g z) * U z) (M t u v)) :
    HI (fun z => fch y p (g z) * fch y q (g z) * U z) (box (fPE y (fsh y p) (fsh y q)) (fmi y p) (fmi y q) M) := by
  have d1 := fdeg hB h hy hp
  --> d1 : mon (fmi y p) 0 + mon (fmi y p) 1 + mon (fmi y p) 2 ≤ fL y (fsh y p)
  have d2 := fdeg hB h hy hq
  --> d2 : mon (fmi y q) 0 + mon (fmi y q) 1 + mon (fmi y q) 2 ≤ fL y (fsh y q)
  unfold fch
  --> ⊢ HI (fun z => ↑(Hm (fa y (fsh y p)) z0 (fmi y p)) (g z) * ↑(Hm (fa y (fsh y q)) z0 (fmi y q)) (g z) * U z) …
  generalize fmi y p = m at *; generalize fmi y q = n at *; generalize fsh y p = s at *; generalize fsh y q = r at *
  --> m n s : ℕ;  d1 : mon m 0 + mon m 1 + mon m 2 ≤ fL y s;  r : ℕ
  --> d2 : mon n 0 + mon n 1 + mon n 2 ≤ fL y r
  --> hM : ∀ (t u v : ℕ), t + u + v ≤ fL y s + fL y r → HI (fun z => h3 (fa y s + fa y r) z0 t u v (g z) * U z) (M t u v)
  --> ⊢ HI (fun z => ↑(Hm (fa y s) z0 m) (g z) * ↑(Hm (fa y r) z0 n) (g z) * U z) (box (fPE y s r) m n M)
  refine (HI.sum (range (mon m 0 + mon n 0 + 1)) fun t ht => (HI.sum (range (mon m 1 + mon n 1 + 1)) fun u hu => (HI.sum (range (mon m 2 + mon n 2 + 1)) fun v hv =>
    (hM t u v (by simp only [mem_range] at *; omega)).mul (fPE y s r 2 (mon m 2) (mon n 2) v)).mul (fPE y s r 1 (mon m 1) (mon n 1) u)).mul (fPE y s r 0 (mon m 0) (mon n 0) t)).congr (fun x => ?_) rfl
  --> x : Space × Space
  --> ⊢ ↑(Hm (fa y s) z0 m) (g x) * ↑(Hm (fa y r) z0 n) (g x) * U x = ∑ i ∈ range (mon m 0 + mon n 0 + 1), fPE y s r 0 (mon m 0) (mon n 0) i * ∑ i_1 ∈ range (mon m 1 + mon n 1 + 1), fPE y s r 1 (mon m 1) (mon n 1) i_1 * ∑ i_2 ∈ range (mon m 2 + mon n 2 + 1), fPE y s r 2 (mon m 2) (mon n 2) i_2 * (h3 (fa y s + fa y r) z0 i i_1 i_2 (g x) * U x)
  rw [← mu_f, Hm, Hm, mu_H (fa_pos _ _) (fa_pos _ _), show ctr (fa y s) z0 (fa y r) z0 = z0 from funext fun _ => mid_zero _ _]
  --> ⊢ ↑(∑ t ∈ range (mon m 0 + mon n 0 + 1), pex (mon m 0) (fa y s) (z0 0) (mon n 0) (fa y r) (z0 0) t • ∑ u ∈ range (mon m 1 + mon n 1 + 1), pex (mon m 1) (fa y s) (z0 1) (mon n 1) (fa y r) (z0 1) u • ∑ v ∈ range (mon m 2 + mon n 2 + 1), pex (mon m 2) (fa y s) (z0 2) (mon n 2) (fa y r) (z0 2) v • H (fa y s + fa y r) z0 t u v) (g x) * U x = …
  simp only [Fn.sum_f, Fn.smul_f, H_f (add_pos (fa_pos _ _) (fa_pos _ _)), sum_mul, mul_assoc, fPE]
  simp (disch := omega) only [if_neg]; rfl

theorem fI4f_hi {p q P Q} (hp : p < fnp y) (hq : q ≤ p) (hP : P < fnp y) (hQ : Q ≤ P) :
    HI (fun z => fch y P z.2 * fch y Q z.2 * (fch y p z.1 * fch y q z.1 * kerR y z)) (fI4f y p q P Q) := by
  obtain ⟨-, a, b⟩ := h.1 y hy p hp
  --> a : fsh y p < fns y
  --> b : ∀ q < p + 1, fsh y q ≤ fsh y p ∧ frd (frow y p q) 0 = y ∧ frd (frow y p q) 1 = p ∧ frd (frow y p q) 2 = q
  obtain ⟨-, A, B⟩ := h.1 y hy P hP
  --> A : fsh y P < fns y
  --> B : ∀ q < P + 1, fsh y q ≤ fsh y P ∧ frd (frow y P q) 0 = y ∧ frd (frow y P q) 1 = P ∧ frd (frow y P q) 2 = q
  replace b := b q (by omega); replace B := B Q (by omega)
  --> b : fsh y q ≤ fsh y p ∧ frd (frow y p q) 0 = y ∧ frd (frow y p q) 1 = p ∧ frd (frow y p q) 2 = q
  --> B : fsh y Q ≤ fsh y P ∧ frd (frow y P Q) 0 = y ∧ frd (frow y P Q) 1 = P ∧ frd (frow y P Q) 2 = Q
  refine box_hi hB h hy hP (by omega) Prod.snd (fI2 y p q (fsh y P) (fsh y Q)) fun i j k C => ?_
  --> i j k : ℕ;  C : i + j + k ≤ fL y (fsh y P) + fL y (fsh y Q)
  --> ⊢ HI (fun z => h3 (fa y (fsh y P) + fa y (fsh y Q)) z0 i j k z.2 * …) (fI2 y p q (fsh y P) (fsh y Q) i j k)
  refine (box_hi hB h hy hp (show q < _ by omega) Prod.fst (fun t u v => fIT y (fhix y (fsh y p) (fsh y q) t u v) (fhix y (fsh y P) (fsh y Q) i j k))
    fun t u v c => (fIf_hi h hy a b.1 c A B.1 C).congr (fun _ => rfl) (fIT_eq h hy a b.1 c A B.1 C)).congr (fun z => by ring) ?_
  --> ⊢ fI2 y p q (fsh y P) (fsh y Q) i j k = box (fPE y (fsh y p) (fsh y q)) (fmi y p) (fmi y q) fun t u v => fIT y (fhix y (fsh y p) (fsh y q) t u v) (fhix y (fsh y P) (fsh y Q) i j k)
  unfold fI2; split_ifs with o e
  --> o : (mon (fmi y p) 0 + mon (fmi y q) 0 + i) % 2 = 1 ∨ (mon (fmi y p) 1 + mon (fmi y q) 1 + j) % 2 = 1 ∨ (mon (fmi y p) 2 + mon (fmi y q) 2 + k) % 2 = 1
  --> ⊢ 0 = box (fPE y (fsh y p) (fsh y q)) (fmi y p) (fmi y q) fun t u v => fIT y (fhix y (fsh y p) (fsh y q) t u v) (fhix y (fsh y P) (fsh y Q) i j k)
  · refine (box_zero fun t u v _ _ _ _ => ?_).symm
    --> t u v : ℕ;  x✝³ : ¬(mon (fmi y p) 0 + mon (fmi y q) 0 + t) % 2 = 1
    --> x✝² : ¬(mon (fmi y p) 1 + mon (fmi y q) 1 + u) % 2 = 1
    --> x✝¹ : ¬(mon (fmi y p) 2 + mon (fmi y q) 2 + v) % 2 = 1
    --> x✝ : t + u + v ≤ mon (fmi y p) 0 + mon (fmi y p) 1 + mon (fmi y p) 2 + (mon (fmi y q) 0 + mon (fmi y q) 1 + mon (fmi y q) 2)
    --> ⊢ fIT y (fhix y (fsh y p) (fsh y q) t u v) (fhix y (fsh y P) (fsh y Q) i j k) = 0
    have d1 := fdeg hB h hy hp
    --> d1 : mon (fmi y p) 0 + mon (fmi y p) 1 + mon (fmi y p) 2 ≤ fL y (fsh y p)
    have d2 := fdeg hB h hy (show q < _ by omega)
    --> d2 : mon (fmi y q) 0 + mon (fmi y q) 1 + mon (fmi y q) 2 ≤ fL y (fsh y q)
    rw [fIT_eq h hy a b.1 (by omega) A B.1 C, fIf, if_neg (by omega)]
  --> o : ¬((mon (fmi y p) 0 + mon (fmi y q) 0 + i) % 2 = 1 ∨ (mon (fmi y p) 1 + mon (fmi y q) 1 + j) % 2 = 1 ∨ (mon (fmi y p) 2 + mon (fmi y q) 2 + k) % 2 = 1)
  --> e : fhmem y (fcls y p q) (fhpos y (fhix y (fsh y P) (fsh y Q) i j k)) = fhix y (fsh y P) (fsh y Q) i j k
  --> ⊢ fI2T (frow y p q) (fhpos y (fhix y (fsh y P) (fsh y Q) i j k)) = …
  · simp only [fI2T, b.2, e]; /-> ⊢ fI2f y p q (fhix y (fsh y P) (fsh y Q) i j k) = … -/ rfl
  --> o : ¬((mon (fmi y p) 0 + mon (fmi y q) 0 + i) % 2 = 1 ∨ (mon (fmi y p) 1 + mon (fmi y q) 1 + j) % 2 = 1 ∨ (mon (fmi y p) 2 + mon (fmi y q) 2 + k) % 2 = 1)
  --> e : ¬fhmem y (fcls y p q) (fhpos y (fhix y (fsh y P) (fsh y Q) i j k)) = fhix y (fsh y P) (fsh y Q) i j k
  --> ⊢ fI2f y p q (fhix y (fsh y P) (fsh y Q) i j k) = …
  · rfl

omit hB h hy in
def g4 (y p P q Q : ℕ) : ℝ := fI4f y (max p P) (min p P) (max q Q) (min q Q)

theorem g4_hi {p q P Q} (hp : p < fnp y) (hq : q < fnp y) (hP : P < fnp y) (hQ : Q < fnp y) :
    HI (fun z => kerR y z * (fch y p z.1 * fch y q z.2 * (fch y P z.1 * fch y Q z.2))) (g4 y p P q Q) :=
  (fI4f_hi hB h hy (max_lt hp hP) (min_le_max (a := p) (b := P)) (max_lt hq hQ) (min_le_max (a := q) (b := Q))).congr (fun z => by
    --> ⊢ kerR y z * (↑(fch y p) z.1 * ↑(fch y q) z.2 * (↑(fch y P) z.1 * ↑(fch y Q) z.2)) = ↑(fch y (max q Q)) z.2 * ↑(fch y (min q Q)) z.2 * (↑(fch y (max p P)) z.1 * ↑(fch y (min p P)) z.1 * kerR y z)
    rcases le_total p P with a | a <;> rcases le_total q Q with b | b <;> simp only [max_eq_left, max_eq_right, min_eq_left, min_eq_right, a, b] <;> ring) rfl

omit hB in
theorem fY_eq {p q i j} (hp : p < fnp y) (hq : q < fnp y) (hi : i < 5) (hj : j < 5) :
    fY y p q i j = ∑ P ∈ range (fnp y), ∑ Q ∈ range (fnp y), fXI y i j P Q * g4 y p P q Q := by
  have li := h.2.2.2.1 y hy i hi j hj
  --> li : ∀ p < fnp y, ∀ e < xin y i j p, xiq y i j p e < fnp y ∧ ∀ k < 3, (mon (fmi y p) k + mon (fmi y (xiq y i j p e)) k + xcl y i j k) % 2 = 0
  trans ∑ P ∈ range (fnp y), ∑ e ∈ range (xin y i j P), xiv y i j P e * g4 y p P q (xiq y i j P e)
  swap
  --> ⊢ ∑ P ∈ range (fnp y), ∑ e ∈ range (xin y i j P), xiv y i j P e * g4 y p P q (xiq y i j P e) = …
  · sc P hP; simp only [fXI, sum_mul]; rw [sum_comm]; sc e he; /-> P : ℕ;  hP : P < fnp y;  e : ℕ;  he : e < xin y i j P  ⊢ … = ∑ x ∈ range (fnp y), kron (xiq y i j P e) x (xiv y i j P e) * g4 y p P q x -/ simp [kron, (li P hP e he).1]
  --> ⊢ fY y p q i j = ∑ P ∈ range (fnp y), ∑ e ∈ range (xin y i j P), xiv y i j P e * g4 y p P q (xiq y i j P e)
  unfold fY; split_ifs with o
  --> o : fnp y ≤ p ∨ fnp y ≤ q ∨ (mon (fmi y p) 0 + mon (fmi y q) 0 + xcl y i j 0) % 2 = 1 ∨ (mon (fmi y p) 1 + mon (fmi y q) 1 + xcl y i j 1) % 2 = 1 ∨ (mon (fmi y p) 2 + mon (fmi y q) 2 + xcl y i j 2) % 2 = 1
  --> ⊢ 0 = ∑ P ∈ range (fnp y), ∑ e ∈ range (xin y i j P), xiv y i j P e * g4 y p P q (xiq y i j P e)
  · refine (sum_eq_zero fun P hP => sum_eq_zero fun e he => mul_eq_zero_of_right _ ?_).symm
    --> P : ℕ;  hP : P ∈ range (fnp y);  e : ℕ;  he : e ∈ range (xin y i j P)
    --> ⊢ g4 y p P q (xiq y i j P e) = 0
    have l := (li P (mem_range.1 hP) e (mem_range.1 he)).2
    --> l : ∀ k < 3, (mon (fmi y P) k + mon (fmi y (xiq y i j P e)) k + xcl y i j k) % 2 = 0
    generalize xiq y i j P e = Q at *
    --> Q : ℕ;  l : ∀ k < 3, (mon (fmi y P) k + mon (fmi y Q) k + xcl y i j k) % 2 = 0  ⊢ g4 y p P q Q = 0
    have mm (k a b) : mon (fmi y (max a b)) k + mon (fmi y (min a b)) k = mon (fmi y a) k + mon (fmi y b) k := by
      rcases le_total a b with e | e <;> simp [e, add_comm]
    refine box_zero (M := fI2 y (max p P) (min p P) (fsh y (max q Q)) (fsh y (min q Q))) fun t u v a b c _ => if_pos ?_
    --> t u v : ℕ;  a : ¬(mon (fmi y (max q Q)) 0 + mon (fmi y (min q Q)) 0 + t) % 2 = 1
    --> b : ¬(mon (fmi y (max q Q)) 1 + mon (fmi y (min q Q)) 1 + u) % 2 = 1
    --> c : ¬(mon (fmi y (max q Q)) 2 + mon (fmi y (min q Q)) 2 + v) % 2 = 1
    --> x✝ : t + u + v ≤ mon (fmi y (max q Q)) 0 + mon (fmi y (max q Q)) 1 + mon (fmi y (max q Q)) 2 + (mon (fmi y (min q Q)) 0 + mon (fmi y (min q Q)) 1 + mon (fmi y (min q Q)) 2)
    --> ⊢ (mon (fmi y (max p P)) 0 + mon (fmi y (min p P)) 0 + t) % 2 = 1 ∨ (mon (fmi y (max p P)) 1 + mon (fmi y (min p P)) 1 + u) % 2 = 1 ∨ (mon (fmi y (max p P)) 2 + mon (fmi y (min p P)) 2 + v) % 2 = 1
    simp only [mm] at a b c ⊢
    --> a : ¬(mon (fmi y q) 0 + mon (fmi y Q) 0 + t) % 2 = 1
    --> b : ¬(mon (fmi y q) 1 + mon (fmi y Q) 1 + u) % 2 = 1
    --> c : ¬(mon (fmi y q) 2 + mon (fmi y Q) 2 + v) % 2 = 1
    --> ⊢ (mon (fmi y p) 0 + mon (fmi y P) 0 + t) % 2 = 1 ∨ (mon (fmi y p) 1 + mon (fmi y P) 1 + u) % 2 = 1 ∨ (mon (fmi y p) 2 + mon (fmi y P) 2 + v) % 2 = 1
    have := l 0 (by omega); have := l 1 (by omega); have := l 2 (by omega); /-> this✝¹ : (mon (fmi y P) 0 + mon (fmi y Q) 0 + xcl y i j 0) % 2 = 0;  this✝ : (mon (fmi y P) 1 + mon (fmi y Q) 1 + xcl y i j 1) % 2 = 0;  this : (mon (fmi y P) 2 + mon (fmi y Q) 2 + xcl y i j 2) % 2 = 0 -/ omega
  --> o : ¬(fnp y ≤ p ∨ fnp y ≤ q ∨ (mon (fmi y p) 0 + mon (fmi y q) 0 + xcl y i j 0) % 2 = 1 ∨ (mon (fmi y p) 1 + mon (fmi y q) 1 + xcl y i j 1) % 2 = 1 ∨ (mon (fmi y p) 2 + mon (fmi y q) 2 + xcl y i j 2) % 2 = 1)
  --> ⊢ ∑ P ∈ range (fnp y), ∑ e ∈ range (xin y i j P), xiv y i j P e * fI4 y (max p P) (min p P) (max q (xiq y i j P e)) (min q (xiq y i j P e)) = …
  · sc P hP; sc e he; congr 1; unfold fI4; split_ifs with m
    --> P : ℕ;  hP : P < fnp y;  e : ℕ;  he : e < xin y i j P
    --> m : fcd y (fcls y (max p P) (min p P)) (fpos y (max q (xiq y i j P e)) (min q (xiq y i j P e))) 0 = max q (xiq y i j P e) ∧ fcd y (fcls y (max p P) (min p P)) (fpos y (max q (xiq y i j P e)) (min q (xiq y i j P e))) 1 = min q (xiq y i j P e)
    --> ⊢ fI4T (frow y (max p P) (min p P)) (fpos y (max q (xiq y i j P e)) (min q (xiq y i j P e))) = g4 y p P q (xiq y i j P e)
    · simp only [fI4T, ((h.1 y hy _ (max_lt hp hP)).2.2 (min p P) (by omega)).2, m, g4]
    --> P : ℕ;  hP : P < fnp y;  e : ℕ;  he : e < xin y i j P
    --> m : ¬(fcd y (fcls y (max p P) (min p P)) (fpos y (max q (xiq y i j P e)) (min q (xiq y i j P e))) 0 = max q (xiq y i j P e) ∧ fcd y (fcls y (max p P) (min p P)) (fpos y (max q (xiq y i j P e)) (min q (xiq y i j P e))) 1 = min q (xiq y i j P e))
    --> ⊢ fI4f y (max p P) (min p P) (max q (xiq y i j P e)) (min q (xiq y i j P e)) = g4 y p P q (xiq y i j P e)
    · rfl

theorem fG_hi (m k : Fin 5 × Fin 5) : HI (fun z => kerR y z * ((∑ a : Fin (fnp y) × Fin (fnp y), fXI y m.1 m.2 a.1 a.2 * (fch y a.1 z.1 * fch y a.2 z.2)) *
    ∑ a : Fin (fnp y) × Fin (fnp y), fXI y k.1 k.2 a.1 a.2 * (fch y a.1 z.1 * fch y a.2 z.2))) (fG y m.1 m.2 k.1 k.2) := by
  refine (HI.sum univ fun (a : Fin (fnp y) × Fin (fnp y)) _ => (HI.sum univ fun (b : Fin (fnp y) × Fin (fnp y)) _ =>
    (g4_hi hB h hy a.1.2 a.2.2 b.1.2 b.2.2).mul (fXI y k.1 k.2 b.1 b.2)).mul (fXI y m.1 m.2 a.1 a.2)).congr (fun z => by rw [sum_mul_sum]; simp only [mul_sum]; scr) ?_
  --> ⊢ fG y ↑m.1 ↑m.2 ↑k.1 ↑k.2 = ∑ i, fXI y ↑m.1 ↑m.2 ↑i.1 ↑i.2 * ∑ i_1, fXI y ↑k.1 ↑k.2 ↑i_1.1 ↑i_1.2 * g4 y ↑i.1 ↑i_1.1 ↑i.2 ↑i_1.2
  simp only [fG, sum_range, Fintype.sum_prod_type]; sc p hp; sc q hq
  --> p : Fin (fnp y);  hp : p ∈ univ;  q : Fin (fnp y);  hq : q ∈ univ
  --> ⊢ fXI y ↑m.1 ↑m.2 ↑p ↑q * fY y ↑p ↑q ↑k.1 ↑k.2 = fXI y ↑m.1 ↑m.2 ↑p ↑q * ∑ x, ∑ x_1, fXI y ↑k.1 ↑k.2 ↑x ↑x_1 * g4 y ↑p ↑x ↑q ↑x_1
  rw [fY_eq h hy p.2 q.2 k.1.2 k.2.2]; /-> ⊢ fXI y ↑m.1 ↑m.2 ↑p ↑q * ∑ P ∈ range (fnp y), ∑ Q ∈ range (fnp y), fXI y (↑k.1) (↑k.2) P Q * g4 y (↑p) P (↑q) Q = … -/ simp only [sum_range]
end

theorem winR_pos (h : Pair.Facts) (a R) : 0 < winR (fty a) R := by
  obtain ⟨p, q, -⟩ := h.2.2.2.2.1.1 _ (fty_lt a); unfold winR; /-> p : 0 < fsw (fty a) 0;  q : 0 < fsw (fty a) 1  ⊢ 0 < fsw (fty a) 0 + fsw (fty a) 1 * rexp (fbe (fty a) * ‖R‖ ^ 2) -/ positivity

theorem windows_le (h : Pair.Facts) (R : Space) : ∑ a ∈ range 6, 1 / winR (fty a) (R - pt (cen a)) ≤ 1 := by
  obtain ⟨p, o, e⟩ := h.2.2.2.2.1
  --> p : ∀ y < 2, 0 < fsw y 0 ∧ 0 < fsw y 1 ∧ 0 < fbe y;  o : woct 14 0 0 0 16 = 0
  --> e : ∑ a ∈ range 6, 1 / (fsw (fty a) 0 + outside (fsw (fty a) 1) (-fbe (fty a)) (cen a 0) (cen a 1) (cen a 2) 16) ≤ 1
  by_cases cu : Cube 0 0 0 16 R
  --> cu : Cube 0 0 0 16 R
  · refine oct_sound (P := fun R => ∑ a ∈ range 6, 1 / winR (fty a) (R - pt (cen a)) ≤ 1) wleaf woct (fun _ _ _ _ _ => by rw [woct]) (fun x y z w r l cu => ?_) _ _ _ _ _ R o cu
    --> x y z w : ℝ;  r : Space;  l : 0 < wleaf x y z w;  cu : Cube x y z w r
    --> ⊢ ∑ a ∈ range 6, 1 / winR (fty a) (r - pt (cen a)) ≤ 1
    refine le_trans (sum_le_sum fun a _ => ?_) (sub_pos.1 l).le
    --> a : ℕ;  x✝ : a ∈ range 6
    --> ⊢ 1 / winR (fty a) (r - pt (cen a)) ≤ 1 / (fsw (fty a) 0 + fsw (fty a) 1 * rexp (fbe (fty a) * (gap2 (x - cen a 0) w + gap2 (y - cen a 1) w + gap2 (z - cen a 2) w)))
    obtain ⟨p0, p1, p2⟩ := p _ (fty_lt a)
    --> p0 : 0 < fsw (fty a) 0;  p1 : 0 < fsw (fty a) 1;  p2 : 0 < fbe (fty a)
    have k {t x : ℝ} (A : ℝ) (e : |t - x| ≤ w) : gap2 (x - A) w ≤ (t - A) ^ 2 := by
      rw [gap2, ← sq_abs (t - A)]
      --> ⊢ max (|x - A| - w) 0 ^ 2 ≤ |t - A| ^ 2
      refine pow_le_pow_left₀ (le_max_right _ _) (max_le ?_ (abs_nonneg _)) 2
      --> ⊢ |x - A| - w ≤ |t - A|
      linarith [abs_sub_le x t A, abs_sub_comm x t]
    rw [winR, norm3]; refine one_div_le_one_div_of_le (by positivity) ?_
    --> ⊢ fsw (fty a) 0 + … ≤ fsw (fty a) 0 + fsw (fty a) 1 * rexp (fbe (fty a) * ((r.ofLp 0 - (pt (cen a)).ofLp 0) ^ 2 + (r.ofLp 1 - (pt (cen a)).ofLp 1) ^ 2 + (r.ofLp 2 - (pt (cen a)).ofLp 2) ^ 2))
    gcongr _ + _ * exp (_ * (?_ + ?_ + ?_))
    --> ⊢ gap2 (x - cen a 0) w ≤ (r.ofLp 0 - (pt (cen a)).ofLp 0) ^ 2
    exacts [k _ cu.1, k _ cu.2.1, k _ cu.2.2]
  --> cu : ¬Cube 0 0 0 16 R
  · refine le_trans (sum_le_sum fun a _ => ?_) e
    --> a : ℕ;  x✝ : a ∈ range 6
    --> ⊢ 1 / winR (fty a) (R - pt (cen a)) ≤ 1 / (fsw (fty a) 0 + outside (fsw (fty a) 1) (-fbe (fty a)) (cen a 0) (cen a 1) (cen a 2) 16)
    obtain ⟨p0, p1, p2⟩ := p _ (fty_lt a)
    --> p0 : 0 < fsw (fty a) 0;  p1 : 0 < fsw (fty a) 1;  p2 : 0 < fbe (fty a)
    refine one_div_le_one_div_of_le (by unfold outside; split_ifs <;> positivity) (add_le_add le_rfl ?_)
    --> ⊢ … ≤ fsw (fty a) 1 * rexp (fbe (fty a) * ‖R - pt (cen a)‖ ^ 2)
    simpa [gs] using outside_le (a := -fbe (fty a)) (A := cen a) (.inl p1.le) cu
end PA
end
end

-- Module T2
section
noncomputable section
namespace PA
open QM Real Finset Numerics
open scoped RealInnerProductSpace
variable {V : Type} [SeminormedAddCommGroup V] [InnerProductSpace ℝ V] {ι κ : Type} [Fintype ι] [DecidableEq ι] [Fintype κ]

def dl (i j : ι) : ℝ := if i = j then 1 else 0
theorem dl_comm (i j : ι) : dl i j = dl j i := by simp [dl, eq_comm]
theorem dl_prod (s t : Fin 2) (i j : ι) : dl (s, i) (t, j) = dl s t * dl i j := by
  by_cases h : s = t <;> by_cases k : i = j <;> simp [dl, h, k]
theorem dl2 : dl (0 : Fin 2) 0 = 1 ∧ dl (0 : Fin 2) 1 = 0 ∧ dl (1 : Fin 2) 0 = 0 ∧ dl (1 : Fin 2) 1 = 1 := by simp [dl]
macro "dls" : tactic => `(tactic| simp only [dl, ite_mul, mul_ite, one_mul, mul_one, zero_mul, mul_zero, Finset.sum_ite_irrel, Finset.sum_const_zero,
  Finset.sum_ite_eq, Finset.sum_ite_eq', Finset.mem_univ, if_true])

section
variable {α β γ δ ε : Type} {a : Finset α} {b : Finset β} {c : Finset γ} {d : Finset δ} {e : Finset ε}
theorem pl3 (F : α → β → γ → ℝ) : ∑ i ∈ a, ∑ j ∈ b, ∑ k ∈ c, F i j k = ∑ k ∈ c, ∑ i ∈ a, ∑ j ∈ b, F i j k :=
  (sum_congr rfl fun _ _ => sum_comm).trans sum_comm
theorem pl4 (F : α → β → γ → δ → ℝ) : ∑ i ∈ a, ∑ j ∈ b, ∑ k ∈ c, ∑ l ∈ d, F i j k l = ∑ l ∈ d, ∑ i ∈ a, ∑ j ∈ b, ∑ k ∈ c, F i j k l :=
  (sum_congr rfl fun _ _ => pl3 _).trans sum_comm
theorem pl5 (F : α → β → γ → δ → ε → ℝ) : ∑ i ∈ a, ∑ j ∈ b, ∑ k ∈ c, ∑ l ∈ d, ∑ m ∈ e, F i j k l m = ∑ m ∈ e, ∑ i ∈ a, ∑ j ∈ b, ∑ k ∈ c, ∑ l ∈ d, F i j k l m :=
  (sum_congr rfl fun _ _ => pl4 _).trans sum_comm
end
macro "mv1" : tactic => `(tactic| refine Finset.sum_congr rfl fun _ _ => ?_)
macro "mv2" : tactic => `(tactic| refine Finset.sum_comm.trans (Finset.sum_congr rfl fun _ _ => ?_))
macro "mv3" : tactic => `(tactic| refine (pl3 _).trans (Finset.sum_congr rfl fun _ _ => ?_))
macro "mv4" : tactic => `(tactic| refine (pl4 _).trans (Finset.sum_congr rfl fun _ _ => ?_))
macro "mv5" : tactic => `(tactic| refine (pl5 _).trans (Finset.sum_congr rfl fun _ _ => ?_))

theorem sum_symm {F G : ι → ι → ℝ} (h : ∀ i j, F i j + F j i = G i j + G j i) : ∑ i, ∑ j, F i j = ∑ i, ∑ j, G i j := by
  have : ∑ i, ∑ j, (F i j + F j i) = ∑ i, ∑ j, (G i j + G j i) := by simp only [h]
  simp only [sum_add_distrib] at this
  rw [sum_comm (f := fun i j => F j i), sum_comm (f := fun i j => G j i)] at this
  linarith

theorem two_inner' {k : ℝ} (hk : 0 < k) (x y : V) : 2 * ⟪x, y⟫ ≤ 1 / k * ⟪x, x⟫ + k * ⟪y, y⟫ := by
  have := two_inner x (k • y)
  --> this : 2 * ⟪x, k • y⟫ ≤ ⟪x, x⟫ + ⟪k • y, k • y⟫
  simp only [real_inner_smul_left, real_inner_smul_right] at this
  --> this : 2 * (k * ⟪x, y⟫) ≤ ⟪x, x⟫ + k * (k * ⟪y, y⟫)
  rw [← mul_le_mul_iff_right₀ hk]; field_simp; /-> ⊢ k * 2 * ⟪x, y⟫ ≤ ⟪x, x⟫ + k ^ 2 * ⟪y, y⟫ -/ linarith

theorem sum_vec_le (k : ι → ℝ) (hk : ∀ i, 0 < k i) (h : ∑ i, 1 / k i ≤ 1) (x : ι → V) : ⟪∑ i, x i, ∑ i, x i⟫ ≤ ∑ i, k i * ⟪x i, x i⟫ := by
  have := sum_le_sum (s := univ) fun i _ => two_inner' (hk i) (∑ i, x i) (x i)
  --> this : ∑ i, 2 * ⟪∑ i, x i, x i⟫ ≤ ∑ i, (1 / k i * ⟪∑ i, x i, ∑ i, x i⟫ + k i * ⟪x i, x i⟫)
  rw [← mul_sum, ← inner_sum, sum_add_distrib, ← sum_mul] at this
  --> this : 2 * ⟪∑ i, x i, ∑ i, x i⟫ ≤ (∑ i, 1 / k i) * ⟪∑ i, x i, ∑ i, x i⟫ + ∑ x_1, k x_1 * ⟪x x_1, x x_1⟫
  nlinarith [real_inner_self_nonneg (x := ∑ i, x i)]

structure CAR (ι V : Type) [DecidableEq ι] [SeminormedAddCommGroup V] [InnerProductSpace ℝ V] where
  (d e : ι → V →ₗ[ℝ] V)
  adj p x y : ⟪e p x, y⟫ = ⟪x, d p y⟫
  dd p q x : d p (d q x) = -d q (d p x)
  ee p q x : e p (e q x) = -e q (e p x)
  de p q x : d p (e q x) = dl p q • x - e q (d p x)

namespace CAR
variable (C : CAR ι V)
theorem ed (p q x) : C.e p (C.d q x) = dl p q • x - C.d q (C.e p x) := by rw [C.de, dl_comm]; /-> ⊢ (C.e p) ((C.d q) x) = dl q p • x - (dl q p • x - (C.e p) ((C.d q) x)) -/ abel
theorem idd (p q x y) : ⟪C.d p x, C.d q y⟫ = dl p q * ⟪x, y⟫ - ⟪C.e q x, C.e p y⟫ := by
  rw [real_inner_comm, ← C.adj, real_inner_comm, C.ed, inner_sub_right, real_inner_smul_right, C.adj]
theorem e_le (p x) : ⟪C.e p x, C.e p x⟫ ≤ ⟪x, x⟫ := by
  have := C.idd p p x x
  --> this : ⟪(C.d p) x, (C.d p) x⟫ = dl p p * ⟪x, x⟫ - ⟪(C.e p) x, (C.e p) x⟫
  rw [dl, if_pos rfl] at this; /-> this : ⟪(C.d p) x, (C.d p) x⟫ = 1 * ⟪x, x⟫ - ⟪(C.e p) x, (C.e p) x⟫ -/ linarith [real_inner_self_nonneg (x := C.d p x)]
theorem k2 (i j k l x y) : ⟪C.d j (C.d i x), C.d l (C.d k y)⟫ = ⟪C.e l (C.e k x), C.e j (C.e i y)⟫ + dl i k * (dl j l * ⟪x, y⟫) - dl j k * (dl i l * ⟪x, y⟫)
    - dl i k * ⟪C.e l x, C.e j y⟫ - dl j l * ⟪C.e k x, C.e i y⟫ + dl i l * ⟪C.e k x, C.e j y⟫ + dl j k * ⟪C.e l x, C.e i y⟫ := by
  have a (p x y) : ⟪C.d p x, y⟫ = ⟪x, C.e p y⟫ := by rw [real_inner_comm, ← C.adj, real_inner_comm]
  rw [C.idd, C.idd, C.ed, C.ed]
  --> ⊢ dl j l * (dl i k * ⟪x, y⟫ - ⟪(C.e k) x, (C.e i) y⟫) - ⟪dl l i • x - (C.d i) ((C.e l) x), dl j k • y - (C.d k) ((C.e j) y)⟫ = …
  simp only [inner_sub_left, inner_sub_right, real_inner_smul_left, real_inner_smul_right]
  --> ⊢ … - (dl j k * (dl l i * ⟪x, y⟫) - dl j k * ⟪(C.d i) ((C.e l) x), y⟫ - (dl l i * ⟪x, (C.d k) ((C.e j) y)⟫ - ⟪(C.d i) ((C.e l) x), (C.d k) ((C.e j) y)⟫)) = …
  rw [C.idd, a, ← C.adj k x, C.ee k l, C.ee i j, inner_neg_neg, dl_comm l i]; /-> ⊢ … - (dl j k * (dl i l * ⟪x, y⟫) - dl j k * ⟪(C.e l) x, (C.e i) y⟫ - (dl i l * ⟪(C.e k) x, (C.e j) y⟫ - (dl i k * ⟪(C.e l) x, (C.e j) y⟫ - …))) = ⟪(C.e l) ((C.e k) x), (C.e j) ((C.e i) y)⟫ + dl i k * (dl j l * ⟪x, y⟫) - dl j k * (dl i l * ⟪x, y⟫) - dl i k * ⟪(C.e l) x, (C.e j) y⟫ - dl j l * ⟪(C.e k) x, (C.e i) y⟫ + dl i l * ⟪(C.e k) x, (C.e j) y⟫ + dl j k * ⟪(C.e l) x, (C.e i) y⟫ -/ ring

theorem core (y : ι → ι → V) : -∑ i, ∑ j, ∑ k, ∑ l, ⟪C.d j (C.d i (y k l)), C.d l (C.d k (y i j))⟫ ≤
    ∑ i, ⟪∑ j, C.e j (y i j - y j i), ∑ j, C.e j (y i j - y j i)⟫ - ∑ i, ∑ j, ⟪y i j - y j i, y i j⟫ := by
  have h := real_inner_self_nonneg (x := ∑ i, ∑ j, C.e j (C.e i (y i j)))
  --> h : 0 ≤ ⟪∑ i, ∑ j, (C.e j) ((C.e i) (y i j)), ∑ i, ∑ j, (C.e j) ((C.e i) (y i j))⟫
  simp only [inner_sum] at h ⊢; simp only [sum_inner] at h ⊢
  --> h : 0 ≤ ∑ x, ∑ x_1, ∑ x_2, ∑ i, ⟪(C.e i) ((C.e x_2) (y x_2 i)), (C.e x_1) ((C.e x) (y x x_1))⟫
  --> ⊢ … ≤ ∑ x, ∑ x_1, ∑ i, ⟪(C.e i) (y x i - y i x), (C.e x_1) (y x x_1 - y x_1 x)⟫ - ∑ i, ∑ j, ⟪y i j - y j i, y i j⟫
  simp only [C.k2, map_sub, inner_sub_left, inner_sub_right, sum_add_distrib, sum_sub_distrib]
  dls
  have e1 : ∑ i, ∑ j, ∑ k, ⟪C.e k (y k j), C.e i (y i j)⟫ = ∑ j, ∑ i, ∑ k, ⟪C.e k (y k j), C.e i (y i j)⟫ := sum_comm
  have e2 : ∑ i, ∑ j, ∑ k, ⟪C.e k (y j k), C.e i (y i j)⟫ = ∑ j, ∑ i, ∑ k, ⟪C.e k (y j k), C.e i (y i j)⟫ := sum_comm
  linarith

def q4 (x : V) (p q r s : ι) : ℝ := ⟪C.e q (C.e p x), C.e s (C.e r x)⟫
theorem q4_r (x p q r s) : C.q4 x p q r s = -C.q4 x p q s r := by rw [q4, C.ee s r, inner_neg_right]; /-> ⊢ -⟪(C.e q) ((C.e p) x), (C.e r) ((C.e s) x)⟫ = -C.q4 x p q s r -/ rfl
theorem q4_sw (x p q r s) : C.q4 x p q r s = C.q4 x q p s r := by rw [q4, C.ee s r, C.ee q p, inner_neg_neg]; /-> ⊢ ⟪(C.e p) ((C.e q) x), (C.e r) ((C.e s) x)⟫ = C.q4 x q p s r -/ rfl
theorem t2 (x p q r s t u) : ⟪C.d p (C.d q (C.e r x)), C.d s (C.d t (C.e u x))⟫ = -⟪C.d r (C.e p (C.e q x)), C.d u (C.e s (C.e t x))⟫ +
    dl r u * C.q4 x q p t s + (dl p s * dl q t - dl p t * dl q s) * ⟪C.e r x, C.e u x⟫ - dl p s * C.q4 x r t u q + dl q t * C.q4 x r s p u
    - dl p t * C.q4 x r s q u - dl q s * C.q4 x r t p u := by
  have cy (a b c) : C.e a (C.e b (C.e c x)) = C.e b (C.e c (C.e a x)) := by rw [C.ee a b, C.ee a c, map_neg, neg_neg]
  rw [C.k2, C.idd, cy u, cy r, real_inner_comm (C.e p _), C.q4_r x r s p, C.q4_r x r s q, C.q4_r x r t p]
  simp only [q4]; ring
end CAR

def dot4 (T Q : ι → ι → ι → ι → ℝ) : ℝ := ∑ i, ∑ j, ∑ k, ∑ l, T i j k l * Q i j k l
def tqf (Y : ι → ι → ι → ℝ) (a b c d : ι) : ℝ :=
  ∑ x, (Y a b x * Y c d x - Y d x a * Y b x c + 2 * (Y x c a * Y x b d) - Y c x a * Y x b d - Y x c a * Y b x d)
def etf (Y : ι → ι → ι → ℝ) (k l : ι) : ℝ := ∑ i, ∑ j, Y i j k * (2 * Y i j l - Y j i l)

namespace St
variable (S : St V) {v : ι → Fn} (hv : ∀ i j, ip (v i) (v j) = dl i j)
def car : CAR (Fin 2 × ι) V where
  d p := S.a p.1 (v p.2)
  e p := S.c p.1 (v p.2)
  adj _ _ _ := S.adj ..
  dd _ _ _ := S.aa ..
  ee _ _ _ := S.cc ..
  de := by rintro ⟨s, i⟩ ⟨t, j⟩ x; rw [S.ac, hv, dl_prod]; /-> s : Fin 2;  i : ι;  t : Fin 2;  j : ι;  x : V  ⊢ (if (s, i).1 = (t, j).1 then dl (s, i).2 (t, j).2 else 0) • x - ((S.c (t, j).1) (v (t, j).2)) (((S.a (s, i).1) (v (s, i).2)) x) = (dl s t * dl i j) • x - ((S.c (t, j).1) (v (t, j).2)) (((S.a (s, i).1) (v (s, i).2)) x) -/ by_cases h : s = t <;> simp [h, dl]
theorem car_d (s i) : (S.car hv).d (s, i) = S.a s (v i) := rfl
theorem car_e (s i) : (S.car hv).e (s, i) = S.c s (v i) := rfl
def QQ (i j k l : ι) : ℝ := ∑ s, ∑ t, (S.car hv).q4 S.Ψ (s, i) (t, j) (s, k) (t, l)
def eta (i j : ι) : ℝ := ∑ s, ⟪(S.car hv).e (s, i) S.Ψ, (S.car hv).e (s, j) S.Ψ⟫
theorem eta_eq (i j) : S.eta hv i j = 2 * dl i j - S.gam (v i) (v j) := by rw [← hv, ← hole]; /-> ⊢ S.eta hv i j = ∑ s, ⟪((S.c s) (v i)) S.Ψ, ((S.c s) (v j)) S.Ψ⟫ -/ rfl
def tin (s : Fin 2) (i j k : ι) : V := ∑ t, (S.car hv).d (t, j) ((S.car hv).d (s, i) ((S.car hv).e (t, k) S.Ψ))

theorem inner_le (Y : ι → ι → ι → ℝ) : ∑ s, ⟪∑ i, ∑ j, ∑ k, Y i j k • S.tin hv s i j k, ∑ i, ∑ j, ∑ k, Y i j k • S.tin hv s i j k⟫ ≤
    dot4 (tqf Y) (S.QQ hv) + ∑ k, ∑ l, etf Y k l * S.eta hv k l := by
  let u (s : Fin 2) (i j k : ι) : V := ∑ t, (S.car hv).d (t, k) ((S.car hv).e (t, j) ((S.car hv).e (s, i) S.Ψ))
  have ex (w : ι → ι → ι → V) : ⟪∑ i, ∑ j, ∑ k, Y i j k • w i j k, ∑ i, ∑ j, ∑ k, Y i j k • w i j k⟫ =
      ∑ i, ∑ j, ∑ k, ∑ a, ∑ b, ∑ c, Y i j k * Y a b c * ⟪w i j k, w a b c⟫ := by
    simp only [sum_inner]; simp only [inner_sum, real_inner_smul_left, real_inner_smul_right]; /-> ⊢ ∑ x, ∑ x_1, ∑ x_2, ∑ x_3, ∑ x_4, ∑ x_5, Y x_3 x_4 x_5 * (Y x x_1 x_2 * ⟪w x x_1 x_2, w x_3 x_4 x_5⟫) = … -/ scr
  have id (i j k a b c) : ⟪S.tin hv 0 i j k, S.tin hv 0 a b c⟫ + ⟪S.tin hv 1 i j k, S.tin hv 1 a b c⟫ + (⟪u 0 i j k, u 0 a b c⟫ + ⟪u 1 i j k, u 1 a b c⟫) =
      dl k c * S.QQ hv i j a b - dl j b * S.QQ hv k a c i + dl i a * (2 * S.QQ hv k b j c) - dl j a * S.QQ hv k b i c - dl i b * S.QQ hv k a j c
      + (dl i a * (dl j b * (2 * S.eta hv k c)) - dl j a * (dl i b * S.eta hv k c)) := by
    simp only [tin, u, QQ, eta, Fin.sum_univ_two, inner_add_left, inner_add_right, CAR.t2, dl_prod, dl2]; ring
  refine (le_add_of_nonneg_right (sum_nonneg (s := univ) fun s _ => real_inner_self_nonneg (x := ∑ i, ∑ j, ∑ k, Y i j k • u s i j k))).trans_eq ?_
  --> ⊢ … + ∑ i, ⟪∑ i_1, ∑ j, ∑ k, Y i_1 j k • u i i_1 j k, ∑ i_1, ∑ j, ∑ k, Y i_1 j k • u i i_1 j k⟫ = …
  simp only [ex, Fin.sum_univ_two]
  --> ⊢ ∑ i, ∑ j, ∑ k, ∑ a, ∑ b, ∑ c, Y i j k * Y a b c * ⟪S.tin hv 0 i j k, S.tin hv 0 a b c⟫ + ∑ i, ∑ j, ∑ k, ∑ a, ∑ b, ∑ c, Y i j k * Y a b c * ⟪S.tin hv 1 i j k, S.tin hv 1 a b c⟫ + (∑ i, ∑ j, ∑ k, ∑ a, ∑ b, ∑ c, Y i j k * Y a b c * ⟪u 0 i j k, u 0 a b c⟫ + ∑ i, ∑ j, ∑ k, ∑ a, ∑ b, ∑ c, Y i j k * Y a b c * ⟪u 1 i j k, u 1 a b c⟫) = …
  simp only [← sum_add_distrib, ← mul_add, id]
  --> ⊢ ∑ x, ∑ x_1, ∑ x_2, ∑ x_3, ∑ x_4, ∑ x_5, Y x x_1 x_2 * Y x_3 x_4 x_5 * (dl x_2 x_5 * S.QQ hv x x_1 x_3 x_4 - dl x_1 x_4 * S.QQ hv x_2 x_3 x_5 x + dl x x_3 * (2 * S.QQ hv x_2 x_4 x_1 x_5) - dl x_1 x_3 * S.QQ hv x_2 x_4 x x_5 - dl x x_4 * S.QQ hv x_2 x_3 x_1 x_5 + (dl x x_3 * (dl x_1 x_4 * (2 * S.eta hv x_2 x_5)) - dl x_1 x_3 * (dl x x_4 * S.eta hv x_2 x_5))) = …
  generalize S.QQ hv = Q; generalize S.eta hv = h
  --> Q : ι → ι → ι → ι → ℝ;  h : ι → ι → ℝ
  --> ⊢ ∑ x, ∑ x_1, ∑ x_2, ∑ x_3, ∑ x_4, ∑ x_5, Y x x_1 x_2 * Y x_3 x_4 x_5 * (dl x_2 x_5 * Q x x_1 x_3 x_4 - dl x_1 x_4 * Q x_2 x_3 x_5 x + dl x x_3 * (2 * Q x_2 x_4 x_1 x_5) - dl x_1 x_3 * Q x_2 x_4 x x_5 - dl x x_4 * Q x_2 x_3 x_1 x_5 + (dl x x_3 * (dl x_1 x_4 * (2 * h x_2 x_5)) - dl x_1 x_3 * (dl x x_4 * h x_2 x_5))) = dot4 (tqf Y) Q + ∑ k, ∑ l, etf Y k l * h k l
  simp only [dot4, tqf, etf, sum_mul]
  --> ⊢ … = ∑ x, ∑ x_1, ∑ x_2, ∑ l, ∑ i, (Y x x_1 i * Y x_2 l i - Y l i x * Y x_1 i x_2 + 2 * (Y i x_2 x * Y i x_1 l) - Y x_2 i x * Y i x_1 l - Y i x_2 x * Y x_1 i l) * Q x x_1 x_2 l + ∑ x, ∑ l, ∑ x_1, ∑ i, Y x_1 i x * (2 * Y x_1 i l - Y i x_1 l) * h x l
  simp only [mul_add, mul_sub, add_mul, sub_mul, sum_add_distrib, sum_sub_distrib]
  dls
  refine congrArg₂ _ (congrArg₂ _ (congrArg₂ _ (congrArg₂ _ (congrArg₂ _ ?_ ?_) ?_) ?_) ?_) (congrArg₂ _ ?_ ?_)
  --> ⊢ ∑ x, ∑ x_1, ∑ x_2, ∑ x_3, ∑ x_4, Y x x_1 x_2 * Y x_3 x_4 x_2 * Q x x_1 x_3 x_4 = ∑ x, ∑ x_1, ∑ x_2, ∑ x_3, ∑ x_4, Y x x_1 x_4 * Y x_2 x_3 x_4 * Q x x_1 x_2 x_3
  · mv1; mv1; mv2; mv2; mv1; /-> x✝⁹ : ι;  x✝⁸ : x✝⁹ ∈ univ;  x✝⁷ : ι;  x✝⁶ : x✝⁷ ∈ univ;  x✝⁵ : ι;  x✝⁴ : x✝⁵ ∈ univ;  x✝³ : ι;  x✝² : x✝³ ∈ univ;  x✝¹ : ι;  x✝ : x✝¹ ∈ univ  ⊢ Y x✝⁹ x✝⁷ x✝¹ * Y x✝⁵ x✝³ x✝¹ * Q x✝⁹ x✝⁷ x✝⁵ x✝³ = Y x✝⁹ x✝⁷ x✝¹ * Y x✝⁵ x✝³ x✝¹ * Q x✝⁹ x✝⁷ x✝⁵ x✝³ -/ ring
  --> ⊢ ∑ x, ∑ x_1, ∑ x_2, ∑ x_3, ∑ x_4, Y x x_1 x_2 * Y x_3 x_1 x_4 * Q x_2 x_3 x_4 x = ∑ x, ∑ x_1, ∑ x_2, ∑ x_3, ∑ x_4, Y x_3 x_4 x * Y x_1 x_4 x_2 * Q x x_1 x_2 x_3
  · mv3; mv3; mv3; mv1; mv1; /-> x✝⁹ : ι;  x✝⁸ : x✝⁹ ∈ univ;  x✝⁷ : ι;  x✝⁶ : x✝⁷ ∈ univ;  x✝⁵ : ι;  x✝⁴ : x✝⁵ ∈ univ;  x✝³ : ι;  x✝² : x✝³ ∈ univ;  x✝¹ : ι;  x✝ : x✝¹ ∈ univ  ⊢ Y x✝³ x✝¹ x✝⁹ * Y x✝⁷ x✝¹ x✝⁵ * Q x✝⁹ x✝⁷ x✝⁵ x✝³ = Y x✝³ x✝¹ x✝⁹ * Y x✝⁷ x✝¹ x✝⁵ * Q x✝⁹ x✝⁷ x✝⁵ x✝³ -/ ring
  --> ⊢ ∑ x, ∑ x_1, ∑ x_2, ∑ x_3, ∑ x_4, Y x x_1 x_2 * Y x x_3 x_4 * (2 * Q x_2 x_3 x_1 x_4) = ∑ x, ∑ x_1, ∑ x_2, ∑ x_3, ∑ x_4, 2 * (Y x_4 x_2 x * Y x_4 x_1 x_3) * Q x x_1 x_2 x_3
  · mv3; mv3; mv2; mv2; mv1; /-> x✝⁹ : ι;  x✝⁸ : x✝⁹ ∈ univ;  x✝⁷ : ι;  x✝⁶ : x✝⁷ ∈ univ;  x✝⁵ : ι;  x✝⁴ : x✝⁵ ∈ univ;  x✝³ : ι;  x✝² : x✝³ ∈ univ;  x✝¹ : ι;  x✝ : x✝¹ ∈ univ  ⊢ Y x✝¹ x✝⁵ x✝⁹ * Y x✝¹ x✝⁷ x✝³ * (2 * Q x✝⁹ x✝⁷ x✝⁵ x✝³) = 2 * (Y x✝¹ x✝⁵ x✝⁹ * Y x✝¹ x✝⁷ x✝³) * Q x✝⁹ x✝⁷ x✝⁵ x✝³ -/ ring
  --> ⊢ ∑ x, ∑ x_1, ∑ x_2, ∑ x_3, ∑ x_4, Y x x_1 x_2 * Y x_1 x_3 x_4 * Q x_2 x_3 x x_4 = ∑ x, ∑ x_1, ∑ x_2, ∑ x_3, ∑ x_4, Y x_2 x_4 x * Y x_4 x_1 x_3 * Q x x_1 x_2 x_3
  · mv3; mv3; mv1; mv2; mv1; /-> x✝⁹ : ι;  x✝⁸ : x✝⁹ ∈ univ;  x✝⁷ : ι;  x✝⁶ : x✝⁷ ∈ univ;  x✝⁵ : ι;  x✝⁴ : x✝⁵ ∈ univ;  x✝³ : ι;  x✝² : x✝³ ∈ univ;  x✝¹ : ι;  x✝ : x✝¹ ∈ univ  ⊢ Y x✝⁵ x✝¹ x✝⁹ * Y x✝¹ x✝⁷ x✝³ * Q x✝⁹ x✝⁷ x✝⁵ x✝³ = Y x✝⁵ x✝¹ x✝⁹ * Y x✝¹ x✝⁷ x✝³ * Q x✝⁹ x✝⁷ x✝⁵ x✝³ -/ ring
  --> ⊢ ∑ x, ∑ x_1, ∑ x_2, ∑ x_3, ∑ x_4, Y x x_1 x_2 * Y x_3 x x_4 * Q x_2 x_3 x_1 x_4 = ∑ x, ∑ x_1, ∑ x_2, ∑ x_3, ∑ x_4, Y x_4 x_2 x * Y x_1 x_4 x_3 * Q x x_1 x_2 x_3
  · mv3; mv3; mv2; mv2; mv1; /-> x✝⁹ : ι;  x✝⁸ : x✝⁹ ∈ univ;  x✝⁷ : ι;  x✝⁶ : x✝⁷ ∈ univ;  x✝⁵ : ι;  x✝⁴ : x✝⁵ ∈ univ;  x✝³ : ι;  x✝² : x✝³ ∈ univ;  x✝¹ : ι;  x✝ : x✝¹ ∈ univ  ⊢ Y x✝¹ x✝⁵ x✝⁹ * Y x✝⁷ x✝¹ x✝³ * Q x✝⁹ x✝⁷ x✝⁵ x✝³ = Y x✝¹ x✝⁵ x✝⁹ * Y x✝⁷ x✝¹ x✝³ * Q x✝⁹ x✝⁷ x✝⁵ x✝³ -/ ring
  --> ⊢ ∑ x, ∑ x_1, ∑ x_2, ∑ x_3, Y x x_1 x_2 * Y x x_1 x_3 * (2 * h x_2 x_3) = ∑ x, ∑ x_1, ∑ x_2, ∑ x_3, Y x_2 x_3 x * (2 * Y x_2 x_3 x_1) * h x x_1
  · mv3; mv3; mv1; mv1; /-> x✝⁷ : ι;  x✝⁶ : x✝⁷ ∈ univ;  x✝⁵ : ι;  x✝⁴ : x✝⁵ ∈ univ;  x✝³ : ι;  x✝² : x✝³ ∈ univ;  x✝¹ : ι;  x✝ : x✝¹ ∈ univ  ⊢ Y x✝³ x✝¹ x✝⁷ * Y x✝³ x✝¹ x✝⁵ * (2 * h x✝⁷ x✝⁵) = Y x✝³ x✝¹ x✝⁷ * (2 * Y x✝³ x✝¹ x✝⁵) * h x✝⁷ x✝⁵ -/ ring
  --> ⊢ ∑ x, ∑ x_1, ∑ x_2, ∑ x_3, Y x x_1 x_2 * Y x_1 x x_3 * h x_2 x_3 = ∑ x, ∑ x_1, ∑ x_2, ∑ x_3, Y x_2 x_3 x * Y x_3 x_2 x_1 * h x x_1
  · mv3; mv3; mv1; mv1; /-> x✝⁷ : ι;  x✝⁶ : x✝⁷ ∈ univ;  x✝⁵ : ι;  x✝⁴ : x✝⁵ ∈ univ;  x✝³ : ι;  x✝² : x✝³ ∈ univ;  x✝¹ : ι;  x✝ : x✝¹ ∈ univ  ⊢ Y x✝³ x✝¹ x✝⁷ * Y x✝¹ x✝³ x✝⁵ * h x✝⁷ x✝⁵ = Y x✝³ x✝¹ x✝⁷ * Y x✝¹ x✝³ x✝⁵ * h x✝⁷ x✝⁵ -/ ring

theorem outer_gen (W : Fin 2 × ι → Fin 2 × ι → Fn) (k : Fin 2 × ι → Fin 2 × ι → ℝ) (hk : ∀ i j, 0 < k i j) (h1 : ∀ i, ∑ j, 1 / k i j ≤ 1) :
    ⟪∑ i, ∑ j, S.c j.1 (W i j) ((S.car hv).d j ((S.car hv).d i S.Ψ)), ∑ i, ∑ j, S.c j.1 (W i j) ((S.car hv).d j ((S.car hv).d i S.Ψ))⟫ ≤
    ∑ i, ∑ j, ∑ a, ∑ b, dl j.1 b.1 * ip (W i j) (W a b) * ⟪(S.car hv).d j ((S.car hv).d i S.Ψ), (S.car hv).d b ((S.car hv).d a S.Ψ)⟫ +
    ∑ i, ∑ j, (k i j * ⟪S.a j.1 (W i j) S.Ψ - S.a i.1 (W j i) S.Ψ, S.a j.1 (W i j) S.Ψ - S.a i.1 (W j i) S.Ψ⟫ -
      ⟪S.a j.1 (W i j) S.Ψ - S.a i.1 (W j i) S.Ψ, S.a j.1 (W i j) S.Ψ⟫) := by
  have cy (s f i j) : S.a s f ((S.car hv).d j ((S.car hv).d i S.Ψ)) = (S.car hv).d j ((S.car hv).d i (S.a s f S.Ψ)) := by
    simp only [car]; /-> ⊢ ((S.a s) f) (((S.a j.1) (v j.2)) (((S.a i.1) (v i.2)) S.Ψ)) = ((S.a j.1) (v j.2)) (((S.a i.1) (v i.2)) (((S.a s) f) S.Ψ)) -/ rw [S.aa s, S.aa s, map_neg, neg_neg]
  have c := (S.car hv).core fun i j => S.a j.1 (W i j) S.Ψ
  --> c : -∑ i, ∑ j, ∑ k, ∑ l, ⟪((S.car hv).d j) (((S.car hv).d i) (((S.a l.1) (W k l)) S.Ψ)), ((S.car hv).d l) (((S.car hv).d k) (((S.a j.1) (W i j)) S.Ψ))⟫ ≤ ∑ i, ⟪∑ j, ((S.car hv).e j) (((S.a j.1) (W i j)) S.Ψ - ((S.a i.1) (W j i)) S.Ψ), ∑ j, ((S.car hv).e j) (((S.a j.1) (W i j)) S.Ψ - ((S.a i.1) (W j i)) S.Ψ)⟫ - ∑ i, ∑ j, ⟪((S.a j.1) (W i j)) S.Ψ - ((S.a i.1) (W j i)) S.Ψ, ((S.a j.1) (W i j)) S.Ψ⟫
  have b := sum_le_sum (s := univ) fun i _ => (sum_vec_le (k i) (hk i) (h1 i) fun j => (S.car hv).e j (S.a j.1 (W i j) S.Ψ - S.a i.1 (W j i) S.Ψ)).trans
    (sum_le_sum fun j _ => mul_le_mul_of_nonneg_left ((S.car hv).e_le _ _) (hk i j).le)
  --> b : ∑ i, ⟪∑ i_1, ((S.car hv).e i_1) (((S.a i_1.1) (W i i_1)) S.Ψ - ((S.a i.1) (W i_1 i)) S.Ψ), ∑ i_1, ((S.car hv).e i_1) (((S.a i_1.1) (W i i_1)) S.Ψ - ((S.a i.1) (W i_1 i)) S.Ψ)⟫ ≤ ∑ i, ∑ i_1, k i i_1 * ⟪((S.a i_1.1) (W i i_1)) S.Ψ - ((S.a i.1) (W i_1 i)) S.Ψ, ((S.a i_1.1) (W i i_1)) S.Ψ - ((S.a i.1) (W i_1 i)) S.Ψ⟫
  have e (s t : Fin 2) (x : ℝ) : (if s = t then x else 0) = dl s t * x := by simp [dl]
  simp only [sum_inner]; simp only [inner_sum, S.icc, cy, e, sum_sub_distrib]
  linarith

include hv in
theorem outer_le (W : ι → ι → Fn) (k1 k2 k3 : ι → ι → ℝ) (hk : ∀ i j, 0 < k1 i j ∧ 0 < k2 i j ∧ 0 < k3 i j)
    (h1 : ∀ i, ∑ j, (1 / k1 i j + 1 / k2 i j) ≤ 1 ∧ ∑ j, (1 / k3 j i + 1 / 1000000) ≤ 1) :
    ∑ s, ⟪∑ i, ∑ j, ∑ t, S.c t (W i j) (S.a t (v j) (S.a s (v i) S.Ψ)), ∑ i, ∑ j, ∑ t, S.c t (W i j) (S.a t (v j) (S.a s (v i) S.Ψ))⟫ ≤
    dot4 (fun i j a b => ip (W i j) (W a b)) (fun i j a b => S.DD (v a) (v b) (v i) (v j)) +
    ∑ i, ∑ j, ((k1 i j + k3 i j + k2 i j + k2 j i - 2) * S.gam (W i j) (W i j) - (k2 i j + k2 j i - 1) * S.gam (W i j) (W j i)) := by
  have g (s : Fin 2) := S.outer_gen hv (fun i j => if i.1 = s then W i.2 j.2 else 0)
    (fun i j => if i.1 = s then (if j.1 = s then k2 i.2 j.2 else k1 i.2 j.2) else (if j.1 = s then k3 j.2 i.2 else 1000000))
    (fun i j => by split_ifs <;> simp [hk]) (by
      --> s : Fin 2
      --> ⊢ ∀ (i : Fin 2 × ι), (∑ j, 1 / if i.1 = s then if j.1 = s then k2 i.2 j.2 else k1 i.2 j.2 else if j.1 = s then k3 j.2 i.2 else 1000000) ≤ 1
      rintro ⟨t, i⟩
      --> t : Fin 2;  i : ι
      --> ⊢ (∑ j, 1 / if (t, i).1 = s then if j.1 = s then k2 (t, i).2 j.2 else k1 (t, i).2 j.2 else if j.1 = s then k3 j.2 (t, i).2 else 1000000) ≤ 1
      have := h1 i
      --> this : ∑ j, (1 / k1 i j + 1 / k2 i j) ≤ 1 ∧ ∑ j, (1 / k3 j i + 1 / 1000000) ≤ 1
      simp only [sum_add_distrib] at this
      --> this : ∑ x, 1 / k1 i x + ∑ x, 1 / k2 i x ≤ 1 ∧ ∑ x, 1 / k3 x i + ∑ x, 1 / 1000000 ≤ 1
      rw [Fintype.sum_prod_type, Fin.sum_univ_two]
      --> ⊢ ((∑ y, 1 / if (t, i).1 = s then if (0, y).1 = s then k2 (t, i).2 (0, y).2 else k1 (t, i).2 (0, y).2 else if (0, y).1 = s then k3 (0, y).2 (t, i).2 else 1000000) + ∑ y, 1 / if (t, i).1 = s then if (1, y).1 = s then k2 (t, i).2 (1, y).2 else k1 (t, i).2 (1, y).2 else if (1, y).1 = s then k3 (1, y).2 (t, i).2 else 1000000) ≤ 1
      fin_cases s <;> fin_cases t <;> simp only [Fin.zero_eta, Fin.mk_one, if_true, zero_ne_one, one_ne_zero, if_false] <;> linarith)
  refine le_of_eq_of_le ?_ ((sum_le_sum (s := univ) fun s _ => g s).trans_eq ?_)
  --> ⊢ … = ∑ i, ⟪∑ i_1, ∑ j, ((S.c j.1) (if i_1.1 = i then W i_1.2 j.2 else 0)) (((S.car hv).d j) (((S.car hv).d i_1) S.Ψ)), ∑ i_1, ∑ j, ((S.c j.1) (if i_1.1 = i then W i_1.2 j.2 else 0)) (((S.car hv).d j) (((S.car hv).d i_1) S.Ψ))⟫
  · have e (s : Fin 2) : ∑ i : Fin 2 × ι, ∑ j : Fin 2 × ι, S.c j.1 (if i.1 = s then W i.2 j.2 else 0) ((S.car hv).d j ((S.car hv).d i S.Ψ)) =
        ∑ i, ∑ j, ∑ t, S.c t (W i j) (S.a t (v j) (S.a s (v i) S.Ψ)) := by
      rw [Fintype.sum_prod_type, sum_eq_single s (fun t _ h => by simp [h]) (by simp)]
      --> ⊢ ∑ y, ∑ j, ((S.c j.1) (if (s, y).1 = s then W (s, y).2 j.2 else 0)) (((S.car hv).d j) (((S.car hv).d (s, y)) S.Ψ)) = …
      simp only [if_true, Fintype.sum_prod_type_right]; /-> ⊢ ∑ x, ∑ x_1, ∑ x_2, ((S.c x_2) (W x x_1)) (((S.car hv).d (x_2, x_1)) (((S.car hv).d (s, x)) S.Ψ)) = … -/ rfl
    simp only [e]
  rw [sum_add_distrib]
  congr 1
  --> ⊢ ∑ x, ∑ i, ∑ j, ∑ a, ∑ b, dl j.1 b.1 * (ip (if i.1 = x then W i.2 j.2 else 0)) (if a.1 = x then W a.2 b.2 else 0) * ⟪((S.car hv).d j) (((S.car hv).d i) S.Ψ), ((S.car hv).d b) (((S.car hv).d a) S.Ψ)⟫ = dot4 … …
  · simp only [Fintype.sum_prod_type_right, Fin.sum_univ_two, ← sum_add_distrib, dot4, DD_eq, car_d]
    mv1; mv1; mv1; mv1
    --> x✝⁷ : ι;  x✝⁶ : x✝⁷ ∈ univ;  x✝⁵ : ι;  x✝⁴ : x✝⁵ ∈ univ;  x✝³ : ι;  x✝² : x✝³ ∈ univ;  x✝¹ : ι
    --> x✝ : x✝¹ ∈ univ  ⊢ (long)
    simp only [if_true, zero_ne_one, one_ne_zero, if_false, dl2, map_zero, LinearMap.zero_apply]; ring
  · simp only [Fintype.sum_prod_type_right, Fin.sum_univ_two, ← sum_add_distrib]
    refine sum_symm fun i j => ?_
    --> i j : ι  ⊢ (long)
    simp only [if_true, zero_ne_one, one_ne_zero, if_false, map_zero, LinearMap.zero_apply, gam_eq, Fin.sum_univ_two, inner_sub_left, inner_sub_right, inner_zero_left, inner_zero_right]
    ring

theorem one_mode (p : Fn) (W : ι → ι → Fn) (Y : ι → ι → ι → ℝ) {r : ℝ} (hr : 0 < r) (k1 k2 k3 : ι → ι → ℝ) (hk : ∀ i j, 0 < k1 i j ∧ 0 < k2 i j ∧ 0 < k3 i j)
    (h1 : ∀ i, ∑ j, (1 / k1 i j + 1 / k2 i j) ≤ 1 ∧ ∑ j, (1 / k3 j i + 1 / 1000000) ≤ 1) :
    2 * ∑ m, (∑ j, (2 * Y m j j - Y j m j)) * S.gam p (v m) - S.gam p p
    - ((1 + r) * dot4 (fun i j a b => ip (W i j) (W a b)) (fun i j a b => S.DD (v a) (v b) (v i) (v j)) +
      (1 + r) * ∑ i, ∑ j, ((k1 i j + k3 i j + k2 i j + k2 j i - 2) * S.gam (W i j) (W i j) - (k2 i j + k2 j i - 1) * S.gam (W i j) (W j i)))
    - ((1 + 1 / r) * dot4 (tqf Y) (S.QQ hv) + (1 + 1 / r) * ∑ k, ∑ l, etf Y k l * S.eta hv k l) ≤
    2 * ∑ i, ∑ j, S.DD (v i) (v j) p (W i j) + 2 * ∑ i, ∑ j, ∑ k, Y i j k * S.DD (v i) (v j) p (v k) := by
  have o := mul_le_mul_of_nonneg_left (S.outer_le hv W k1 k2 k3 hk h1) (show 0 ≤ 1 + r by positivity)
  --> o : (1 + r) * ∑ s, ⟪∑ i, ∑ j, ∑ t, ((S.c t) (W i j)) (((S.a t) (v j)) (((S.a s) (v i)) S.Ψ)), ∑ i, ∑ j, ∑ t, ((S.c t) (W i j)) (((S.a t) (v j)) (((S.a s) (v i)) S.Ψ))⟫ ≤ (1 + r) * ((dot4 (fun i j a b => (ip (W i j)) (W a b)) fun i j a b => ((S.DD (v a) (v b)) (v i)) (v j)) + ∑ i, ∑ j, ((k1 i j + k3 i j + k2 i j + k2 j i - 2) * (S.gam (W i j)) (W i j) - (k2 i j + k2 j i - 1) * (S.gam (W i j)) (W j i)))
  have n := mul_le_mul_of_nonneg_left (S.inner_le hv Y) (show 0 ≤ 1 + 1 / r by positivity)
  --> n : (1 + 1 / r) * ∑ s, ⟪∑ i, ∑ j, ∑ k, Y i j k • S.tin hv s i j k, ∑ i, ∑ j, ∑ k, Y i j k • S.tin hv s i j k⟫ ≤ (1 + 1 / r) * (dot4 (tqf Y) (S.QQ hv) + ∑ k, ∑ l, etf Y k l * S.eta hv k l)
  have e1 : ∑ i, ∑ j, S.DD (v i) (v j) p (W i j) = ∑ s, ⟪S.a s p S.Ψ, ∑ i, ∑ j, ∑ t, S.c t (W i j) (S.a t (v j) (S.a s (v i) S.Ψ))⟫ := by
    simp only [DD_eq, inner_sum, S.adj']; /-> ⊢ ∑ i, ∑ j, ∑ s, ∑ t, ⟪((S.a t) (W i j)) (((S.a s) p) S.Ψ), ((S.a t) (v j)) (((S.a s) (v i)) S.Ψ)⟫ = ∑ x, ∑ x_1, ∑ x_2, ∑ x_3, ⟪((S.a x_3) (W x_1 x_2)) (((S.a x) p) S.Ψ), ((S.a x_3) (v x_2)) (((S.a x) (v x_1)) S.Ψ)⟫ -/ exact pl3 _
  have e2 (i j k) : S.DD (v i) (v j) p (v k) = ∑ s, ⟪S.a s p S.Ψ, S.tin hv s i j k⟫ + (dl k j * (2 * S.gam p (v i)) - dl k i * S.gam p (v j)) := by
    simp only [DD_eq, ← S.adj' _ (v k), gam_eq]
    --> ⊢ ∑ x, ∑ x_1, ⟪((S.a x) p) S.Ψ, ((S.c x_1) (v k)) (((S.a x_1) (v j)) (((S.a x) (v i)) S.Ψ))⟫ = … + (dl k j * (2 * ∑ s, ⟪((S.a s) p) S.Ψ, ((S.a s) (v i)) S.Ψ⟫) - dl k i * ∑ s, ⟪((S.a s) p) S.Ψ, ((S.a s) (v j)) S.Ψ⟫)
    simp only [← S.car_d hv, ← S.car_e hv, tin, CAR.ed, map_sub, map_smul, Fin.sum_univ_two, dl_prod, dl2, inner_add_right, inner_sub_right, real_inner_smul_right]; ring
  have e3 : ∑ i, ∑ j, ∑ k, Y i j k * S.DD (v i) (v j) p (v k) = ∑ s, ⟪S.a s p S.Ψ, ∑ i, ∑ j, ∑ k, Y i j k • S.tin hv s i j k⟫ +
      ∑ m, (∑ j, (2 * Y m j j - Y j m j)) * S.gam p (v m) := by
    simp only [e2, inner_sum, real_inner_smul_right, sum_mul]
    --> ⊢ ∑ x, ∑ x_1, ∑ x_2, Y x x_1 x_2 * (∑ s, ⟪((S.a s) p) S.Ψ, S.tin hv s x x_1 x_2⟫ + (dl x_2 x_1 * (2 * (S.gam p) (v x)) - dl x_2 x * (S.gam p) (v x_1))) = ∑ x, ∑ x_1, ∑ x_2, ∑ x_3, Y x_1 x_2 x_3 * ⟪((S.a x) p) S.Ψ, S.tin hv x x_1 x_2 x_3⟫ + ∑ x, ∑ i, (2 * Y x i i - Y i x i) * (S.gam p) (v x)
    simp only [mul_add, mul_sub, sub_mul, sum_add_distrib, sum_sub_distrib, mul_sum]
    --> ⊢ ∑ x, ∑ x_1, ∑ x_2, ∑ i, Y x x_1 x_2 * ⟪((S.a i) p) S.Ψ, S.tin hv i x x_1 x_2⟫ + (∑ x, ∑ x_1, ∑ x_2, Y x x_1 x_2 * (dl x_2 x_1 * (2 * (S.gam p) (v x))) - ∑ x, ∑ x_1, ∑ x_2, Y x x_1 x_2 * (dl x_2 x * (S.gam p) (v x_1))) = … + (∑ x, ∑ x_1, 2 * Y x x_1 x_1 * (S.gam p) (v x) - ∑ x, ∑ x_1, Y x_1 x x_1 * (S.gam p) (v x))
    dls
    --> ⊢ … + (∑ x, ∑ x_1, Y x x_1 x_1 * (2 * (S.gam p) (v x)) - ∑ x, ∑ x_1, Y x x_1 x * (S.gam p) (v x_1)) = …
    refine congrArg₂ _ (pl4 _) (congrArg₂ _ (by scr) sum_comm)
  have k (y a b : V) : -⟪y, y⟫ - (1 + r) * ⟪a, a⟫ - (1 + 1 / r) * ⟪b, b⟫ ≤ 2 * ⟪y, a⟫ + 2 * ⟪y, b⟫ := by
    have := two_inner (-y) (a + b)
    --> this : 2 * ⟪-y, a + b⟫ ≤ ⟪-y, -y⟫ + ⟪a + b, a + b⟫
    simp only [inner_neg_left, inner_neg_right, inner_add_left, inner_add_right, real_inner_comm b a] at this
    --> this : 2 * (-⟪y, a⟫ + -⟪y, b⟫) ≤ - -⟪y, y⟫ + (⟪a, a⟫ + ⟪b, a⟫ + (⟪b, a⟫ + ⟪b, b⟫))
    linarith [two_inner' hr b a]
  have := sum_le_sum (s := univ) fun s _ => k (S.a s p S.Ψ) (∑ i, ∑ j, ∑ t, S.c t (W i j) (S.a t (v j) (S.a s (v i) S.Ψ))) (∑ i, ∑ j, ∑ k, Y i j k • S.tin hv s i j k)
  simp only [sum_add_distrib, sum_sub_distrib, sum_neg_distrib, ← mul_sum, ← gam_eq] at this
  rw [e1, e3]; /-> ⊢ … ≤ 2 * ∑ s, ⟪((S.a s) p) S.Ψ, ∑ i, ∑ j, ∑ t, ((S.c t) (W i j)) (((S.a t) (v j)) (((S.a s) (v i)) S.Ψ))⟫ + 2 * (∑ s, ⟪((S.a s) p) S.Ψ, ∑ i, ∑ j, ∑ k, Y i j k • S.tin hv s i j k⟫ + ∑ m, (∑ j, (2 * Y m j j - Y j m j)) * (S.gam p) (v m)) -/ linarith

def fof (T : ι → ι → ι → ι → ℝ) (a b : ι) : ℝ := ∑ x, (2 * T x a x b + 2 * T a x b x - T x a b x - T a x x b)

theorem dot_DD (T : ι → ι → ι → ι → ℝ) : dot4 T (fun i j a b => S.DD (v a) (v b) (v i) (v j)) =
    dot4 T (S.QQ hv) + ∑ a, ∑ b, fof T a b * (dl a b - S.eta hv a b) := by
  obtain ⟨g, hg⟩ : ∃ g : ι → ι → ℝ, ∀ a b, dl a b - S.eta hv a b = g a b := ⟨_, fun _ _ => rfl⟩
  have e (i j k l) : S.DD (v k) (v l) (v i) (v j) = S.QQ hv i j k l + (dl i k * (2 * g j l) + dl j l * (2 * g i k) - dl i l * g j k - dl j k * g i l) := by
    simp only [DD_eq, real_inner_comm _ (S.a _ (v j) (S.a _ (v i) _))]
    --> ⊢ ∑ x, ∑ x_1, ⟪((S.a x_1) (v l)) (((S.a x) (v k)) S.Ψ), ((S.a x_1) (v j)) (((S.a x) (v i)) S.Ψ)⟫ = …
    simp only [← S.car_d hv, CAR.k2, ← hg, QQ, eta, CAR.q4, Fin.sum_univ_two, dl_prod, dl2, S.nrm]
    simp only [dl_comm k, dl_comm l]; ring
  simp only [hg, e, dot4, fof, sum_mul]
  --> ⊢ ∑ x, ∑ x_1, ∑ x_2, ∑ x_3, T x x_1 x_2 x_3 * (S.QQ hv x x_1 x_2 x_3 + (dl x x_2 * (2 * g x_1 x_3) + dl x_1 x_3 * (2 * g x x_2) - dl x x_3 * g x_1 x_2 - dl x_1 x_2 * g x x_3)) = ∑ i, ∑ j, ∑ k, ∑ l, T i j k l * S.QQ hv i j k l + ∑ x, ∑ b, ∑ i, (2 * T i x i b + 2 * T x i b i - T i x b i - T x i i b) * g x b
  simp only [mul_add, mul_sub, add_mul, sub_mul, sum_add_distrib, sum_sub_distrib]
  dls
  refine congrArg _ (congrArg₂ _ (congrArg₂ _ (congrArg₂ _ ?_ ?_) ?_) ?_)
  --> ⊢ ∑ x, ∑ x_1, ∑ x_2, T x x_1 x x_2 * (2 * g x_1 x_2) = ∑ x, ∑ x_1, ∑ x_2, 2 * T x_2 x x_2 x_1 * g x x_1
  · mv2; mv2; mv1; /-> x✝⁵ : ι;  x✝⁴ : x✝⁵ ∈ univ;  x✝³ : ι;  x✝² : x✝³ ∈ univ;  x✝¹ : ι;  x✝ : x✝¹ ∈ univ  ⊢ T x✝¹ x✝⁵ x✝¹ x✝³ * (2 * g x✝⁵ x✝³) = 2 * T x✝¹ x✝⁵ x✝¹ x✝³ * g x✝⁵ x✝³ -/ ring
  --> ⊢ ∑ x, ∑ x_1, ∑ x_2, T x x_1 x_2 x_1 * (2 * g x x_2) = ∑ x, ∑ x_1, ∑ x_2, 2 * T x x_2 x_1 x_2 * g x x_1
  · mv1; mv2; mv1; /-> x✝⁵ : ι;  x✝⁴ : x✝⁵ ∈ univ;  x✝³ : ι;  x✝² : x✝³ ∈ univ;  x✝¹ : ι;  x✝ : x✝¹ ∈ univ  ⊢ T x✝⁵ x✝¹ x✝³ x✝¹ * (2 * g x✝⁵ x✝³) = 2 * T x✝⁵ x✝¹ x✝³ x✝¹ * g x✝⁵ x✝³ -/ ring
  --> ⊢ ∑ x, ∑ x_1, ∑ x_2, T x x_1 x_2 x * g x_1 x_2 = ∑ x, ∑ x_1, ∑ x_2, T x_2 x x_1 x_2 * g x x_1
  · mv2; mv2; mv1; /-> x✝⁵ : ι;  x✝⁴ : x✝⁵ ∈ univ;  x✝³ : ι;  x✝² : x✝³ ∈ univ;  x✝¹ : ι;  x✝ : x✝¹ ∈ univ  ⊢ T x✝¹ x✝⁵ x✝³ x✝¹ * g x✝⁵ x✝³ = T x✝¹ x✝⁵ x✝³ x✝¹ * g x✝⁵ x✝³ -/ ring
  --> ⊢ ∑ x, ∑ x_1, ∑ x_2, T x x_1 x_1 x_2 * g x x_2 = ∑ x, ∑ x_1, ∑ x_2, T x x_2 x_2 x_1 * g x x_1
  · mv1; mv2; mv1; /-> x✝⁵ : ι;  x✝⁴ : x✝⁵ ∈ univ;  x✝³ : ι;  x✝² : x✝³ ∈ univ;  x✝¹ : ι;  x✝ : x✝¹ ∈ univ  ⊢ T x✝⁵ x✝¹ x✝¹ x✝³ * g x✝⁵ x✝³ = T x✝⁵ x✝¹ x✝¹ x✝³ * g x✝⁵ x✝³ -/ ring

theorem dot_QQ (T : ι → ι → ι → ι → ℝ) (m : ι → ι → ℝ) (hm : ∀ i j, 0 ≤ m i j)
    (h : ∀ x : ι → ι → V, 0 ≤ ∑ i, ∑ j, ∑ k, ∑ l, ((T i j k l + T j i l k) / 2 + if i = k then if j = l then m i j + m j i else 0 else 0) * ⟪x i j, x k l⟫) :
    -∑ i, 4 * (∑ j, m i j) * S.eta hv i i ≤ dot4 T (S.QQ hv) := by
  have sw (i j k l) : S.QQ hv j i l k = S.QQ hv i j k l := by unfold QQ; mv2; mv1; /-> x✝³ : Fin 2;  x✝² : x✝³ ∈ univ;  x✝¹ : Fin 2;  x✝ : x✝¹ ∈ univ  ⊢ (S.car hv).q4 S.Ψ (x✝¹, j) (x✝³, i) (x✝¹, l) (x✝³, k) = (S.car hv).q4 S.Ψ (x✝³, i) (x✝¹, j) (x✝³, k) (x✝¹, l) -/ exact CAR.q4_sw ..
  have le (i j) : S.QQ hv i j i j ≤ 2 * S.eta hv i i := by
    rw [eta, mul_sum]; refine sum_le_sum fun s _ => ?_
    --> s : Fin 2;  x✝ : s ∈ univ
    --> ⊢ ∑ t, (S.car hv).q4 S.Ψ (s, i) (t, j) (s, i) (t, j) ≤ 2 * ⟪((S.car hv).e (s, i)) S.Ψ, ((S.car hv).e (s, i)) S.Ψ⟫
    rw [Fin.sum_univ_two, two_mul]; /-> ⊢ (S.car hv).q4 S.Ψ (s, i) (0, j) (s, i) (0, j) + (S.car hv).q4 S.Ψ (s, i) (1, j) (s, i) (1, j) ≤ … + ⟪((S.car hv).e (s, i)) S.Ψ, ((S.car hv).e (s, i)) S.Ψ⟫ -/ exact add_le_add (CAR.e_le ..) (CAR.e_le ..)
  have p : 0 ≤ ∑ i, ∑ j, ∑ k, ∑ l, ((T i j k l + T j i l k) / 2 + if i = k then if j = l then m i j + m j i else 0 else 0) * S.QQ hv i j k l := by
    have := sum_nonneg (s := univ) fun s _ => sum_nonneg (s := univ) fun t _ => h fun i j => (S.car hv).e (t, j) ((S.car hv).e (s, i) S.Ψ)
    --> this : 0 ≤ ∑ i, ∑ i_1, ∑ i_2, ∑ j, ∑ k, ∑ l, ((T i_2 j k l + T j i_2 l k) / 2 + if i_2 = k then if j = l then m i_2 j + m j i_2 else 0 else 0) * ⟪((S.car hv).e (i_1, j)) (((S.car hv).e (i, i_2)) S.Ψ), ((S.car hv).e (i_1, l)) (((S.car hv).e (i, k)) S.Ψ)⟫
    simpa only [QQ, CAR.q4, Fin.sum_univ_two, ← sum_add_distrib, ← mul_add] using this
  generalize S.QQ hv = Q at *
  --> Q : ι → ι → ι → ι → ℝ;  sw : ∀ (i j k l : ι), Q j i l k = Q i j k l
  --> le : ∀ (i j : ι), Q i j i j ≤ 2 * S.eta hv i i;  p : 0 ≤ ∑ i, ∑ j, ∑ k, ∑ l, … * Q i j k l
  --> ⊢ -∑ i, (4 * ∑ j, m i j) * S.eta hv i i ≤ dot4 T Q
  have e1 : ∑ i, ∑ j, ∑ k, ∑ l, T j i l k * Q i j k l = dot4 T Q := by unfold dot4; mv2; mv1; mv2; mv1; /-> x✝⁷ : ι;  x✝⁶ : x✝⁷ ∈ univ;  x✝⁵ : ι;  x✝⁴ : x✝⁵ ∈ univ;  x✝³ : ι;  x✝² : x✝³ ∈ univ;  x✝¹ : ι;  x✝ : x✝¹ ∈ univ  ⊢ T x✝⁷ x✝⁵ x✝³ x✝¹ * Q x✝⁵ x✝⁷ x✝¹ x✝³ = T x✝⁷ x✝⁵ x✝³ x✝¹ * Q x✝⁷ x✝⁵ x✝³ x✝¹ -/ rw [sw]
  have e2 : ∑ i, ∑ j, m j i * Q i j i j = ∑ i, ∑ j, m i j * Q i j i j := by mv2; mv1; /-> x✝³ : ι;  x✝² : x✝³ ∈ univ;  x✝¹ : ι;  x✝ : x✝¹ ∈ univ  ⊢ m x✝³ x✝¹ * Q x✝¹ x✝³ x✝¹ x✝³ = m x✝³ x✝¹ * Q x✝³ x✝¹ x✝³ x✝¹ -/ rw [sw]
  have e3 : 2 * ∑ i, ∑ j, m i j * Q i j i j ≤ ∑ i, 4 * (∑ j, m i j) * S.eta hv i i := by
    simp only [mul_sum, sum_mul]
    --> ⊢ ∑ x, ∑ i, 2 * (m x i * Q x i x i) ≤ ∑ x, ∑ i, 4 * m x i * S.eta hv x x
    exact sum_le_sum fun i _ => sum_le_sum fun j _ => by nlinarith [le i j, hm i j]
  revert p
  --> ⊢ 0 ≤ ∑ i, ∑ j, ∑ k, ∑ l, ((T i j k l + T j i l k) / 2 + if i = k then if j = l then m i j + m j i else 0 else 0) * Q i j k l → …
  simp only [add_mul, div_mul_eq_mul_div, sum_add_distrib, ← sum_div, e1]
  --> ⊢ 0 ≤ (∑ x, ∑ x_1, ∑ x_2, ∑ x_3, T x x_1 x_2 x_3 * Q x x_1 x_2 x_3 + dot4 T Q) / 2 + ∑ x, ∑ x_1, ∑ x_2, ∑ x_3, (if x = x_2 then if x_1 = x_3 then m x x_1 + m x_1 x else 0 else 0) * Q x x_1 x_2 x_3 → …
  dls
  --> ⊢ 0 ≤ … + ∑ x, ∑ x_1, (m x x_1 + m x_1 x) * Q x x_1 x x_1 → …
  simp only [add_mul, sum_add_distrib, e2]
  --> ⊢ 0 ≤ … + (∑ x, ∑ x_1, m x x_1 * Q x x_1 x x_1 + ∑ x, ∑ x_1, m x x_1 * Q x x_1 x x_1) → …
  intro p; unfold dot4 at *; /-> e1 : ∑ i, ∑ j, ∑ k, ∑ l, T j i l k * Q i j k l = ∑ i, ∑ j, ∑ k, ∑ l, T i j k l * Q i j k l;  p : 0 ≤ (∑ x, ∑ x_1, ∑ x_2, ∑ x_3, T x x_1 x_2 x_3 * Q x x_1 x_2 x_3 + ∑ i, ∑ j, ∑ k, ∑ l, T i j k l * Q i j k l) / 2 + (∑ x, ∑ x_1, m x x_1 * Q x x_1 x x_1 + ∑ x, ∑ x_1, m x x_1 * Q x x_1 x x_1)  ⊢ -∑ i, (4 * ∑ j, m i j) * S.eta hv i i ≤ ∑ i, ∑ j, ∑ k, ∑ l, T i j k l * Q i j k l -/ linarith

include hv in
theorem fragment (p : κ → Fn) (X : ι → ι → κ → κ → ℝ) (Y : κ → ι → ι → ι → ℝ) (T0 : ι → ι → ι → ι → ℝ) (r : κ → ℝ) (hr : ∀ a, 0 < r a)
    (k1 k2 k3 m : ι → ι → ℝ) (hk : ∀ i j, 0 < k1 i j ∧ 0 < k2 i j ∧ 0 < k3 i j)
    (h1 : ∀ i, ∑ j, (1 / k1 i j + 1 / k2 i j) ≤ 1 ∧ ∑ j, (1 / k3 j i + 1 / 1000000) ≤ 1) (hm : ∀ i j, 0 ≤ m i j)
    (T U : ι → ι → ι → ι → ℝ) (E : ι → ι → ℝ) (F : κ → κ → ℝ)
    (hT : ∀ i j k l, T i j k l = T0 i j k l - ∑ a, (1 + r a) * ∑ c, (∑ b, X i j a b * ip (p b) (p c)) * X k l a c)
    (hU : ∀ i j k l, U i j k l = T i j k l - ∑ a, (1 + 1 / r a) * tqf (Y a) i j k l)
    (hE : ∀ k l, E k l = ∑ a, (1 + 1 / r a) * etf (Y a) k l + if k = l then 4 * ∑ j, m k j else 0)
    (hF : ∀ b c, F b c = ∑ a, (1 + r a) * ∑ i, ∑ j, X i j a b * ((k1 i j + k3 i j + k2 i j + k2 j i - 2) * X i j a c - (k2 i j + k2 j i - 1) * X j i a c))
    (h : ∀ x : ι → ι → V, 0 ≤ ∑ i, ∑ j, ∑ k, ∑ l, ((U i j k l + U j i l k) / 2 + if i = k then if j = l then m i j + m j i else 0 else 0) * ⟪x i j, x k l⟫) :
    -∑ k, (fof T k k + 2 * E k k) + ∑ k, ∑ l, (fof T k l + E k l) * S.gam (v k) (v l) + 2 * ∑ a, ∑ k, (∑ j, (2 * Y a k j j - Y a j k j)) * S.gam (p a) (v k)
      - ∑ a, S.gam (p a) (p a) - ∑ b, ∑ c, F b c * S.gam (p b) (p c) ≤
    2 * ∑ a, ∑ i, ∑ j, ∑ b, X i j a b * S.DD (v i) (v j) (p a) (p b) + 2 * ∑ a, ∑ i, ∑ j, ∑ k, Y a i j k * S.DD (v i) (v j) (p a) (v k) +
      dot4 T0 (fun i j a b => S.DD (v a) (v b) (v i) (v j)) := by
  obtain ⟨W, hW⟩ : ∃ W : κ → ι → ι → Fn, ∀ a i j, W a i j = ∑ b, X i j a b • p b := ⟨_, fun _ _ _ => rfl⟩
  have main := sum_le_sum (s := univ) fun a _ => S.one_mode hv (p a) (W a) (Y a) (hr a) k1 k2 k3 hk h1
  rw [sum_sub_distrib, sum_sub_distrib, sum_sub_distrib, sum_add_distrib, sum_add_distrib, sum_add_distrib, ← mul_sum, ← mul_sum, ← mul_sum] at main
  have q := S.dot_QQ hv U m hm h
  --> q : -∑ i, (4 * ∑ j, m i j) * S.eta hv i i ≤ dot4 U (S.QQ hv)
  have d := S.dot_DD hv T
  --> d : (dot4 T fun i j a b => ((S.DD (v a) (v b)) (v i)) (v j)) = dot4 T (S.QQ hv) + ∑ a, ∑ b, fof T a b * (dl a b - S.eta hv a b)
  have lin {T T0 : ι → ι → ι → ι → ℝ} (c : κ → ℝ) (G : κ → ι → ι → ι → ι → ℝ) (h : ∀ i j k l, T i j k l = T0 i j k l - ∑ a, c a * G a i j k l) (Q) :
      dot4 T Q = dot4 T0 Q - ∑ a, c a * dot4 (G a) Q := by
    simp only [dot4, h, sub_mul, sum_sub_distrib, sum_mul, mul_sum]
    --> ⊢ ∑ x, ∑ x_1, ∑ x_2, ∑ x_3, T0 x x_1 x_2 x_3 * Q x x_1 x_2 x_3 - ∑ x, ∑ x_1, ∑ x_2, ∑ x_3, ∑ i, c i * G i x x_1 x_2 x_3 * Q x x_1 x_2 x_3 = ∑ i, ∑ j, ∑ k, ∑ l, T0 i j k l * Q i j k l - ∑ a, ∑ x, ∑ x_1, ∑ x_2, ∑ i, c a * (G a x x_1 x_2 i * Q x x_1 x_2 i)
    congr 1; mv5; /-> x✝¹ : κ;  x✝ : x✝¹ ∈ univ  ⊢ ∑ i, ∑ j, ∑ k, ∑ l, c x✝¹ * G x✝¹ i j k l * Q i j k l = ∑ x, ∑ x_1, ∑ x_2, ∑ i, c x✝¹ * (G x✝¹ x x_1 x_2 i * Q x x_1 x_2 i) -/ scr
  have e1 := lin (T := T) (T0 := T0) (fun a => 1 + r a) (fun a i j k l => ip (W a i j) (W a k l)) (fun i j k l => by
    --> i j k l : ι  ⊢ T i j k l = T0 i j k l - ∑ a, (1 + r a) * (ip (W a i j)) (W a k l)
    rw [hT]; congr 1; mv1; congr 1
    --> x✝¹ : κ;  x✝ : x✝¹ ∈ univ
    --> ⊢ ∑ c, (∑ b, X i j x✝¹ b * (ip (p b)) (p c)) * X k l x✝¹ c = (ip (W x✝¹ i j)) (W x✝¹ k l)
    simp only [hW, map_sum, map_smul, LinearMap.sum_apply, LinearMap.smul_apply, smul_eq_mul]; mv1; ring) (fun i j a b => S.DD (v a) (v b) (v i) (v j))
  --> e1 : (dot4 T fun i j a b => ((S.DD (v a) (v b)) (v i)) (v j)) = (dot4 T0 fun i j a b => ((S.DD (v a) (v b)) (v i)) (v j)) - ∑ a, (1 + r a) * dot4 (fun i j k l => (ip (W a i j)) (W a k l)) fun i j a b => ((S.DD (v a) (v b)) (v i)) (v j)
  have e2 := lin _ _ hU (S.QQ hv)
  --> e2 : dot4 U (S.QQ hv) = dot4 T (S.QQ hv) - ∑ a, (1 + 1 / r a) * dot4 (tqf (Y a)) (S.QQ hv)
  have e3 : ∑ k, ∑ l, E k l * S.eta hv k l = ∑ a, (1 + 1 / r a) * ∑ k, ∑ l, etf (Y a) k l * S.eta hv k l + ∑ i, 4 * (∑ j, m i j) * S.eta hv i i := by
    simp only [hE, add_mul _ _ (S.eta hv _ _), sum_add_distrib]; dls
    --> ⊢ ∑ x, ∑ x_1, (∑ a, (1 + 1 / r a) * etf (Y a) x x_1) * S.eta hv x x_1 + ∑ x, (4 * ∑ j, m x j) * S.eta hv x x = … + ∑ x, (4 * ∑ j, m x j) * S.eta hv x x
    congr 1; simp only [sum_mul, mul_sum]; mv3; /-> x✝¹ : κ;  x✝ : x✝¹ ∈ univ  ⊢ ∑ i, ∑ j, (1 + 1 / r x✝¹) * etf (Y x✝¹) i j * S.eta hv i j = ∑ x, ∑ i, (1 + 1 / r x✝¹) * (etf (Y x✝¹) x i * S.eta hv x i) -/ scr
  have e4 : ∑ a, (1 + r a) * ∑ i, ∑ j, ((k1 i j + k3 i j + k2 i j + k2 j i - 2) * S.gam (W a i j) (W a i j) - (k2 i j + k2 j i - 1) * S.gam (W a i j) (W a j i)) =
      ∑ b, ∑ c, F b c * S.gam (p b) (p c) := by
    simp only [hF, hW, map_sum, map_smul, LinearMap.sum_apply, LinearMap.smul_apply, smul_eq_mul, mul_sum, sum_mul, ← sum_sub_distrib]
    mv5; mv4; scr
  have e5 : ∑ a, ∑ i, ∑ j, S.DD (v i) (v j) (p a) (W a i j) = ∑ a, ∑ i, ∑ j, ∑ b, X i j a b * S.DD (v i) (v j) (p a) (p b) := by
    simp only [hW, map_sum, map_smul, smul_eq_mul]
  have e6 : -∑ k, (fof T k k + 2 * E k k) + ∑ k, ∑ l, (fof T k l + E k l) * S.gam (v k) (v l) =
      ∑ a, ∑ b, fof T a b * (dl a b - S.eta hv a b) - ∑ k, ∑ l, E k l * S.eta hv k l := by
    simp only [eta_eq, mul_sub, add_mul, sum_sub_distrib, sum_add_distrib]; dls
    --> ⊢ -(∑ x, fof T x x + ∑ x, 2 * E x x) + (∑ x, ∑ x_1, fof T x x_1 * (S.gam (v x)) (v x_1) + ∑ x, ∑ x_1, E x x_1 * (S.gam (v x)) (v x_1)) = ∑ x, fof T x x - (∑ x, fof T x x * 2 - ∑ x, ∑ x_1, fof T x x_1 * (S.gam (v x)) (v x_1)) - (∑ x, E x x * 2 - ∑ x, ∑ x_1, E x x_1 * (S.gam (v x)) (v x_1))
    simp only [← mul_sum, ← sum_mul]; /-> ⊢ -(∑ x, fof T x x + 2 * ∑ i, E i i) + … = ∑ x, fof T x x - ((∑ x, fof T x x) * 2 - …) - ((∑ i, E i i) * 2 - …) -/ ring
  linarith
end St
end PA
end
end

-- Module Frag
def Frag.Facts : Prop :=
  (∀ «a» : ℕ, «a» < (6 : ℕ) → (∀ «i» : ℕ, «i» < (5 : ℕ) → ((0 : ℝ) < (Numerics.«fvW» «a» «i» «i»)))) ∧
  (∀ «a» : ℕ, «a» < (6 : ℕ) → (Numerics.psd (Numerics.«fn» «a») fun «p» «q» : ℕ => ((Numerics.«fSy» «a» «p» «q») - (Numerics.«kron» «p» «q» (0.5 : ℝ))))) ∧
  (∀ «a» : ℕ, «a» < (6 : ℕ) → (∀ «i» : ℕ, «i» < (5 : ℕ) → (((∑ «j» ∈ Finset.range (5 : ℕ), (((1 : ℝ) / (Numerics.«fk» «a» (0 : ℕ) «i» «j»)) + ((1 : ℝ) / (Numerics.«fk» «a» (1 : ℕ) «i» «j»)))) ≤ (1 : ℝ)) ∧ ((∑ «j» ∈ Finset.range (5 : ℕ), (((1 : ℝ) / (Numerics.«fk» «a» (2 : ℕ) «j» «i»)) + (((1 : ℝ)) / (1000000 : ℝ)))) ≤ (1 : ℝ))))) ∧
  (∀ «a» : ℕ, «a» < (6 : ℕ) → (Numerics.psd ((5 : ℕ) * (5 : ℕ)) fun «x» «y» : ℕ => (Numerics.«fTL» «a» («x» / (5 : ℕ)) («x» % (5 : ℕ)) («y» / (5 : ℕ)) («y» % (5 : ℕ))))) ∧
  True
section
set_option maxHeartbeats 300000
noncomputable section
namespace PA
open QM Real Finset Numerics
open scoped RealInnerProductSpace

def fvf (a k : ℕ) : Fn := lc bM (fv a k) chi
def fct (a p : ℕ) : Fn := lc bM (fCT a p) chi
def fpf (a b : ℕ) : Fn := lc bM (fun q => fPC a q b) chi
def vdw (a : ℕ) (x y : Space) : ℝ := vdr ‖x - y‖ * (1 / winR (fty a) ((1 / 2 : ℝ) • (x + y) - pt (cen a)))

theorem fvf_on (h : Frag.Facts) {a} (ha : a < 6) (i j : Fin 5) : ip (fvf a i) (fvf a j) = dl i j := by
  have := (orbitals_of_gramSchmidt (M := 5) (n := 5) (b := fun i => (lc bM (fv0 a i) chi).f) (U := fvU a) (fun _ _ => Fn.tr _) (fvO a) (fun i p => kron i p 1) (fvW a)
    (fun i _ j _ => by rw [← ip_eq, lc_l]; simp only [lc_r, ← SS_eq]; /-> i : ℕ;  x✝¹ : i < 5;  j : ℕ;  x✝ : j < 5  ⊢ ∑ x ∈ range bM, fv0 a i x * ∑ x_1 ∈ range bM, fv0 a j x_1 * SS x x_1 = fvO a i j -/ rfl)
    (fun j hj i hi => by rw [fvW]; simp [kron, hj, hi.trans_lt hj]) (fun i p => by rw [fvU]) (h.1 a ha)).overlap i i.2 j j.2
  --> this : ∫ (y : Space), combine 5 (fun i => ↑(lc bM (fv0 a i) chi)) (fvU a) (↑i) y * combine 5 (fun i => ↑(lc bM (fv0 a i) chi)) (fvU a) (↑j) y = if ↑i = ↑j then 1 else 0
  have e (k) : fvf a k = lc 5 (fvU a k) fun i => lc bM (fv0 a i) chi := (lc_lc ..).symm
  rw [e, e, ip_eq]; /-> ⊢ ∫ (x : Space), ↑(lc 5 (fvU a ↑i) fun i => lc bM (fv0 a i) chi) x * ↑(lc 5 (fvU a ↑j) fun i => lc bM (fv0 a i) chi) x = dl i j -/ simpa only [lc_f 5, combine, dl, Fin.val_inj] using this

theorem fct_eq (hp : Pair.Facts) {a p} (ha : a < 6) (h : p < fn a) : fct a p = chi (fp0 a + p) - lc 5 (fsv a p) (fvf a) := by
  unfold fct fCT fvf; rw [lc_sub, lc_lc]; congr 1
  --> ⊢ lc bM (fun q => kron (fp0 a + p) q 1) chi = chi (fp0 a + p)
  exact (scatter (hp.2.2.2.2.2.1 a ha p h).1 1 chi).trans (one_smul _ _)
theorem fpf_eq (a b) : fpf a b = lc (fn a) (fEE a b) (fct a) := (lc_lc ..).symm

theorem fch_eq (hp : Pair.Facts) (h : Frag.Facts) {a} (ha : a < 6) (p : Fin (fn a)) :
    chi (fp0 a + p) = ∑ b : Fin (fn a), fC a p b • fpf a b + ∑ k : Fin 5, fsv a p k • fvf a k := by
  have pd := posDef_square (N := fn a) (A := fSy a) (ε := 0.5) (by norm_num) (fun _ _ _ _ => by simp only [fSy, mul_comm]) (h.2.1 a ha)
  --> pd : (square (fn a) (fSy a)).PosDef
  have gj (k) : fGJ a k = eliminate (fSy a) k := by
    induction k with
    --> ⊢ fGJ a 0 = eliminate (fSy a) 0
    | zero => funext i j; rw [fGJ]; /-> i j : ℕ  ⊢ (if 0 = 0 then fSy a i j else qm_eliminate (0 - 1) i j (fGJ a (0 - 1) i j) (fGJ a (0 - 1) i (0 - 1)) (fGJ a (0 - 1) (0 - 1) j) (fGJ a (0 - 1) (0 - 1) (0 - 1))) = eliminate (fSy a) 0 i j -/ rfl
    --> ih : fGJ a k = eliminate (fSy a) k  ⊢ fGJ a (k + 1) = eliminate (fSy a) (k + 1)
    | succ k ih => funext i j; rw [fGJ]; /-> i j : ℕ  ⊢ (if k + 1 = 0 then fSy a i j else qm_eliminate (k + 1 - 1) i j (fGJ a (k + 1 - 1) i j) (fGJ a (k + 1 - 1) i (k + 1 - 1)) (fGJ a (k + 1 - 1) (k + 1 - 1) j) (fGJ a (k + 1 - 1) (k + 1 - 1) (k + 1 - 1))) = eliminate (fSy a) (k + 1) i j -/ simp [ih, eliminate]
  have inv (q : Fin (fn a)) : ∑ b ∈ range (fn a), fC a p b * fEE a b q = if p = q then 1 else 0 := by
    have := congrFun (congrFun (Matrix.mul_nonsing_inv _ (Ne.isUnit pd.det_pos.ne')) p) q
    --> this : (square (fn a) (fSy a) * (square (fn a) (fSy a))⁻¹) p q = 1 p q
    rw [inv_square pd, Matrix.mul_apply, Matrix.one_apply, ← gj] at this
    --> this : ∑ j, square (fn a) (fSy a) p j * square (fn a) (fGJ a (fn a)) j q = if p = q then 1 else 0
    rw [← this]; simp only [square, Matrix.of_apply, fEE, fNI, fSy]; simp only [fCE.eq_1 a p, sum_range, sum_mul, mul_sum]
    --> ⊢ ∑ i, ∑ x, ∑ i_1, fC a ↑p ↑i * (fE a ↑i ↑x * (fCE a ↑i_1 ↑x * fGJ a (fn a) ↑i_1 ↑q)) = ∑ x, ∑ x_1, ∑ i, fC a ↑p ↑i * fE a ↑i ↑x_1 * fCE a ↑x ↑x_1 * fGJ a (fn a) ↑x ↑q
    mv3; mv2; mv1; /-> x✝⁴ : x✝⁵ ∈ univ;  x✝² : x✝³ ∈ univ;  x✝ : x✝¹ ∈ univ  ⊢ fC a ↑p ↑x✝¹ * (fE a ↑x✝¹ ↑x✝³ * (fCE a ↑x✝⁵ ↑x✝³ * fGJ a (fn a) ↑x✝⁵ ↑q)) = fC a ↑p ↑x✝¹ * fE a ↑x✝¹ ↑x✝³ * fCE a ↑x✝⁵ ↑x✝³ * fGJ a (fn a) ↑x✝⁵ ↑q -/ ring
  have : lc (fn a) (fC a p) (fpf a) = fct a p := by
    rw [funext (fpf_eq a), lc_lc, lc, sum_range]; /-> ⊢ ∑ i, (∑ i_1 ∈ range (fn a), fC a (↑p) i_1 * fEE a i_1 ↑i) • fct a ↑i = fct a ↑p -/ simp [inv]
  rw [fct_eq hp ha p.2, eq_sub_iff_add_eq] at this
  --> this : lc (fn a) (fC a ↑p) (fpf a) + lc 5 (fsv a ↑p) (fvf a) = chi (fp0 a + ↑p)
  rw [← this, lc, lc, sum_range, sum_range]

theorem fSp_eq (hp : Pair.Facts) {a} (ha : a < 6) (b c) : fSp a c b = ip (fpf a b) (fpf a c) := by
  rw [fpf_eq, fpf_eq, lc_l]; unfold fSp fS1; sc p h1; rw [lc_r]; congr 1; sc r h2; congr 1
  --> p : ℕ;  h1 : p < fn a;  r : ℕ;  h2 : r < fn a  ⊢ fCC a p r = (ip (fct a p)) (fct a r)
  rw [fct_eq hp ha h2, fct, lc_l]; simp only [map_sub, lc_r, fvf, ← SS_eq]; /-> ⊢ fCC a p r = ∑ x ∈ range bM, fCT a p x * (SS x (fp0 a + r) - ∑ x_1 ∈ range 5, fsv a r x_1 * ∑ x_2 ∈ range bM, fv a x_1 x_2 * SS x x_2) -/ rfl

theorem form_exp {ι κ μ : Type} [Fintype ι] [Fintype κ] [Fintype μ] (B : Form) (ξ : ι → ι → ℝ) (K : ι → κ → ℝ) (L : ι → μ → ℝ) (f : κ → Fn) (g : μ → Fn) :
    ∑ p, ∑ q, ξ p q * B (∑ a, K p a • f a) (∑ b, L q b • g b) = ∑ a, ∑ b, (∑ p, K p a * ∑ q, ξ p q * L q b) * B (f a) (g b) := by
  simp only [map_sum, map_smul, LinearMap.sum_apply, LinearMap.smul_apply, smul_eq_mul, mul_sum, sum_mul]
  --> ⊢ ∑ x, ∑ x_1, ∑ x_2, ∑ i, ξ x x_1 * (L x_1 x_2 * (K x i * (B (f i)) (g x_2))) = ∑ x, ∑ x_1, ∑ x_2, ∑ i, K x_2 x * (ξ x_2 i * L i x_1) * (B (f x)) (g x_1)
  mv4; mv3; /-> x✝³ : κ;  x✝² : x✝³ ∈ univ;  x✝¹ : μ;  x✝ : x✝¹ ∈ univ  ⊢ ∑ i, ∑ j, ξ i j * (L j x✝¹ * (K i x✝³ * (B (f x✝³)) (g x✝¹))) = ∑ x, ∑ i, K x x✝³ * (ξ x i * L i x✝¹) * (B (f x✝³)) (g x✝¹) -/ scr

theorem vdw_slow (hR : Rad.Facts) (hp : Pair.Facts) (a) {N} (i j : Fin N) : Slow fun x : Config N => vdw a (x i) (x j) := by
  obtain ⟨p0, p1, -⟩ := hp.2.2.2.2.1.1 _ (fty_lt a)
  --> p0 : 0 < fsw (fty a) 0;  p1 : 0 < fsw (fty a) 1
  refine Slow.mul (Slow.sum _ fun k _ => (Tempered.gaussian (A := fun x : Config N => x i - x j) (by fun_prop) (posv_pos _).le).slow.const_mul _)
    (Slow.of_bounded (by unfold winR; fun_prop) (1 / fsw (fty a) 0) fun x => ?_)
  --> x : Config N  ⊢ |1 / winR (fty a) ((1 / 2) • (x i + x j) - pt (cen a))| ≤ 1 / fsw (fty a) 0
  rw [abs_of_pos (one_div_pos.2 (winR_pos hp _ _))]
  --> ⊢ 1 / winR (fty a) ((1 / 2) • (x i + x j) - pt (cen a)) ≤ 1 / fsw (fty a) 0
  exact one_div_le_one_div_of_le p0 (le_add_of_nonneg_right (by positivity))

theorem d_bound (hB : Base.Facts) (hR : Rad.Facts) (hp : Pair.Facts) (h : Frag.Facts) (W : Wf 46 23) {a} (ha : a < 6) :
    fconst a + gF W.st (FD a) ≤ ∑ i, ∑ j ∈ Iio i, ∫ x, vdw a (x i) (x j) * W.ψ x ^ 2 := by
  have sh (p : Fin (fn a)) (x) : chi (fp0 a + p) x = fch (fty a) p (x - pt (cen a)) := by
    obtain ⟨-, b, c, d⟩ := hp.2.2.2.2.2.1 a ha p p.2
    --> b : bec (psh (fp0 a + ↑p)) = a;  c : bek (psh (fp0 a + ↑p)) = fek (fty a) (fsh (fty a) ↑p)
    --> d : pmi (fp0 a + ↑p) = fmi (fty a) ↑p
    rw [chi, fch, Hm, Hm, H_f (bea_pos _), H_f (fa_pos _ _)]; /-> ⊢ h3 (bea (psh (fp0 a + ↑p))) (bA (psh (fp0 a + ↑p))) (mon (pmi (fp0 a + ↑p)) 0) (mon (pmi (fp0 a + ↑p)) 1) (mon (pmi (fp0 a + ↑p)) 2) x = h3 (fa (fty a) (fsh (fty a) ↑p)) z0 (mon (fmi (fty a) ↑p) 0) (mon (fmi (fty a) ↑p) 1) (mon (fmi (fty a) ↑p) 2) (x - pt (cen a)) -/ simp [h3, bA, bea, fa, b, c, d, z0]
  have P := W.pairs (κ := Fin (fn a) × Fin (fn a)) (μ := Fin 5 × Fin 5) (fun p => chi (fp0 a + p.1)) (fun p => chi (fp0 a + p.2)) (fun m => fvf a m.1) (fun m => fvf a m.2)
    (fun m p => fXI (fty a) m.1 m.2 p.1 p.2) (fun m k => fG (fty a) m.1 m.2 k.1 k.2) (w := fun y => vdw a (y 0) (y 1))
    (fun y => kerR (fty a) (y 0 - pt (cen a), y 1 - pt (cen a))) (vdw_slow hR hp a 0 1).weight (fun y => by
      --> y : Config 2
      --> ⊢ 0 ≤ vdw a (y 0) (y 1) ∧ 1 ≤ vdw a (y 0) (y 1) * kerR (fty a) (y 0 - pt (cen a), y 1 - pt (cen a))
      obtain ⟨r0, r1⟩ := rad_vd hR (norm_nonneg (y 0 - y 1))
      --> r0 : 0 ≤ vdr ‖y 0 - y 1‖
      --> r1 : 1 ≤ vdr ‖y 0 - y 1‖ * ∑ l ∈ range idn, idc l * rexp (-ida l * ‖y 0 - y 1‖ ^ 2)
      have w := winR_pos hp a ((1 / 2 : ℝ) • (y 0 + y 1) - pt (cen a))
      --> w : 0 < winR (fty a) ((1 / 2) • (y 0 + y 1) - pt (cen a))
      refine ⟨by unfold vdw; positivity, r1.trans_eq ?_⟩
      --> ⊢ vdr ‖y 0 - y 1‖ * ∑ l ∈ range idn, idc l * rexp (-ida l * ‖y 0 - y 1‖ ^ 2) = …
      simp only [vdw, kerR, sub_sub_sub_cancel_right, show (1 / 2 : ℝ) • (y 0 - pt (cen a) + (y 1 - pt (cen a))) = (1 / 2 : ℝ) • (y 0 + y 1) - pt (cen a) by module]
      --> ⊢ … = vdr ‖y 0 - y 1‖ * (1 / winR (fty a) ((1 / 2) • (y 0 + y 1) - pt (cen a))) * ((∑ x ∈ range idn, idc x * rexp (-ida x * ‖y 0 - y 1‖ ^ 2)) * winR (fty a) ((1 / 2) • (y 0 + y 1) - pt (cen a)))
      generalize winR _ _ = r at *; generalize Finset.sum (M := ℝ) (range idn) _ = u; field_simp) (fun m k => by
      --> m k : Fin 5 × Fin 5
      --> ⊢ HI (fun y => kerR (fty a) (y 0 - pt (cen a), y 1 - pt (cen a)) * ((∑ a_1, fXI (fty a) ↑m.1 ↑m.2 ↑a_1.1 ↑a_1.2 * (↑(chi (fp0 a + ↑a_1.1)) (y 0) * ↑(chi (fp0 a + ↑a_1.2)) (y 1))) * ∑ a_1, fXI (fty a) ↑k.1 ↑k.2 ↑a_1.1 ↑a_1.2 * (↑(chi (fp0 a + ↑a_1.1)) (y 0) * ↑(chi (fp0 a + ↑a_1.2)) (y 1)))) (fG (fty a) ↑m.1 ↑m.2 ↑k.1 ↑k.2)
      have g := fG_hi hB hp (fty_lt a) m k
      --> g : HI (fun z => kerR (fty a) z * ((∑ a_1, fXI (fty a) ↑m.1 ↑m.2 ↑a_1.1 ↑a_1.2 * (↑(fch (fty a) ↑a_1.1) z.1 * ↑(fch (fty a) ↑a_1.2) z.2)) * ∑ a_1, fXI (fty a) ↑k.1 ↑k.2 ↑a_1.1 ↑a_1.2 * (↑(fch (fty a) ↑a_1.1) z.1 * ↑(fch (fty a) ↑a_1.2) z.2))) (fG (fty a) ↑m.1 ↑m.2 ↑k.1 ↑k.2)
      let e : Config 2 ≃ᵐ Space × Space := MeasurableEquiv.finTwoArrow.trans ((MeasurableEquiv.subRight (pt (cen a))).prodCongr (MeasurableEquiv.subRight (pt (cen a))))
      have me : MeasurePreserving e := ((measurePreserving_sub_right volume (pt (cen a))).prod (measurePreserving_sub_right volume (pt (cen a)))).comp (volume_preserving_finTwoArrow Space)
      simp only [sh]
      --> ⊢ HI (fun y => … * ((∑ x, fXI (fty a) ↑m.1 ↑m.2 ↑x.1 ↑x.2 * (↑(fch (fty a) ↑x.1) (y 0 - pt (cen a)) * ↑(fch (fty a) ↑x.2) (y 1 - pt (cen a)))) * ∑ x, fXI (fty a) ↑k.1 ↑k.2 ↑x.1 ↑x.2 * (↑(fch (fty a) ↑x.1) (y 0 - pt (cen a)) * ↑(fch (fty a) ↑x.2) (y 1 - pt (cen a))))) (fG (fty a) ↑m.1 ↑m.2 ↑k.1 ↑k.2)
      exact ⟨(me.integrable_comp_emb e.measurableEmbedding).2 g.1, (me.integral_comp' _).trans g.2⟩)
  --> P : 2 * ∑ m, ∑ a_1, fXI (fty a) ↑m.1 ↑m.2 ↑a_1.1 ↑a_1.2 * ((W.st.DD (fvf a ↑m.1) (fvf a ↑m.2)) (chi (fp0 a + ↑a_1.1))) (chi (fp0 a + ↑a_1.2)) - ∑ m, ∑ k, fG (fty a) ↑m.1 ↑m.2 ↑k.1 ↑k.2 * ((W.st.DD (fvf a ↑k.1) (fvf a ↑k.2)) (fvf a ↑m.1)) (fvf a ↑m.2) ≤ ∑ i, ∑ j < i, ((∫ (x : Config 46), vdw a (![x i, x j] 0) (![x i, x j] 1) * W.ψ x ^ 2) + ∫ (x : Config 46), vdw a (![x j, x i] 0) (![x j, x i] 1) * W.ψ x ^ 2)
  have sy (x y) : vdw a y x = vdw a x y := by rw [vdw, vdw, norm_sub_rev, add_comm]
  simp only [Matrix.cons_val_zero, Matrix.cons_val_one, Fintype.sum_prod_type] at P
  --> P : 2 * ∑ x, ∑ x_1, ∑ x_2, ∑ x_3, fXI (fty a) ↑x ↑x_1 ↑x_2 ↑x_3 * ((W.st.DD (fvf a ↑x) (fvf a ↑x_1)) (chi (fp0 a + ↑x_2))) (chi (fp0 a + ↑x_3)) - ∑ x, ∑ x_1, ∑ x_2, ∑ x_3, fG (fty a) ↑x ↑x_1 ↑x_2 ↑x_3 * ((W.st.DD (fvf a ↑x_2) (fvf a ↑x_3)) (fvf a ↑x)) (fvf a ↑x_1) ≤ ∑ i, ∑ j < i, ((∫ (x : Config 46), vdw a (x i) (x j) * W.ψ x ^ 2) + ∫ (x : Config 46), vdw a (x j) (x i) * W.ψ x ^ 2)
  rw [sum_congr rfl (f := fun i : Fin 46 => _) fun i _ => sum_congr rfl (g := fun j => 2 * ∫ x, vdw a (x i) (x j) * W.ψ x ^ 2) fun j _ => by
    --> i : Fin 46;  x✝¹ : i ∈ univ;  j : Fin 46;  x✝ : j ∈ Iio i
    --> ⊢ (∫ (x : Config 46), vdw a (x i) (x j) * W.ψ x ^ 2) + ∫ (x : Config 46), vdw a (x j) (x i) * W.ψ x ^ 2 = 2 * …
    rw [two_mul]; congr 2; funext x; rw [sy]] at P
  --> P : … ≤ ∑ i, ∑ j < i, 2 * ∫ (x : Config 46), vdw a (x i) (x j) * W.ψ x ^ 2
  simp only [← mul_sum _ _ (2 : ℝ)] at P
  --> P : … ≤ 2 * ∑ i, ∑ i_1 < i, ∫ (x : Config 46), vdw a (x i) (x i_1) * W.ψ x ^ 2
  generalize W.st = S at *
  --> S : St Fock
  --> P : 2 * ∑ x, ∑ x_1, ∑ x_2, ∑ x_3, fXI (fty a) ↑x ↑x_1 ↑x_2 ↑x_3 * ((S.DD (fvf a ↑x) (fvf a ↑x_1)) (chi (fp0 a + ↑x_2))) (chi (fp0 a + ↑x_3)) - ∑ x, ∑ x_1, ∑ x_2, ∑ x_3, fG (fty a) ↑x ↑x_1 ↑x_2 ↑x_3 * ((S.DD (fvf a ↑x_2) (fvf a ↑x_3)) (fvf a ↑x)) (fvf a ↑x_1) ≤ …
  --> ⊢ fconst a + gF S (FD a) ≤ ∑ i, ∑ j < i, ∫ (x : Config 46), vdw a (x i) (x j) * W.ψ x ^ 2
  have F := S.fragment (ι := Fin 5) (κ := Fin (fn a)) (v := fun k => fvf a k) (fvf_on h ha) (fun b => fpf a b) (fun i j b c => fX a i j b c) (fun b i j k => fYY a b i j k)
    (fun i j k l => xii a k l i j - fG (fty a) i j k l / 2) (fun b => fr a b) (fun _ => posv_pos _) (fun i j => fk a 0 i j) (fun i j => fk a 1 i j) (fun i j => fk a 2 i j) (fun i j => fm a i j)
    (fun _ _ => ⟨posv_pos _, posv_pos _, posv_pos _⟩) (fun i => by simpa only [sum_range] using h.2.2.1 a ha i i.2) (fun _ _ => (posv_pos _).le)
    (fun i j k l => fT a i j k l) (fun i j k l => fU a i j k l) (fun k l => fEt a k l) (fun b c => fF a b c)
    (fun i j k l => by simp only [fT, fXS, sum_range, fSp_eq hp ha]) (fun i j k l => by simp only [fU, sum_range, tqf])
    (fun k l => by simp only [fEt, sum_range, etf, kron, Fin.val_inj]) (fun b c => by simp only [fF, fXT, fXW, sum_range]) (fun x => by
      --> x : Fin 5 → Fin 5 → Fock
      --> ⊢ 0 ≤ ∑ i, ∑ j, ∑ k, ∑ l, ((fU a ↑i ↑j ↑k ↑l + fU a ↑j ↑i ↑l ↑k) / 2 + if i = k then if j = l then fm a ↑i ↑j + fm a ↑j ↑i else 0 else 0) * ⟪x i j, x k l⟫
      have := psd_vec (h.2.2.2.1 a ha) fun p => x (Fin.ofNat 5 (p / 5)) (Fin.ofNat 5 (p % 5))
      --> this : 0 ≤ ∑ i ∈ range (5 * 5), ∑ j ∈ range (5 * 5), fTL a (i / 5) (i % 5) (j / 5) (j % 5) * ⟪x (Fin.ofNat 5 (i / 5)) (Fin.ofNat 5 (i % 5)), x (Fin.ofNat 5 (j / 5)) (Fin.ofNat 5 (j % 5))⟫
      rw [sum_range_div_mod 5 5 fun i j => ∑ y ∈ range (5 * 5), fTL a i j (y / 5) (y % 5) * ⟪x (Fin.ofNat 5 i) (Fin.ofNat 5 j), x (Fin.ofNat 5 (y / 5)) (Fin.ofNat 5 (y % 5))⟫] at this
      --> this : 0 ≤ ∑ i ∈ range 5, ∑ j ∈ range 5, ∑ y ∈ range (5 * 5), fTL a i j (y / 5) (y % 5) * ⟪x (Fin.ofNat 5 i) (Fin.ofNat 5 j), x (Fin.ofNat 5 (y / 5)) (Fin.ofNat 5 (y % 5))⟫
      refine this.trans_eq ?_
      --> ⊢ ∑ i ∈ range 5, ∑ j ∈ range 5, ∑ y ∈ range (5 * 5), fTL a i j (y / 5) (y % 5) * ⟪x (Fin.ofNat 5 i) (Fin.ofNat 5 j), x (Fin.ofNat 5 (y / 5)) (Fin.ofNat 5 (y % 5))⟫ = …
      rw [sum_range]; sc i hi; rw [sum_range]; sc j hj
      --> i : Fin 5;  hi : i ∈ univ;  j : Fin 5;  hj : j ∈ univ
      --> ⊢ ∑ y ∈ range (5 * 5), fTL a (↑i) (↑j) (y / 5) (y % 5) * ⟪x (Fin.ofNat 5 ↑i) (Fin.ofNat 5 ↑j), …⟫ = …
      rw [sum_range_div_mod 5 5 fun k l => fTL a i j k l * ⟪x (Fin.ofNat 5 i) (Fin.ofNat 5 j), x (Fin.ofNat 5 k) (Fin.ofNat 5 l)⟫]
      --> ⊢ ∑ i_1 ∈ range 5, ∑ j_1 ∈ range 5, fTL a (↑i) (↑j) i_1 j_1 * ⟪x (Fin.ofNat 5 ↑i) (Fin.ofNat 5 ↑j), x (Fin.ofNat 5 i_1) (Fin.ofNat 5 j_1)⟫ = …
      simp only [sum_range, Fin.ofNat_val_eq_self, fTL, kron, Fin.val_inj])
  have e1 : fconst a + gF S (FD a) = -∑ k : Fin 5, (fFo a k k + 2 * fEt a k k) + ∑ k : Fin 5, ∑ l : Fin 5, (fFo a k l + fEt a k l) * S.gam (fvf a k) (fvf a l)
      + 2 * ∑ b : Fin (fn a), ∑ k : Fin 5, fLi a b k * S.gam (fpf a b) (fvf a k) - ∑ b : Fin (fn a), S.gam (fpf a b) (fpf a b)
      - ∑ b : Fin (fn a), ∑ c : Fin (fn a), fF a b c * S.gam (fpf a b) (fpf a c) := by
    have r1 (k) : lc bM (fun q => fRV a q k) chi = lc 5 (fun l => fFo a k l + fEt a k l) (fvf a) := (lc_lc ..).symm
    have r2 (b) : lc bM (fun q => fRP a q b) chi = lc 5 (fun k => 2 * fLi a b k) (fvf a) - fpf a b - lc (fn a) (fF a b) (fpf a) := by
      unfold fvf fpf; rw [lc_lc, lc_lc, ← lc_sub, ← lc_sub]; /-> ⊢ lc bM (fun q => fRP a q b) chi = lc bM (fun p => ∑ i ∈ range 5, 2 * fLi a b i * fv a i p - fPC a p b - ∑ i ∈ range (fn a), fF a b i * fPC a p i) chi -/ rfl
    unfold FD; rw [gF_add, gF_rank S 5 (fun p k => fv a k p), gF_rank]
    --> ⊢ fconst a + (∑ k ∈ range 5, (S.gam (lc bM (fun p => fv a k p) chi)) (lc bM (fun q => fRV a q k) chi) + ∑ k ∈ range (fn a), (S.gam (lc bM (fun p => fPC a p k) chi)) (lc bM (fun q => fRP a q k) chi)) = …
    simp only [r1, r2, ← fvf.eq_1, ← fpf.eq_1]
    --> ⊢ fconst a + (∑ x ∈ range 5, (S.gam (fvf a x)) (lc 5 (fun l => fFo a x l + fEt a x l) (fvf a)) + ∑ x ∈ range (fn a), (S.gam (fpf a x)) (lc 5 (fun k => 2 * fLi a x k) (fvf a) - fpf a x - lc (fn a) (fF a x) (fpf a))) = …
    simp only [map_sub, lc_r, fconst, sum_range, sum_sub_distrib, mul_assoc, ← mul_sum]; ring
  simp only [fFo, fLi, sum_range] at e1; simp only [St.fof] at F
  obtain ⟨B, hB⟩ : ∃ B : Fin 5 → Fin 5 → Form, ∀ i j : Fin 5, S.DD (fvf a i) (fvf a j) = B i j := ⟨_, fun _ _ => rfl⟩
  have sw (i j f g) : B i j f g = B j i g f := by rw [← hB, ← hB, St.DD_swap]
  simp only [hB] at P F
  --> P : 2 * ∑ x, ∑ x_1, ∑ x_2, ∑ x_3, fXI (fty a) ↑x ↑x_1 ↑x_2 ↑x_3 * ((B x x_1) (chi (fp0 a + ↑x_2))) (chi (fp0 a + ↑x_3)) - ∑ x, ∑ x_1, ∑ x_2, ∑ x_3, fG (fty a) ↑x ↑x_1 ↑x_2 ↑x_3 * ((B x_2 x_3) (fvf a ↑x)) (fvf a ↑x_1) ≤ …
  have e2 (i j : Fin 5) : ∑ p : Fin (fn a), ∑ q : Fin (fn a), fXI (fty a) i j p q * B i j (chi (fp0 a + p)) (chi (fp0 a + q)) =
      ∑ b : Fin (fn a), ∑ c : Fin (fn a), xoo a i j b c * B i j (fpf a b) (fpf a c) + ∑ k : Fin 5, ∑ b : Fin (fn a), xio a i j k b * B i j (fvf a k) (fpf a b) +
      (∑ b : Fin (fn a), ∑ k : Fin 5, xoi a i j b k * B i j (fpf a b) (fvf a k) + ∑ k : Fin 5, ∑ l : Fin 5, xii a i j k l * B i j (fvf a k) (fvf a l)) := by
    simp only [fch_eq hp h ha, map_add, LinearMap.add_apply, mul_add, sum_add_distrib, form_exp, xoo, xio, xoi, xii, fH1, fH2, sum_range]
  simp only [e2, sum_add_distrib] at P
  --> P : 2 * (∑ x, ∑ x_1, ∑ b, ∑ c, xoo a ↑x ↑x_1 ↑b ↑c * ((B x x_1) (fpf a ↑b)) (fpf a ↑c) + ∑ x, ∑ x_1, ∑ k, ∑ b, xio a ↑x ↑x_1 ↑k ↑b * ((B x x_1) (fvf a ↑k)) (fpf a ↑b) + (∑ x, ∑ x_1, ∑ b, ∑ k, xoi a ↑x ↑x_1 ↑b ↑k * ((B x x_1) (fpf a ↑b)) (fvf a ↑k) + ∑ x, ∑ x_1, ∑ k, ∑ l, xii a ↑x ↑x_1 ↑k ↑l * ((B x x_1) (fvf a ↑k)) (fvf a ↑l))) - … ≤ …
  have e3 : 2 * ∑ b : Fin (fn a), ∑ i : Fin 5, ∑ j : Fin 5, ∑ c : Fin (fn a), fX a i j b c * B i j (fpf a b) (fpf a c) =
      ∑ i : Fin 5, ∑ j : Fin 5, ∑ b : Fin (fn a), ∑ c : Fin (fn a), xoo a i j b c * B i j (fpf a b) (fpf a c) := by
    trans ∑ b : Fin (fn a), ∑ i : Fin 5, ∑ j : Fin 5, ∑ c : Fin (fn a), fd a b / (fd a b + fd a c) * xoo a i j b c * B i j (fpf a b) (fpf a c) +
      ∑ b : Fin (fn a), ∑ i : Fin 5, ∑ j : Fin 5, ∑ c : Fin (fn a), fd a b / (fd a b + fd a c) * xoo a j i c b * B i j (fpf a b) (fpf a c)
    --> ⊢ … = ∑ b, ∑ i, ∑ j, ∑ c, fd a ↑b / (fd a ↑b + fd a ↑c) * xoo a ↑i ↑j ↑b ↑c * ((B i j) (fpf a ↑b)) (fpf a ↑c) + ∑ b, ∑ i, ∑ j, ∑ c, fd a ↑b / (fd a ↑b + fd a ↑c) * xoo a ↑j ↑i ↑c ↑b * ((B i j) (fpf a ↑b)) (fpf a ↑c)
    · simp only [mul_sum, ← sum_add_distrib, fX]; /-> ⊢ ∑ x, ∑ x_1, ∑ x_2, ∑ i, 2 * (fd a ↑x / (fd a ↑x + fd a ↑i) * (xoo a ↑x_1 ↑x_2 ↑x ↑i + xoo a ↑x_2 ↑x_1 ↑i ↑x) / 2 * ((B x_1 x_2) (fpf a ↑x)) (fpf a ↑i)) = ∑ x, ∑ x_1, ∑ x_2, ∑ x_3, (fd a ↑x / (fd a ↑x + fd a ↑x_3) * xoo a ↑x_1 ↑x_2 ↑x ↑x_3 * ((B x_1 x_2) (fpf a ↑x)) (fpf a ↑x_3) + fd a ↑x / (fd a ↑x + fd a ↑x_3) * xoo a ↑x_2 ↑x_1 ↑x_3 ↑x * ((B x_1 x_2) (fpf a ↑x)) (fpf a ↑x_3)) -/ scr
    --> ⊢ ∑ b, ∑ i, ∑ j, ∑ c, fd a ↑b / (fd a ↑b + fd a ↑c) * xoo a ↑i ↑j ↑b ↑c * ((B i j) (fpf a ↑b)) (fpf a ↑c) + ∑ b, ∑ i, ∑ j, ∑ c, fd a ↑b / (fd a ↑b + fd a ↑c) * xoo a ↑j ↑i ↑c ↑b * ((B i j) (fpf a ↑b)) (fpf a ↑c) = …
    trans ∑ i : Fin 5, ∑ j : Fin 5, ∑ b : Fin (fn a), ∑ c : Fin (fn a), fd a b / (fd a b + fd a c) * xoo a i j b c * B i j (fpf a b) (fpf a c) +
      ∑ i : Fin 5, ∑ j : Fin 5, ∑ b : Fin (fn a), ∑ c : Fin (fn a), fd a c / (fd a b + fd a c) * xoo a i j b c * B i j (fpf a b) (fpf a c)
    --> ⊢ … = ∑ i, ∑ j, ∑ b, ∑ c, fd a ↑b / (fd a ↑b + fd a ↑c) * xoo a ↑i ↑j ↑b ↑c * ((B i j) (fpf a ↑b)) (fpf a ↑c) + ∑ i, ∑ j, ∑ b, ∑ c, fd a ↑c / (fd a ↑b + fd a ↑c) * xoo a ↑i ↑j ↑b ↑c * ((B i j) (fpf a ↑b)) (fpf a ↑c)
    · refine congrArg₂ _ (by mv2; mv2; rfl) ?_
      --> ⊢ ∑ b, ∑ i, ∑ j, ∑ c, fd a ↑b / (fd a ↑b + fd a ↑c) * xoo a ↑j ↑i ↑c ↑b * ((B i j) (fpf a ↑b)) (fpf a ↑c) = ∑ i, ∑ j, ∑ b, ∑ c, fd a ↑c / (fd a ↑b + fd a ↑c) * xoo a ↑i ↑j ↑b ↑c * ((B i j) (fpf a ↑b)) (fpf a ↑c)
      mv3; mv2; mv2; mv1; /-> x✝⁷ : Fin 5;  x✝⁶ : x✝⁷ ∈ univ;  x✝⁵ : Fin 5;  x✝⁴ : x✝⁵ ∈ univ;  x✝³ : Fin (fn a);  x✝² : x✝³ ∈ univ;  x✝¹ : Fin (fn a);  x✝ : x✝¹ ∈ univ  ⊢ fd a ↑x✝¹ / (fd a ↑x✝¹ + fd a ↑x✝³) * xoo a ↑x✝⁷ ↑x✝⁵ ↑x✝³ ↑x✝¹ * ((B x✝⁵ x✝⁷) (fpf a ↑x✝¹)) (fpf a ↑x✝³) = fd a ↑x✝¹ / (fd a ↑x✝³ + fd a ↑x✝¹) * xoo a ↑x✝⁷ ↑x✝⁵ ↑x✝³ ↑x✝¹ * ((B x✝⁷ x✝⁵) (fpf a ↑x✝³)) (fpf a ↑x✝¹) -/ rw [sw, add_comm]
    --> ⊢ ∑ i, ∑ j, ∑ b, … + ∑ i, ∑ j, ∑ b, ∑ c, fd a ↑c / (fd a ↑b + fd a ↑c) * xoo a ↑i ↑j ↑b ↑c * ((B i j) (fpf a ↑b)) (fpf a ↑c) = …
    simp only [← sum_add_distrib]; mv1; mv1; sc b hb; sc c hc
    --> x✝³ : Fin 5;  x✝² : x✝³ ∈ univ;  x✝¹ : Fin 5;  x✝ : x✝¹ ∈ univ;  b : Fin (fn a);  hb : b ∈ univ
    --> c : Fin (fn a);  hc : c ∈ univ
    --> ⊢ fd a ↑b / (fd a ↑b + fd a ↑c) * xoo a ↑x✝³ ↑x✝¹ ↑b ↑c * ((B x✝³ x✝¹) (fpf a ↑b)) (fpf a ↑c) + fd a ↑c / (fd a ↑b + fd a ↑c) * xoo a ↑x✝³ ↑x✝¹ ↑b ↑c * ((B x✝³ x✝¹) (fpf a ↑b)) (fpf a ↑c) = xoo a ↑x✝³ ↑x✝¹ ↑b ↑c * ((B x✝³ x✝¹) (fpf a ↑b)) (fpf a ↑c)
    have : 0 < fd a b + fd a c := add_pos (posv_pos _) (posv_pos _)
    field_simp
  have e4 : 2 * ∑ b : Fin (fn a), ∑ i : Fin 5, ∑ j : Fin 5, ∑ k : Fin 5, fYY a b i j k * B i j (fpf a b) (fvf a k) =
      ∑ i : Fin 5, ∑ j : Fin 5, ∑ b : Fin (fn a), ∑ k : Fin 5, xoi a i j b k * B i j (fpf a b) (fvf a k) +
      ∑ i : Fin 5, ∑ j : Fin 5, ∑ k : Fin 5, ∑ b : Fin (fn a), xio a i j k b * B i j (fvf a k) (fpf a b) := by
    trans ∑ b : Fin (fn a), ∑ i : Fin 5, ∑ j : Fin 5, ∑ k : Fin 5, xoi a i j b k * B i j (fpf a b) (fvf a k) +
      ∑ b : Fin (fn a), ∑ i : Fin 5, ∑ j : Fin 5, ∑ k : Fin 5, xio a j i k b * B i j (fpf a b) (fvf a k)
    --> ⊢ … = ∑ b, ∑ i, ∑ j, … + ∑ b, ∑ i, ∑ j, ∑ k, xio a ↑j ↑i ↑k ↑b * ((B i j) (fpf a ↑b)) (fvf a ↑k)
    · simp only [mul_sum, ← sum_add_distrib, fYY]; /-> ⊢ ∑ x, ∑ x_1, ∑ x_2, ∑ i, 2 * ((xoi a ↑x_1 ↑x_2 ↑x ↑i + xio a ↑x_2 ↑x_1 ↑i ↑x) / 2 * ((B x_1 x_2) (fpf a ↑x)) (fvf a ↑i)) = ∑ x, ∑ x_1, ∑ x_2, ∑ x_3, (xoi a ↑x_1 ↑x_2 ↑x ↑x_3 * ((B x_1 x_2) (fpf a ↑x)) (fvf a ↑x_3) + xio a ↑x_2 ↑x_1 ↑x_3 ↑x * ((B x_1 x_2) (fpf a ↑x)) (fvf a ↑x_3)) -/ scr
    --> ⊢ ∑ b, ∑ i, ∑ j, … + ∑ b, ∑ i, ∑ j, ∑ k, xio a ↑j ↑i ↑k ↑b * ((B i j) (fpf a ↑b)) (fvf a ↑k) = ∑ i, ∑ j, ∑ b, ∑ k, xoi a ↑i ↑j ↑b ↑k * ((B i j) (fpf a ↑b)) (fvf a ↑k) + …
    refine congrArg₂ _ (by mv2; mv2; rfl) ?_
    --> ⊢ ∑ b, ∑ i, ∑ j, ∑ k, xio a ↑j ↑i ↑k ↑b * ((B i j) (fpf a ↑b)) (fvf a ↑k) = ∑ i, ∑ j, ∑ k, ∑ b, xio a ↑i ↑j ↑k ↑b * ((B i j) (fvf a ↑k)) (fpf a ↑b)
    mv3; mv2; mv2; mv1; /-> x✝⁷ : Fin 5;  x✝⁶ : x✝⁷ ∈ univ;  x✝⁵ : Fin 5;  x✝⁴ : x✝⁵ ∈ univ;  x✝³ : Fin 5;  x✝² : x✝³ ∈ univ;  x✝¹ : Fin (fn a);  x✝ : x✝¹ ∈ univ  ⊢ xio a ↑x✝⁷ ↑x✝⁵ ↑x✝³ ↑x✝¹ * ((B x✝⁵ x✝⁷) (fpf a ↑x✝¹)) (fvf a ↑x✝³) = xio a ↑x✝⁷ ↑x✝⁵ ↑x✝³ ↑x✝¹ * ((B x✝⁷ x✝⁵) (fvf a ↑x✝³)) (fpf a ↑x✝¹) -/ rw [sw]
  have e5 : dot4 (fun i j k l : Fin 5 => xii a k l i j - fG (fty a) i j k l / 2) (fun i j k l => B k l (fvf a i) (fvf a j)) =
      ∑ i : Fin 5, ∑ j : Fin 5, ∑ k : Fin 5, ∑ l : Fin 5, xii a i j k l * B i j (fvf a k) (fvf a l) -
      (∑ i : Fin 5, ∑ j : Fin 5, ∑ k : Fin 5, ∑ l : Fin 5, fG (fty a) i j k l * B k l (fvf a i) (fvf a j)) / 2 := by
    simp only [dot4, sub_mul, sum_sub_distrib, sum_div]
    --> ⊢ ∑ x, ∑ x_1, ∑ x_2, ∑ x_3, xii a ↑x_2 ↑x_3 ↑x ↑x_1 * ((B x_2 x_3) (fvf a ↑x)) (fvf a ↑x_1) - ∑ x, ∑ x_1, ∑ x_2, ∑ x_3, fG (fty a) ↑x ↑x_1 ↑x_2 ↑x_3 / 2 * ((B x_2 x_3) (fvf a ↑x)) (fvf a ↑x_1) = … - ∑ x, ∑ x_1, ∑ x_2, ∑ i, fG (fty a) ↑x ↑x_1 ↑x_2 ↑i * ((B x_2 i) (fvf a ↑x)) (fvf a ↑x_1) / 2
    exact congrArg₂ _ (by mv3; mv3; rfl) (by scr)
  linarith
end PA
end
end

-- Module Low
def Low.Facts : Prop :=
  (((Numerics.«gap0») = (Numerics.«gapx»)) ∧ ((0 : ℝ) ≤ (Numerics.«mu0»))) ∧
  (Numerics.psd Numerics.«bM» fun «i» «j» : ℕ => ((Numerics.«QQP» (max «i» «j») (min «i» «j»)) - (Numerics.«kron» «i» «j» (0.000000000000000000000000000001 : ℝ)))) ∧
  True
section
set_option maxHeartbeats 300000
noncomputable section
namespace PA
open QM Real Finset Numerics

theorem one_body (hB : Base.Facts) (hR : Rad.Facts) (hb : Bas.Facts) (h1 : One.Facts) (h : Low.Facts) (f : Fn) :
    0 ≤ tfac * kin f f - pf UT f f - pf US f f + (gap1 + gap3) * ip f f + gap0 * ∑ k ∈ range bM, ip (psi k) f * ip (psi k) f +
      ∑ p ∈ range bM, ∑ q ∈ range bM, FF0 p q * (ip (chi p) f * ip (chi q) f) := by
  have key (f : Fn) (c : ℕ → ℝ) (hc : ∀ p < bM, ip (chi p) f = ∑ q ∈ range bM, c q * AT q p) : ∑ i ∈ range bM, 0.000000000000000000000000000001 * c i ^ 2 ≤
      tfac * kin f f - pf UT f f - pf US f f + (gap1 + gap3) * ip f f + gap0 * ∑ k ∈ range bM, ip (psi k) f * ip (psi k) f +
      ∑ p ∈ range bM, ∑ q ∈ range bM, FF0 p q * (ip (chi p) f * ip (chi q) f) := by
    have a := stage2 hB hR hb h1 f c hc
    --> a : quad bM Qone c ≤ tfac * (kin f) f - ((pf UT) f) f - ((pf US) f) f + (gap1 + gap3) * (ip f) f + gap0 * ∑ k ∈ range bM, (ip (psi k)) f * (ip (psi k)) f
    have b : 0 ≤ quad bM _ c := h.2.1 c
    --> b : 0 ≤ quad bM (fun i j => QQP (max i j) (min i j) - kron i j 1e-30) c
    unfold kron at b
    --> b : 0 ≤ quad bM (fun i j => QQP (max i j) (min i j) - if i = j then 1e-30 else 0) c
    rw [quad_sub, quad_diagonal, quad_congr (fun i hi j hj => sym_of (T := QQP) (F := fun i j => Qone i j + ∑ p ∈ range bM, ∑ q ∈ range bM, AT i p * FF p q * AT j q)
      (fun i j => by rw [Qone_symm, sum_comm]; congr 1; unfold FF; scr) (fun i _ j _ l => by rw [QQP, if_pos l]; simp only [FA, mul_sum, mul_assoc]) hi hj), quad_add] at b
    --> b : 0 ≤ quad bM Qone c + quad bM (fun i j => ∑ p ∈ range bM, ∑ q ∈ range bM, AT i p * FF p q * AT j q) c - ∑ i ∈ range bM, 1e-30 * c i ^ 2
    have e : quad bM (fun i j => ∑ p ∈ range bM, ∑ q ∈ range bM, AT i p * FF p q * AT j q) c = ∑ p ∈ range bM, ∑ q ∈ range bM, FF0 p q * (ip (chi p) f * ip (chi q) f) := by
      refine (quad_conj (range bM) AT c).symm.trans ?_
      --> ⊢ (quad bM FF fun i => ∑ a ∈ range bM, c a * AT a i) = …
      trans (∑ p ∈ range bM, ∑ q ∈ range bM, FF0 p q * (ip (chi p) f * ip (chi q) f) + ∑ p ∈ range bM, ∑ q ∈ range bM, FF0 q p * (ip (chi q) f * ip (chi p) f)) / 2
      --> ⊢ … = (… + ∑ p ∈ range bM, ∑ q ∈ range bM, FF0 q p * ((ip (chi q)) f * (ip (chi p)) f)) / 2
      · simp only [← sum_add_distrib, sum_div, quad]; sc p hp; sc q hq; rw [← hc p hp, ← hc q hq, FF]; /-> p : ℕ;  hp : p < bM;  q : ℕ;  hq : q < bM  ⊢ (ip (chi p)) f * ((FF0 p q + FF0 q p) / 2) * (ip (chi q)) f = (… + …) / 2 -/ ring
      --> ⊢ (… + ∑ p ∈ range bM, ∑ q ∈ range bM, FF0 q p * ((ip (chi q)) f * (ip (chi p)) f)) / 2 = ∑ p ∈ range bM, ∑ q ∈ range bM, FF0 p q * ((ip (chi p)) f * (ip (chi q)) f)
      · nth_rw 2 [sum_comm]; /-> ⊢ (… + ∑ y ∈ range bM, ∑ x ∈ range bM, FF0 y x * ((ip (chi y)) f * (ip (chi x)) f)) / 2 = … -/ ring
    linarith
  let ex (c : Fin bM → ℝ) (q : ℕ) : ℝ := if h : q < bM then c ⟨q, h⟩ else 0
  let A := Matrix.mulVecLin (Matrix.of fun p q : Fin bM => AT q p)
  have hA (c) (p : Fin bM) : A c p = ∑ q ∈ range bM, ex c q * AT q p := by simp [A, ex, sum_range, Matrix.mulVec, dotProduct, mul_comm]
  obtain ⟨c, hc⟩ := (LinearMap.injective_iff_surjective (f := A)).1 ((injective_iff_map_eq_zero A).2 fun c z => by
    --> c : Fin bM → ℝ;  z : A c = 0  ⊢ c = 0
    have := key 0 (ex c) fun p hp => by rw [← hA c ⟨p, hp⟩, z]; /-> p : ℕ;  hp : p < bM  ⊢ (ip (chi p)) 0 = 0 ⟨p, hp⟩ -/ simp
    --> this : ∑ i ∈ range bM, 1e-30 * ex c i ^ 2 ≤ tfac * (kin 0) 0 - ((pf UT) 0) 0 - ((pf US) 0) 0 + (gap1 + gap3) * (ip 0) 0 + gap0 * ∑ k ∈ range bM, (ip (psi k)) 0 * (ip (psi k)) 0 + ∑ p ∈ range bM, ∑ q ∈ range bM, FF0 p q * ((ip (chi p)) 0 * (ip (chi q)) 0)
    simp only [map_zero, mul_zero, sub_zero, sum_const_zero, add_zero] at this
    --> this : ∑ i ∈ range bM, 1e-30 * ex c i ^ 2 ≤ 0
    funext i
    --> i : Fin bM  ⊢ c i = 0 i
    have := (sum_eq_zero_iff_of_nonneg fun _ _ => by positivity).1 (this.antisymm (sum_nonneg fun _ _ => by positivity)) i (mem_range.2 i.2)
    --> this : 1e-30 * ex c ↑i ^ 2 = 0
    norm_num [ex] at this; exact this) fun p => ip (chi p) f
  --> c : Fin bM → ℝ;  hc : A c = fun p => (ip (chi ↑p)) f
  exact le_trans (sum_nonneg fun _ _ => by positivity) (key f (ex c) fun p hp => by rw [← hA c ⟨p, hp⟩, hc])

theorem pointwise (hR : Rad.Facts) (hp : Pair.Facts) (hm : 0 ≤ mu0) (x : Config 46) (h1 : ∀ i a, x i ≠ pt (nucX a)) (h2 : ∀ i j, i ≠ j → x i ≠ x j) :
    const0 + Phi x + ∑ a ∈ range 6, ∑ i, ∑ j ∈ Iio i, vdw a (x i) (x j) - ∑ i, (UT (x i) + US (x i) + ∑ a ∈ range 10, nucZ a * hy * (1 / ‖x i - pt (nucX a)‖ ^ 2)) ≤
      (molecule 46 23 nuclei).potential x := by
  have on := (posKernel_softCoulomb (μ := mu0) hm).onsager x (range 10) nucZ fun a => pt (nucX a)
  --> on : ∑ i, (∑ a ∈ range 10, nucZ a * softCoulomb mu0 ‖x i - pt (nucX a)‖ - softCoulomb mu0 ‖x i - x i‖ / 2) - (∑ a ∈ range 10, ∑ b ∈ range 10, nucZ a * softCoulomb mu0 ‖pt (nucX a) - pt (nucX b)‖ * nucZ b) / 2 ≤ ∑ i, ∑ j < i, softCoulomb mu0 ‖x i - x j‖
  have s1 (a b) : softCoulomb mu0 ‖pt (nucX a) - pt (nucX b)‖ = soft ((nucX a 0 - nucX b 0) ^ 2 + (nucX a 1 - nucX b 1) ^ 2 + (nucX a 2 - nucX b 2) ^ 2) := by
    rw [softCoulomb_eq_boys, norm3]; /-> ⊢ 2 * mu0 / √π * boys 0 (mu0 ^ 2 * (((pt (nucX a)).ofLp 0 - (pt (nucX b)).ofLp 0) ^ 2 + ((pt (nucX a)).ofLp 1 - (pt (nucX b)).ofLp 1) ^ 2 + ((pt (nucX a)).ofLp 2 - (pt (nucX b)).ofLp 2) ^ 2)) = … -/ rfl
  have s2 (i) : softCoulomb mu0 ‖x i - x i‖ = soft 0 := by rw [softCoulomb_eq_boys]; /-> ⊢ 2 * mu0 / √π * boys 0 (mu0 ^ 2 * ‖x i - x i‖ ^ 2) = soft 0 -/ simp [soft]
  have ee : ∑ i, ∑ j ∈ Iio i, (softCoulomb mu0 ‖x i - x j‖ + ∑ t ∈ range 6, eec t * exp (-eea t * ‖x i - x j‖ ^ 2) + ∑ a ∈ range 6, vdw a (x i) (x j) - eeps) ≤
      ∑ i, ∑ j ∈ Iio i, 1 / ‖x i - x j‖ := sum_le_sum fun i _ => sum_le_sum fun j hj => by
    --> i : Fin 46;  x✝ : i ∈ univ;  j : Fin 46;  hj : j ∈ Iio i
    --> ⊢ softCoulomb mu0 ‖x i - x j‖ + ∑ t ∈ range 6, eec t * rexp (-eea t * ‖x i - x j‖ ^ 2) + ∑ a ∈ range 6, vdw a (x i) (x j) - eeps ≤ 1 / ‖x i - x j‖
    have a := rad_ee hR (norm_sub_pos_iff.2 (h2 i j (mem_Iio.1 hj).ne'))
    --> a : softCoulomb mu0 ‖x i - x j‖ + ∑ j_1 ∈ range 6, eec j_1 * rexp (-eea j_1 * ‖x i - x j‖ ^ 2) + vdr ‖x i - x j‖ - eeps ≤ 1 / ‖x i - x j‖
    have b := mul_le_mul_of_nonneg_left (windows_le hp ((1 / 2 : ℝ) • (x i + x j))) (rad_vd hR (norm_nonneg (x i - x j))).1
    --> b : vdr ‖x i - x j‖ * ∑ a ∈ range 6, 1 / winR (fty a) ((1 / 2) • (x i + x j) - pt (cen a)) ≤ vdr ‖x i - x j‖ * 1
    rw [mul_sum] at b; unfold vdw; /-> b : ∑ i_1 ∈ range 6, vdr ‖x i - x j‖ * (1 / winR (fty i_1) ((1 / 2) • (x i + x j) - pt (cen i_1))) ≤ vdr ‖x i - x j‖ * 1  ⊢ … + ∑ a ∈ range 6, vdr ‖x i - x j‖ * (1 / winR (fty a) ((1 / 2) • (x i + x j) - pt (cen a))) - eeps ≤ 1 / ‖x i - x j‖ -/ linarith
  have en : ∑ i, ∑ a ∈ range 10, nucZ a / ‖x i - pt (nucX a)‖ ≤ ∑ i, (46 * neps + ∑ a ∈ range 10, nucZ a * hy * (1 / ‖x i - pt (nucX a)‖ ^ 2) +
      ∑ a ∈ range 10, nucZ a * softCoulomb mu0 ‖x i - pt (nucX a)‖ + ∑ a ∈ range 10, nucZ a * ∑ j ∈ range nsf, nec j * exp (-nea j * ‖x i - pt (nucX a)‖ ^ 2) + UT (x i)) :=
    sum_le_sum fun i _ => by
      --> i : Fin 46;  x✝ : i ∈ univ
      --> ⊢ ∑ a ∈ range 10, nucZ a / ‖x i - pt (nucX a)‖ ≤ 46 * neps + … + ∑ a ∈ range 10, nucZ a * softCoulomb mu0 ‖x i - pt (nucX a)‖ + ∑ a ∈ range 10, nucZ a * ∑ j ∈ range nsf, nec j * rexp (-nea j * ‖x i - pt (nucX a)‖ ^ 2) + ↑UT (x i)
      rw [UT_f, ← nucZ_sum, sum_mul]; simp only [← sum_add_distrib]
      --> ⊢ … ≤ ∑ x_1 ∈ range 10, (nucZ x_1 * neps + nucZ x_1 * hy * (1 / ‖x i - pt (nucX x_1)‖ ^ 2) + nucZ x_1 * softCoulomb mu0 ‖x i - pt (nucX x_1)‖ + nucZ x_1 * ∑ j ∈ range nsf, nec j * rexp (-nea j * ‖x i - pt (nucX x_1)‖ ^ 2) + nucZ x_1 * utr ‖x i - pt (nucX x_1)‖)
      refine sum_le_sum fun a _ => le_of_eq_of_le (by ring) ((mul_le_mul_of_nonneg_left (rad_nuc hR (norm_sub_pos_iff.2 (h1 i a))) (nucZ_pos a).le).trans_eq (by ring))
  have c1 (c : ℝ) : ∑ _i : Fin 46, c = 46 * c := by simp
  have c2 : ∑ i : Fin 46, ∑ _j ∈ Iio i, eeps = 1035 * eeps := by
    simp only [sum_const, Fin.card_Iio, ← sum_smul]; rw [show ∑ i : Fin 46, i.val = 1035 by decide]; /-> ⊢ 1035 • eeps = 1035 * eeps -/ simp
  have c3 : ∑ a ∈ range 6, ∑ i, ∑ j ∈ Iio i, vdw a (x i) (x j) = ∑ i, ∑ j ∈ Iio i, ∑ a ∈ range 6, vdw a (x i) (x j) := by rw [sum_comm]; sc i hi; /-> i : Fin 46;  hi : i ∈ univ  ⊢ ∑ x_1 ∈ range 6, ∑ j < i, vdw x_1 (x i) (x j) = ∑ j < i, ∑ a ∈ range 6, vdw a (x i) (x j) -/ exact sum_comm
  rw [c3]
  --> ⊢ const0 + Phi x + ∑ i, ∑ j < i, ∑ a ∈ range 6, vdw a (x i) (x j) - … ≤ (molecule 46 23 nuclei).potential x
  simp only [molecule, coulomb, sum_nuclei, enuc_eq, Phi, const0, s1, s2, sum_add_distrib, sum_sub_distrib, c1, c2] at on ee en ⊢
  --> on : ∑ x_1, ∑ a ∈ range 10, nucZ a * softCoulomb mu0 ‖x x_1 - pt (nucX a)‖ - 46 * (soft 0 / 2) - (∑ x ∈ range 10, ∑ x_1 ∈ range 10, nucZ x * soft ((nucX x 0 - nucX x_1 0) ^ 2 + (nucX x 1 - nucX x_1 1) ^ 2 + (nucX x 2 - nucX x_1 2) ^ 2) * nucZ x_1) / 2 ≤ …
  --> ee : ∑ x_1, ∑ x_2 < x_1, softCoulomb mu0 ‖x x_1 - x x_2‖ + ∑ x_1, ∑ x_2 < x_1, ∑ t ∈ range 6, eec t * rexp (-eea t * ‖x x_1 - x x_2‖ ^ 2) + ∑ x_1, ∑ x_2 < x_1, ∑ a ∈ range 6, vdw a (x x_1) (x x_2) - 1035 * eeps ≤ ∑ i, ∑ j < i, 1 / ‖x i - x j‖
  --> en : … ≤ 46 * (46 * neps) + ∑ x_1, ∑ a ∈ range 10, nucZ a * hy * (1 / ‖x x_1 - pt (nucX a)‖ ^ 2) + ∑ x_1, ∑ a ∈ range 10, nucZ a * softCoulomb mu0 ‖x x_1 - pt (nucX a)‖ + ∑ x_1, ∑ a ∈ range 10, nucZ a * ∑ j ∈ range nsf, nec j * rexp (-nea j * ‖x x_1 - pt (nucX a)‖ ^ 2) + ∑ x_1, ↑UT (x x_1)
  --> ⊢ (long)
  linarith

theorem lower_bound (hB : Base.Facts) (hR : Rad.Facts) (hb : Bas.Facts) (h1 : One.Facts) (hf : Fld.Facts) (hg : GX.Facts) (hp : Pair.Facts) (hd : Frag.Facts) (h : Low.Facts)
    {lo : ℝ} (hlo : lo ≤ lower) : AtLeast (molecule 46 23 nuclei) lo := by
  have hS := regular_molecule 46 23 nuclei
  --> hS : Regular (molecule 46 23 nuclei)
  rw [← hS.le_groundEnergy_iff, hS.le_groundEnergy_iff_states]
  --> ⊢ ∀ (ψ : (Fin 46 → Space) → ℝ), (molecule 46 23 nuclei).IsState ψ → lo ≤ (molecule 46 23 nuclei).energy ψ
  rintro ψ ⟨sm, cp, pa, nr⟩
  --> ψ : (Fin 46 → Space) → ℝ;  sm : ContDiff ℝ (↑⊤) ψ;  cp : HasCompactSupport ψ
  --> pa : (molecule 46 23 nuclei).Allowed ψ;  nr : ∫ (x : Fin 46 → Space), ψ x ^ 2 = 1
  have te : Test ψ := ⟨sm, cp⟩
  obtain ⟨W, rfl⟩ : ∃ W : Wf 46 23, W.ψ = ψ := ⟨⟨ψ, te, pa, nr⟩, rfl⟩
  --> ⊢ lo ≤ (molecule 46 23 nuclei).energy W.ψ
  have t2 : Test fun x => W.ψ x ^ 2 := by generalize W.ψ = ψ at te; /-> ψ : Config 46 → ℝ;  te : Test ψ  ⊢ Test fun x => ψ x ^ 2 -/ fun_prop
  have wt {V : Config 46 → ℝ} (hV : Weight V) : HI (fun x => V x * W.ψ x ^ 2) _ := .of _ (hV.mul_rapid t2.rapid).integrable
  --> wt : ∀ {V : Config 46 → ℝ}, Weight V → HI (fun x => V x * W.ψ x ^ 2) (∫ (x : Config 46), V x * W.ψ x ^ 2)
  have iP : HI (fun x => Phi x * W.ψ x ^ 2) _ := .of _ (t2.integrable_mul (by have := US.tr.continuous; unfold Phi; generalize US.f = u at this; /-> u : Space → ℝ;  this : Continuous u  ⊢ Continuous fun x => ∑ i, ∑ j < i, ∑ t ∈ range 6, eec t * rexp (-eea t * ‖x i - x j‖ ^ 2) + ∑ i, (selfe + u (x i) - ∑ a ∈ range 10, nucZ a * ∑ j ∈ range nsf, nec j * rexp (-nea j * ‖x i - pt (nucX a)‖ ^ 2)) + hartree -/ fun_prop))
  --> iP : HI (fun x => Phi x * W.ψ x ^ 2) (∫ (x : Config 46), Phi x * W.ψ x ^ 2)
  have wU (U : Fn) (i : Fin 46) : Weight fun x : Config 46 => U (x i) := U.tr.weight.comp (by fun_prop)
  have pw := ((((HI.mul ⟨t2.integrable, nr⟩ const0).add iP).add (HI.sum (range 6) fun a _ => HI.sum univ fun i _ => HI.sum (Iio i) fun j _ => wt (vdw_slow hR hp a i j).weight)).sub
    (HI.sum univ fun i _ => ((wt (wU UT i)).add (wt (wU US i))).add (HI.sum (range 10) fun a _ =>
      (wt (V := fun x => 1 / ‖x i - pt (nucX a)‖ ^ 2) (by fun_prop)).mul (nucZ a * hy)))).le_ae (wt hS.weight) (by
    --> ⊢ ∀ᵐ (x : Config 46), const0 * W.ψ x ^ 2 + Phi x * W.ψ x ^ 2 + ∑ i ∈ range 6, ∑ i_1, ∑ i_2 < i_1, vdw i (x i_1) (x i_2) * W.ψ x ^ 2 - ∑ i, (↑UT (x i) * W.ψ x ^ 2 + ↑US (x i) * W.ψ x ^ 2 + ∑ i_1 ∈ range 10, nucZ i_1 * hy * (1 / ‖x i - pt (nucX i_1)‖ ^ 2 * W.ψ x ^ 2)) ≤ (molecule 46 23 nuclei).potential x * W.ψ x ^ 2
    filter_upwards [ae_distinct (N := 46), ae_all_iff.2 fun i : Fin 46 => ae_all_iff.2 fun a : ℕ => ae_particle (Measure.ae_ne volume (pt (nucX a))) i] with x a b
    --> x : Config 46;  a : ∀ (i j : Fin 46), i ≠ j → x i ≠ x j
    --> b : ∀ (i : Fin 46) (i_1 : ℕ), x i ≠ pt (nucX i_1)
    have := mul_le_mul_of_nonneg_right (pointwise hR hp h.1.2 x b a) (sq_nonneg (W.ψ x))
    --> this : (const0 + Phi x + ∑ a ∈ range 6, ∑ i, ∑ j < i, vdw a (x i) (x j) - ∑ i, (↑UT (x i) + ↑US (x i) + ∑ a ∈ range 10, nucZ a * hy * (1 / ‖x i - pt (nucX a)‖ ^ 2))) * W.ψ x ^ 2 ≤ (molecule 46 23 nuclei).potential x * W.ψ x ^ 2
    simpa only [add_mul, sub_mul, sum_mul, mul_assoc] using this)
  --> pw : ((const0 * 1 + ∫ (x : Config 46), Phi x * W.ψ x ^ 2) + ∑ i ∈ range 6, ∑ i_1, ∑ i_2 < i_1, ∫ (x : Config 46), vdw i (x i_1) (x i_2) * W.ψ x ^ 2) - ∑ i, (((∫ (x : Config 46), ↑UT (x i) * W.ψ x ^ 2) + ∫ (x : Config 46), ↑US (x i) * W.ψ x ^ 2) + ∑ i_1 ∈ range 10, nucZ i_1 * hy * ∫ (x : Config 46), 1 / ‖x i - pt (nucX i_1)‖ ^ 2 * W.ψ x ^ 2) ≤ ∫ (x : Config 46), (molecule 46 23 nuclei).potential x * W.ψ x ^ 2
  have G := g_bound hB hb hg hR hf W iP
  --> G : gF W.st FG + gapx * (∑ l ∈ range bM, (W.st.gam (psi l)) (psi l) - 46) - xloss ≤ ∫ (x : Config 46), Phi x * W.ψ x ^ 2
  have Dd := sum_le_sum (s := range 6) fun a ha => d_bound hB hR hp hd W (mem_range.1 ha)
  --> Dd : ∑ i ∈ range 6, (fconst i + gF W.st (FD i)) ≤ ∑ i ∈ range 6, ∑ i_1, ∑ j < i_1, ∫ (x : Config 46), vdw i (x i_1) (x j) * W.ψ x ^ 2
  have pot (U : Fn) : W.LF (fun f => pf U f f) (∑ i, ∫ x, U (x i) * W.ψ x ^ 2) := by
    convert W.lf_pot U.tr.weight using 2 with f
    --> f : Fn  ⊢ ((pf U) f) f = (wi ↑U ⋯) ((mu f) f)
    exact congrArg _ (funext fun x => mul_comm _ _)
  have O := ((((((W.lf_kin.mul tfac).sub (pot UT)).sub (pot US)).add (W.lf_ip.mul (gap1 + gap3))).add ((Wf.LF.sum bM fun k => W.lf_pair (psi k) (psi k)).mul gap0)).add
    (Wf.LF.sum bM fun p => Wf.LF.sum bM fun q => (W.lf_pair (chi p) (chi q)).mul (FF0 p q))).nonneg fun f _ => one_body hB hR hb h1 h f
  --> O : 0 ≤ ((tfac * ∑ i, (∫ (x : Config 46), gradSqOf i W.ψ x) / 2 - ∑ i, ∫ (x : Config 46), ↑UT (x i) * W.ψ x ^ 2) - ∑ i, ∫ (x : Config 46), ↑US (x i) * W.ψ x ^ 2) + (gap1 + gap3) * ↑46 + gap0 * ∑ a ∈ range bM, (W.st.gam (psi a)) (psi a) + ∑ a ∈ range bM, ∑ a_1 ∈ range bM, FF0 a a_1 * (W.st.gam (chi a)) (chi a_1)
  have eF : ∑ p ∈ range bM, ∑ q ∈ range bM, FF0 p q * W.st.gam (chi p) (chi q) ≤ gF W.st FG + ∑ a ∈ range 6, gF W.st (FD a) + 2 * Numerics.pauli := by
    change gF W.st FF0 ≤ _
    --> ⊢ gF W.st FF0 ≤ gF W.st FG + ∑ a ∈ range 6, gF W.st (FD a) + 2 * pauli
    unfold FF0; rw [gF_add, gF_add, gF_rank, gF_sum, Numerics.pauli, mul_sum]
    --> ⊢ … + ∑ k ∈ range pn, (W.st.gam (lc bM (fun p => ppl p k) chi)) (lc bM (fun q => ppl q k) chi) ≤ gF W.st FG + ∑ a ∈ range 6, gF W.st (FD a) + ∑ i ∈ range pn, 2 * ∑ p ∈ range bM, ppl p i * ∑ q ∈ range bM, ppl q i * SS p q
    refine add_le_add le_rfl (sum_le_sum fun k _ => (W.st.gam_le _).trans_eq ?_)
    --> k : ℕ;  x✝ : k ∈ range pn
    --> ⊢ 2 * (ip (lc bM (fun p => ppl p k) chi)) (lc bM (fun p => ppl p k) chi) = 2 * ∑ p ∈ range bM, ppl p k * ∑ q ∈ range bM, ppl q k * SS p q
    rw [lc_l]; /-> ⊢ 2 * ∑ p ∈ range bM, ppl p k * (ip (chi p)) (lc bM (fun p => ppl p k) chi) = … -/ simp only [lc_r, SS_eq]
  have ha : ∑ i, ∑ a ∈ range 10, nucZ a * hy * ∫ x, 1 / ‖x i - pt (nucX a)‖ ^ 2 * W.ψ x ^ 2 ≤ 368 * hy * ∑ i, (∫ x, gradSqOf i W.ψ x) / 2 := by
    rw [mul_sum]; refine sum_le_sum fun i _ => ?_
    --> i : Fin 46;  x✝ : i ∈ univ  ⊢ … ≤ 368 * hy * (… / 2)
    refine (sum_le_sum fun a _ => mul_le_mul_of_nonneg_left (hardy_nucleus te i _) (mul_pos (nucZ_pos a) hR.2.1.1).le).trans_eq ?_
    --> ⊢ ∑ i_1 ∈ range 10, nucZ i_1 * hy * (4 * ∫ (x : Config 46), gradSqOf i W.ψ x) = …
    rw [← sum_mul, ← sum_mul, nucZ_sum]; /-> ⊢ 46 * hy * (4 * ∫ (x : Config 46), gradSqOf i W.ψ x) = 368 * hy * ((∫ (x : Config 46), gradSqOf i W.ψ x) / 2) -/ ring
  rw [energy_eq hS.weight te.trial]
  --> ⊢ lo ≤ ∑ i, (∫ (x : Config 46), gradSqOf i W.ψ x) / (2 * (molecule 46 23 nuclei).mass i) + ∫ (x : Fin 46 → Space), (molecule 46 23 nuclei).potential x * W.ψ x ^ 2
  simp only [show ∀ i, (molecule 46 23 nuclei).mass i = 1 from fun _ => rfl, mul_one]
  --> ⊢ lo ≤ ∑ x, (∫ (x_1 : Config 46), gradSqOf x W.ψ x_1) / 2 + …
  rw [sum_add_distrib] at Dd; rw [sum_add_distrib, sum_add_distrib] at pw
  --> pw : … - (((∑ x, ∫ (x_1 : Config 46), ↑UT (x_1 x) * W.ψ x_1 ^ 2) + ∑ x, ∫ (x_1 : Config 46), ↑US (x_1 x) * W.ψ x_1 ^ 2) + ∑ x, ∑ i ∈ range 10, nucZ i * hy * ∫ (x_1 : Config 46), 1 / ‖x_1 x - pt (nucX i)‖ ^ 2 * W.ψ x_1 ^ 2) ≤ …
  --> Dd : ∑ x ∈ range 6, fconst x + ∑ x ∈ range 6, gF W.st (FD x) ≤ …
  rw [h.1.1, tfac] at O; rw [lower] at hlo; push_cast at O
  --> hlo : lo ≤ const0 - 46 * (gap1 + gap3 + gapx) - xloss + ∑ a ∈ range 6, fconst a - 2 * pauli
  --> O : 0 ≤ (((1 - 368 * hy) * … - …) - …) + (gap1 + gap3) * 46 + gapx * … + …
  linarith
end PA
end
end

-- Module Wall
section
noncomputable section
namespace PA
open QM QM.HermiteGaussian Real Finset Numerics Filter Topology

def step (x0 : ℝ) (y : Space) : ℝ := if x0 ≤ |y 0| then 1 else 0
theorem step_nn (x0 y) : 0 ≤ step x0 y := by unfold step; /-> ⊢ 0 ≤ if x0 ≤ |y.ofLp 0| then 1 else 0 -/ split_ifs <;> norm_num
theorem slow_step (x0) : Slow (step x0) := Slow.of_bounded (Measurable.ite (measurableSet_le measurable_const (by fun_prop)) measurable_const measurable_const) 1
  fun y => by unfold step; /-> ⊢ |if x0 ≤ |y.ofLp 0| then 1 else 0| ≤ 1 -/ split_ifs <;> simp

theorem confined {N up : ℕ} {nuc : List (ℝ × Space)} {lo hi x0 k Λ : ℝ} (low : AtLeast (molecule N up nuc) lo) (hk : 0 ≤ k) (hx : π / 2 ≤ k * (3 - x0)) (hl : lo ≤ hi)
    (hΛ : k ^ 2 / 2 + (hi - lo) ≤ Λ) {ψ : Config N → ℝ} (hψ : Trial ψ) (hP : Pauli up ψ) (hn : ∫ x, ψ x ^ 2 = 1)
    (hE : (molecule N up nuc).energy ψ + Λ * ∫ x, (∑ i, step x0 (x i)) * ψ x ^ 2 < hi) :
    lo ≤ ((molecule N up nuc).confine region).groundEnergy ∧ ((molecule N up nuc).confine region).groundEnergy < hi := by
  have hS := regular_molecule N up nuc
  --> hS : Regular (molecule N up nuc)
  obtain ⟨Θ, hΘ⟩ : ∃ Θ : Config N → ℝ, Θ = fun x => min (π / 2) (k * ∑ i, max (|x i 0| - x0) 0) := ⟨_, rfl⟩
  have tΘ : Tempered Θ := by rw [hΘ]; /-> ⊢ Tempered fun x => min (π / 2) (k * ∑ i, max (|(x i).ofLp 0| - x0) 0) -/ fun_prop
  have sw (i j : Fin N) (x : Config N) : Θ (x ∘ Equiv.swap i j) = Θ x := by
    simp only [hΘ, Function.comp]; /-> ⊢ min (π / 2) (k * ∑ x_1, max (|(x ((Equiv.swap i j) x_1)).ofLp 0| - x0) 0) = min (π / 2) (k * ∑ x_1, max (|(x x_1).ofLp 0| - x0) 0) -/ rw [Equiv.sum_comp (Equiv.swap i j) fun i => max (|x i 0| - x0) 0]
  have pa (g : ℝ → ℝ) : Pauli up fun x => g (Θ x) * ψ x := fun i j a b x => by simp only [sw, hP i j a b, mul_neg]
  have t0 : Trial fun x => cos (Θ x) * ψ x := by fun_prop
  have t1 : Trial fun x => sin (Θ x) * ψ x := by fun_prop
  have ad := admits_confined (region := region) t0 (pa cos) fun x h i => by
    --> x : Config N;  h : cos (Θ x) * ψ x ≠ 0;  i : Fin N  ⊢ x i ∈ region
    by_contra c
    --> c : x i ∉ region  ⊢ False
    have c : 3 ≤ |x i 0| := not_lt.1 c
    have : 3 - x0 ≤ ∑ i, max (|x i 0| - x0) 0 := le_trans (le_max_of_le_left (by linarith)) (single_le_sum (f := fun i => max (|x i 0| - x0) 0) (fun _ _ => le_max_right _ _) (mem_univ i))
    apply h; simp only [hΘ]; rw [min_eq_left (hx.trans (mul_le_mul_of_nonneg_left this hk))]; /-> ⊢ cos (π / 2) * ψ x = 0 -/ simp
  --> ad : Admits (fun φ => Pauli up φ ∧ ∀ (x : Config N), φ x ≠ 0 → ∀ (i : Fin N), x i ∈ region) fun x => cos (Θ x) * ψ x
  have l0 := low.admits hS.weight ((smoothable_pauli up).admits t0 (pa cos))
  --> l0 : lo * ∫ (x : Config N), (cos (Θ x) * ψ x) ^ 2 ≤ (molecule N up nuc).energy fun x => cos (Θ x) * ψ x
  have l1 := low.admits hS.weight ((smoothable_pauli up).admits t1 (pa sin))
  --> l1 : lo * ∫ (x : Config N), (sin (Θ x) * ψ x) ^ 2 ≤ (molecule N up nuc).energy fun x => sin (Θ x) * ψ x
  have ims := ims_energy hS.weight univ (χ := ![fun x => cos (Θ x), fun x => sin (Θ x)]) (by intro a _; fin_cases a; exacts [tΘ.cos, tΘ.sin]) (by simp) hψ
  --> ims : (∑ a, (molecule N up nuc).energy fun x => ![fun x => cos (Θ x), fun x => sin (Θ x)] a x * ψ x) = ((molecule N up nuc).perturb fun x => ∑ a, kinetic (molecule N up nuc).mass (![fun x => cos (Θ x), fun x => sin (Θ x)] a) x).energy ψ
  simp only [Fin.sum_univ_two, Matrix.cons_val_zero, Matrix.cons_val_one] at ims
  --> ims : (((molecule N up nuc).energy fun x => cos (Θ x) * ψ x) + (molecule N up nuc).energy fun x => sin (Θ x) * ψ x) = ((molecule N up nuc).perturb fun x => kinetic (molecule N up nuc).mass (fun x => cos (Θ x)) x + kinetic (molecule N up nuc).mass (fun x => sin (Θ x)) x).energy ψ
  have wk : Weight fun x => kinetic (molecule N up nuc).mass (fun x => cos (Θ x)) x + kinetic (molecule N up nuc).mass (fun x => sin (Θ x)) x := by
    simp only [kinetic_eq]; /-> ⊢ Weight fun x => ∑ i, gradSqOf i (fun x => cos (Θ x)) x / (2 * (molecule N up nuc).mass i) + ∑ i, gradSqOf i (fun x => sin (Θ x)) x / (2 * (molecule N up nuc).mass i) -/ fun_prop
  rw [energy_perturb hS.weight wk hψ, mean] at ims
  --> ims : … = (molecule N up nuc).energy ψ + ∫ (x : Fin N → Space), (… + …) * ψ x ^ 2
  have ws : Weight fun x : Config N => ∑ i, step x0 (x i) := Weight.sum _ fun i _ => (slow_step x0).weight.comp (by fun_prop)
  have p2 : Rapid fun x => ψ x ^ 2 := by fun_prop
  have n0 : HI (fun x => (cos (Θ x) * ψ x) ^ 2) _ := .of _
  --> n0 : HI (fun x => (cos (Θ x) * ψ x) ^ 2) (∫ (x : Config N), (cos (Θ x) * ψ x) ^ 2)
  have n1 : HI (fun x => (sin (Θ x) * ψ x) ^ 2) _ := .of _
  --> n1 : HI (fun x => (sin (Θ x) * ψ x) ^ 2) (∫ (x : Config N), (sin (Θ x) * ψ x) ^ 2)
  have nn := ((n0.add n1).congr (g := fun x => ψ x ^ 2) (fun x => by linear_combination (-ψ x ^ 2) * sin_sq_add_cos_sq (Θ x)) rfl).2
  --> nn : ∫ (x : Config N), (fun x => ψ x ^ 2) x = (∫ (x : Config N), (cos (Θ x) * ψ x) ^ 2) + ∫ (x : Config N), (sin (Θ x) * ψ x) ^ 2
  have bd := ((HI.of _ (wk.mul_rapid p2).integrable).add (n1.mul (hi - lo))).le_ae ((HI.of _ (ws.mul_rapid p2).integrable).mul Λ) (tΘ.ae_differentiableAt.mono fun x dx => by
    --> x : Config N;  dx : DifferentiableAt ℝ Θ x
    --> ⊢ (kinetic (molecule N up nuc).mass (fun x => cos (Θ x)) x + kinetic (molecule N up nuc).mass (fun x => sin (Θ x)) x) * ψ x ^ 2 + (hi - lo) * (sin (Θ x) * ψ x) ^ 2 ≤ Λ * ((∑ i, step x0 (x i)) * ψ x ^ 2)
    have b1 : sin (Θ x) ^ 2 ≤ ∑ i, step x0 (x i) := by
      by_cases h : ∃ i, x0 ≤ |x i 0|
      --> h : ∃ i, x0 ≤ |(x i).ofLp 0|
      · obtain ⟨i, h⟩ := h
        --> i : Fin N;  h : x0 ≤ |(x i).ofLp 0|
        exact (sin_sq_le_one _).trans (le_of_eq_of_le (if_pos h).symm (single_le_sum (f := fun i => step x0 (x i)) (fun _ _ => step_nn ..) (mem_univ i)))
      --> h : ¬∃ i, x0 ≤ |(x i).ofLp 0|
      · simp only [not_exists, not_le] at h
        --> h : ∀ (x_1 : Fin N), |(x x_1).ofLp 0| < x0
        have : Θ x = 0 := by simp [hΘ, fun i => (h i).le]; /-> ⊢ 0 ≤ π / 2 -/ positivity
        simpa [this] using sum_nonneg fun i (_ : i ∈ univ) => step_nn x0 (x i)
    have b2 (i : Fin N) (j : Fin 3) : |pd (unitOf i j) Θ x| ≤ k * (step x0 (x i) * |unit j 0|) := by
      have d : HasDerivAt (fun t : ℝ => Θ (x + t • unitOf i j)) (pd (unitOf i j) Θ x) 0 := dx.hasFDerivAt.hasLineDerivAt _
      refine d.le_of_lip' (by have := step_nn x0 (x i); positivity) ?_
      --> ⊢ ∀ᶠ (x_1 : ℝ) in 𝓝 0, ‖Θ (x + x_1 • unitOf i j) - Θ (x + 0 • unitOf i j)‖ ≤ … * ‖x_1 - 0‖
      have ev : ∀ᶠ t in 𝓝 (0 : ℝ), abs (max (|x i 0 + t * unit j 0| - x0) 0 - max (|x i 0| - x0) 0) ≤ step x0 (x i) * |unit j 0| * |t| := by
        unfold step; split_ifs with h
        --> h : x0 ≤ |(x i).ofLp 0|  ⊢ ∀ᶠ (t : ℝ) in 𝓝 0, … ≤ 1 * |(unit j).ofLp 0| * |t|
        · refine .of_forall fun t => (abs_max_sub_max_le_abs ..).trans ?_
          --> t : (fun x => ℝ) 0
          --> ⊢ ||(x i).ofLp 0 + t * (unit j).ofLp 0| - x0 - (|(x i).ofLp 0| - x0)| ≤ 1 * |(unit j).ofLp 0| * |t|
          rw [sub_sub_sub_cancel_right]
          --> ⊢ ||(x i).ofLp 0 + t * (unit j).ofLp 0| - |(x i).ofLp 0|| ≤ 1 * |(unit j).ofLp 0| * |t|
          exact (abs_abs_sub_abs_le_abs_sub ..).trans_eq (by simp [mul_comm])
        --> h : ¬x0 ≤ |(x i).ofLp 0|  ⊢ ∀ᶠ (t : ℝ) in 𝓝 0, … ≤ 0 * |(unit j).ofLp 0| * |t|
        · have : ∀ᶠ t in 𝓝 (0 : ℝ), |x i 0 + t * unit j 0| < x0 :=
            ContinuousAt.eventually_lt (f := fun t : ℝ => |x i 0 + t * unit j 0|) (by fun_prop) continuousAt_const (by simpa using h)
          exact this.mono fun t ht => by simp [ht.le, (not_le.1 h).le]
      refine ev.mono fun t ht => ?_
      --> t : (fun x => ℝ) 0
      --> ht : |max (|(x i).ofLp 0 + t * (unit j).ofLp 0| - x0) 0 - max (|(x i).ofLp 0| - x0) 0| ≤ step x0 (x i) * |(unit j).ofLp 0| * |t|
      --> ⊢ ‖Θ (x + t • unitOf i j) - Θ (x + 0 • unitOf i j)‖ ≤ k * (step x0 (x i) * |(unit j).ofLp 0|) * ‖t - 0‖
      simp only [hΘ, zero_smul, add_zero, sub_zero, norm_eq_abs]
      --> ⊢ |min (π / 2) (k * ∑ x_1, max (|((x + t • unitOf i j) x_1).ofLp 0| - x0) 0) - min (π / 2) (k * ∑ x_1, max (|(x x_1).ofLp 0| - x0) 0)| ≤ … * |t|
      refine (abs_min_sub_min_le_max ..).trans ?_
      --> ⊢ max |π / 2 - π / 2| |k * … - k * …| ≤ …
      rw [sub_self, abs_zero, max_eq_right (abs_nonneg _), ← mul_sub, ← sum_sub_distrib, sum_eq_single i (fun l _ h => by simp [unitOf, h]) (by simp), abs_mul, abs_of_nonneg hk, mul_assoc]
      --> ⊢ k * |max (|((x + t • unitOf i j) i).ofLp 0| - x0) 0 - max (|(x i).ofLp 0| - x0) 0| ≤ k * (step x0 (x i) * |(unit j).ofLp 0| * |t|)
      exact mul_le_mul_of_nonneg_left (by simpa [unitOf] using ht) hk
    have b3 : kinetic (molecule N up nuc).mass (fun x => cos (Θ x)) x + kinetic (molecule N up nuc).mass (fun x => sin (Θ x)) x ≤ k ^ 2 / 2 * ∑ i, step x0 (x i) := by
      simp only [kinetic_eq, ← sum_add_distrib, mul_sum]
      --> ⊢ ∑ x_1, (gradSqOf x_1 (fun x => cos (Θ x)) x / (2 * (molecule N up nuc).mass x_1) + gradSqOf x_1 (fun x => sin (Θ x)) x / (2 * (molecule N up nuc).mass x_1)) ≤ ∑ i, k ^ 2 / 2 * step x0 (x i)
      refine sum_le_sum fun i _ => ?_
      --> i : Fin N;  x✝ : i ∈ univ
      --> ⊢ gradSqOf i (fun x => cos (Θ x)) x / (2 * (molecule N up nuc).mass i) + gradSqOf i (fun x => sin (Θ x)) x / (2 * (molecule N up nuc).mass i) ≤ k ^ 2 / 2 * step x0 (x i)
      have z1 : pd (unitOf i 1) Θ x = 0 := by simpa [unit] using b2 i 1
      have z2 : pd (unitOf i 2) Θ x = 0 := by simpa [unit] using b2 i 2
      have z0 : pd (unitOf i 0) Θ x ^ 2 ≤ k ^ 2 * step x0 (x i) := by
        have := pow_le_pow_left₀ (abs_nonneg _) (b2 i 0) 2
        --> this : |pd (unitOf i 0) Θ x| ^ 2 ≤ (k * (step x0 (x i) * |(unit 0).ofLp 0|)) ^ 2
        rw [sq_abs] at this; refine this.trans_eq ?_
        --> this : pd (unitOf i 0) Θ x ^ 2 ≤ (k * (step x0 (x i) * |(unit 0).ofLp 0|)) ^ 2
        --> ⊢ (k * (step x0 (x i) * |(unit 0).ofLp 0|)) ^ 2 = k ^ 2 * step x0 (x i)
        unfold step; /-> ⊢ (k * ((if x0 ≤ |(x i).ofLp 0| then 1 else 0) * |(unit 0).ofLp 0|)) ^ 2 = k ^ 2 * if x0 ≤ |(x i).ofLp 0| then 1 else 0 -/ split_ifs <;> simp [unit]
      simp only [gradSqOf, pd_comp (hasDerivAt_cos _) dx, pd_comp (hasDerivAt_sin _) dx, Fin.sum_univ_three, z1, z2, molecule]
      --> ⊢ ((-sin (Θ x) * pd (unitOf i 0) Θ x) ^ 2 + (-sin (Θ x) * 0) ^ 2 + (-sin (Θ x) * 0) ^ 2) / (2 * 1) + ((cos (Θ x) * pd (unitOf i 0) Θ x) ^ 2 + (cos (Θ x) * 0) ^ 2 + (cos (Θ x) * 0) ^ 2) / (2 * 1) ≤ k ^ 2 / 2 * step x0 (x i)
      have := congrArg (· * pd (unitOf i 0) Θ x ^ 2) (sin_sq_add_cos_sq (Θ x))
      --> this : (sin (Θ x) ^ 2 + cos (Θ x) ^ 2) * pd (unitOf i 0) Θ x ^ 2 = 1 * pd (unitOf i 0) Θ x ^ 2
      linarith
    have s0 := sum_nonneg fun i (_ : i ∈ univ) => step_nn x0 (x i)
    --> s0 : 0 ≤ ∑ i, step x0 (x i)
    have := mul_le_mul_of_nonneg_right (add_le_add (add_le_add b3 (mul_le_mul_of_nonneg_left b1 (sub_nonneg.2 hl))) (mul_le_mul_of_nonneg_right hΛ s0)) (sq_nonneg (ψ x))
    --> this : (kinetic (molecule N up nuc).mass (fun x => cos (Θ x)) x + kinetic (molecule N up nuc).mass (fun x => sin (Θ x)) x + (hi - lo) * sin (Θ x) ^ 2 + (k ^ 2 / 2 + (hi - lo)) * ∑ i, step x0 (x i)) * ψ x ^ 2 ≤ (k ^ 2 / 2 * ∑ i, step x0 (x i) + (hi - lo) * ∑ i, step x0 (x i) + Λ * ∑ i, step x0 (x i)) * ψ x ^ 2
    linarith)
  --> bd : (∫ (x : Fin N → Space), (kinetic (molecule N up nuc).mass (fun x => cos (Θ x)) x + kinetic (molecule N up nuc).mass (fun x => sin (Θ x)) x) * ψ x ^ 2) + (hi - lo) * ∫ (x : Config N), (sin (Θ x) * ψ x) ^ 2 ≤ Λ * ∫ (x : Config N), (∑ i, step x0 (x i)) * ψ x ^ 2
  have lt : (molecule N up nuc).energy (fun x => cos (Θ x) * ψ x) < hi * ∫ x, (cos (Θ x) * ψ x) ^ 2 := by
    have := congrArg (hi * ·) nn; simp only [hn] at this; /-> this : hi * 1 = hi * ((∫ (x : Config N), (cos (Θ x) * ψ x) ^ 2) + ∫ (x : Config N), (sin (Θ x) * ψ x) ^ 2) -/ linarith
  have pos : 0 < ∫ x, (cos (Θ x) * ψ x) ^ 2 := lt_of_le_of_ne (integral_nonneg fun _ => sq_nonneg _) fun h => by rw [← h] at lt l0; /-> l0 : lo * 0 ≤ (molecule N up nuc).energy fun x => cos (Θ x) * ψ x;  lt : ((molecule N up nuc).energy fun x => cos (Θ x) * ψ x) < hi * 0;  h : 0 = ∫ (x : Config N), (cos (Θ x) * ψ x) ^ 2  ⊢ False -/ linarith
  have R : Regular ((molecule N up nuc).confine region) := hS.restrict ad pos fun t f g _ _ a b x h => by
    --> t : ℝ;  f g : Config N → ℝ;  x✝¹ : Test f;  x✝ : Test g
    --> a : ∀ (x : Fin N → Space), f x ≠ 0 → ∀ (i : Fin N), x i ∈ region
    --> b : ∀ (x : Fin N → Space), g x ≠ 0 → ∀ (i : Fin N), x i ∈ region;  x : Fin N → Space
    --> h : (fun x => t * f x + g x) x ≠ 0  ⊢ ∀ (i : Fin N), x i ∈ region
    by_cases z : f x = 0
    --> z : f x = 0
    · exact b x (by simpa [z] using h)
    --> z : ¬f x = 0
    · exact a x z
  exact ⟨R.le_groundEnergy_iff.2 fun φ a b => low φ a b.1, R.groundEnergy_lt ad lt⟩
end PA
end
end

-- Module Up
def Up.Facts : Prop :=
  (∀ «i» : ℕ, «i» < (23 : ℕ) → ((0 : ℝ) < (Numerics.«uW» «i» «i»))) ∧
  (∀ «l» : ℕ, «l» < Numerics.«xn» → (∀ «k» : ℕ, «k» < (3 : ℕ) → (((Numerics.«xs1» ((Numerics.«xo1» «l») + (Numerics.«mon» (Numerics.«xmi» «l») «k»))) = (Numerics.«xsh» «l»)) ∧ ((Numerics.«xt1» ((Numerics.«xo1» «l») + (Numerics.«mon» (Numerics.«xmi» «l») «k»))) = (Numerics.«mon» (Numerics.«xmi» «l») «k»))))) ∧
  (((0 : ℝ) ≤ (Numerics.«wx0»)) ∧ (((0 : ℝ) ≤ (Numerics.«wk»)) ∧ ((Real.pi / (2 : ℝ)) ≤ ((Numerics.«wk») * ((3 : ℝ) - (Numerics.«wx0»)))))) ∧
  True
section
set_option maxHeartbeats 300000
noncomputable section
namespace PA
open QM QM.HermiteGaussian Real Finset Numerics

theorem tail_eq {a : ℝ} (ha : 0 < a) (t y) : ∫ x in Set.Iic y, D t a x = tail t a y := by
  have int (t) := (trial_D ha t).integrable
  --> int : ∀ (t : ℕ), Integrable (fun x => D t a x) volume
  rcases t with _ | t
  --> ⊢ ∫ (x : ℝ) in Set.Iic y, D 0 a x = tail 0 a y
  · rw [tail, if_pos rfl, ← sub_add_cancel (∫ x in Set.Iic y, D 0 a x) (∫ x in Set.Iic 0, D 0 a x), intervalIntegral.integral_Iic_sub_Iic (int 0).integrableOn (int 0).integrableOn, add_comm]
    --> ⊢ (∫ (x : ℝ) in Set.Iic 0, D 0 a x) + ∫ (x : ℝ) in 0..y, D 0 a x = √(π / a) / 2 + y * boys 0 (a * y ^ 2)
    simp only [D_zero]; congr 1
    --> ⊢ ∫ (x : ℝ) in Set.Iic 0, rexp (-a * x ^ 2) = √(π / a) / 2
    · rw [← integral_gaussian_Ioi]; have := integral_comp_neg_Iic 0 fun x => exp (-a * x ^ 2)
      --> this : ∫ (x : ℝ) in Set.Iic 0, rexp (-a * (-x) ^ 2) = ∫ (x : ℝ) in Set.Ioi (-0), rexp (-a * x ^ 2)
      --> ⊢ ∫ (x : ℝ) in Set.Iic 0, rexp (-a * x ^ 2) = ∫ (x : ℝ) in Set.Ioi 0, rexp (-a * x ^ 2)
      simp only [neg_sq, neg_zero] at this; /-> this : ∫ (x : ℝ) in Set.Iic 0, rexp (-a * x ^ 2) = ∫ (x : ℝ) in Set.Ioi 0, rexp (-a * x ^ 2) -/ exact this
    --> ⊢ ∫ (x : ℝ) in 0..y, rexp (-a * x ^ 2) = y * boys 0 (a * y ^ 2)
    · have := intervalIntegral.mul_integral_comp_mul_left (a := 0) (b := 1) (c := y) (f := fun x => exp (-a * x ^ 2))
      --> this : y * ∫ (x : ℝ) in 0..1, rexp (-a * (y * x) ^ 2) = ∫ (x : ℝ) in y * 0..y * 1, rexp (-a * x ^ 2)
      simp only [mul_zero, mul_one] at this
      --> this : y * ∫ (x : ℝ) in 0..1, rexp (-a * (y * x) ^ 2) = ∫ (x : ℝ) in 0..y, rexp (-a * x ^ 2)
      rw [← this]; /-> ⊢ y * ∫ (x : ℝ) in 0..1, rexp (-a * (y * x) ^ 2) = y * boys 0 (a * y ^ 2) -/ simp [boys, mul_pow, mul_assoc]
  --> ⊢ ∫ (x : ℝ) in Set.Iic y, D (t + 1) a x = tail (t + 1) a y
  · rw [tail, if_neg (by omega), hder_eq, integral_Iic_of_hasDerivAt_of_tendsto' (fun x _ => hasDerivAt_D t a x) (int _).integrableOn
      (tendsto_zero_of_hasDerivAt_of_integrableOn_Iic (a := 0) (fun x _ => hasDerivAt_D t a x) (int _).integrableOn (int _).integrableOn)]
    --> ⊢ D t a y - 0 = D (t + 1 - 1) a y
    simp

theorem wall_H {a x0 : ℝ} (ha : 0 < a) (h0 : 0 ≤ x0) (A t u v) : wi (step x0) (slow_step x0).weight (H a A t u v) =
    (tail t a (A 0 - x0) + Numerics.total t a - tail t a (A 0 + x0)) * Numerics.total u a * Numerics.total v a := by
  have T (y) : HI (fun x => (Set.Iic y).indicator (fun x => D t a x) (A 0 - x)) (tail t a y) :=
    ⟨((trial_D ha t).integrable.indicator measurableSet_Iic).comp_sub_left _, by rw [integral_sub_left_eq_self, integral_indicator measurableSet_Iic, tail_eq ha]⟩
  have h := ((T (A 0 - x0)).add (hi_D ha t (A 0))).sub (T (A 0 + x0))
  --> h : HI (fun x => (Set.Iic (A 0 - x0)).indicator (fun x => D t a x) (A 0 - x) + D t a (A 0 - x) - (Set.Iic (A 0 + x0)).indicator (fun x => D t a x) (A 0 - x)) ((tail t a (A 0 - x0) + if t = 0 then √(π / a) else 0) - tail t a (A 0 + x0))
  have e : (fun x => (Set.Iic (A 0 - x0)).indicator (fun x => D t a x) (A 0 - x) + D t a (A 0 - x) - (Set.Iic (A 0 + x0)).indicator (fun x => D t a x) (A 0 - x))
      =ᵐ[volume] fun x => (if x0 ≤ |x| then 1 else 0) * D t a (A 0 - x) := (Measure.ae_ne volume (-x0)).mono fun x hx => by
    --> x : ℝ;  hx : x ≠ -x0
    --> ⊢ (fun x => (Set.Iic (A 0 - x0)).indicator (fun x => D t a x) (A 0 - x) + D t a (A 0 - x) - (Set.Iic (A 0 + x0)).indicator (fun x => D t a x) (A 0 - x)) x = (fun x => (if x0 ≤ |x| then 1 else 0) * D t a (A 0 - x)) x
    simp only [Set.indicator_apply, Set.mem_Iic, le_abs]; /-> ⊢ ((if A 0 - x ≤ A 0 - x0 then D t a (A 0 - x) else 0) + D t a (A 0 - x) - if A 0 - x ≤ A 0 + x0 then D t a (A 0 - x) else 0) = (if x0 ≤ x ∨ x0 ≤ -x then 1 else 0) * D t a (A 0 - x) -/ grind
  refine ((hi3 ⟨h.1.congr e, (integral_congr_ae e).symm.trans h.2⟩ (hi_D ha u (A 1)) (hi_D ha v (A 2))).congr (fun x => ?_) rfl).2
  --> x : Space
  --> ⊢ step x0 x * ↑(H a A t u v) x = (if x0 ≤ |x.ofLp 0| then 1 else 0) * D t a (A 0 - x.ofLp 0) * D u a (A 1 - x.ofLp 1) * D v a (A 2 - x.ofLp 2)
  simp only [H_f ha, h3, step, mul_assoc]

theorem nuc_weight (C : Space) : Weight fun x : Space => 1 / ‖x - C‖ := by fun_prop
theorem nuc_H {a : ℝ} (ha : 0 < a) (A C t u v) : wi _ (nuc_weight (pt C)) (H a A t u v) = 2 * π / a * qm_hermite_coulomb a t u v (A 0 - C 0) (A 1 - C 1) (A 2 - C 2) := by
  change ∫ x, _ = _
  --> ⊢ ∫ (x : Space), (fun x => 1 / ‖x - pt C‖) x * ↑(H a A t u v) x = …
  rw [H_f ha, h3_eq, hermiteGauss_coulomb ha, hermiteCoulomb_eq]; /-> ⊢ 2 * π / a * qm_hermite_coulomb a (![t, u, v] 0) (![t, u, v] 1) (![t, u, v] 2) ((pt A - pt C).ofLp 0) ((pt A - pt C).ofLp 1) ((pt A - pt C).ofLp 2) = … -/ rfl

theorem schmidt {n : ℕ} (b : ℕ → Fn) (O W U : ℕ → ℕ → ℝ) (hO : ∀ i j, ip (b i) (b j) = O i j) (hW : ∀ i j, W i j = O j i - ∑ k ∈ range i, W k j * W k i / W k k)
    (hU : ∀ i p, U i p = (kron i p 1 - ∑ k ∈ range i, W k i / √(W k k) * U k p) / √(W i i)) (pos : ∀ i < n, 0 < W i i) :
    ∀ i < n, ∀ j < n, ip (lc n (U i) b) (lc n (U j) b) = if i = j then 1 else 0 := by
  have := orbitals_of_gramSchmidt (M := n) (n := n) (b := fun i => (b i).f) (U := U) (fun _ _ => Fn.tr _) O (fun i p => kron i p 1) W (fun _ _ _ _ => hO ..)
    (fun j hj i hi => by rw [hW]; simp [kron, hj, hi.trans_lt hj]) hU pos
  --> this : Orbitals n (combine n (fun i => ↑(b i)) U)
  simpa only [ip_eq, lc_f, combine] using this.overlap

theorem cou_tri (f g : Fn) : √(cou (f + g) (f + g)) ≤ √(cou f f) + √(cou g g) := by
  have d := discrim_le_zero (a := cou f f) (b := 2 * cou f g) (c := cou g g) fun x => by
    --> x : ℝ  ⊢ 0 ≤ (cou f) f * (x * x) + 2 * (cou f) g * x + (cou g) g
    have := cou_nonneg (x • f + g)
    --> this : 0 ≤ (cou (x • f + g)) (x • f + g)
    simp only [map_add, map_smul, LinearMap.add_apply, LinearMap.smul_apply, smul_eq_mul, cou_comm g f] at this; /-> this : 0 ≤ x * (x * (cou f) f + (cou f) g) + (x * (cou f) g + (cou g) g) -/ linarith
  --> d : discrim ((cou f) f) (2 * (cou f) g) ((cou g) g) ≤ 0
  have : cou f g ≤ √(cou f f) * √(cou g g) := by rw [← sqrt_mul (cou_nonneg f)]; /-> ⊢ (cou f) g ≤ √((cou f) f * (cou g) g) -/ exact le_sqrt_of_sq_le (by rw [discrim] at d; /-> d : (2 * (cou f) g) ^ 2 - 4 * (cou f) f * (cou g) g ≤ 0  ⊢ (cou f) g ^ 2 ≤ (cou f) f * (cou g) g -/ linarith)
  rw [sqrt_le_left (by positivity), add_sq, sq_sqrt (cou_nonneg f), sq_sqrt (cou_nonneg g)]
  --> ⊢ (cou (f + g)) (f + g) ≤ (cou f) f + 2 * √((cou f) f) * √((cou g) g) + (cou g) g
  simp only [map_add, LinearMap.add_apply, cou_comm g f]; /-> ⊢ (cou f) f + (cou f) g + ((cou f) g + (cou g) g) ≤ (cou f) f + 2 * √((cou f) f) * √((cou g) g) + (cou g) g -/ linarith

def upr (s m : ℕ) : Fn := Hm (uea s) (uA s) m
def uorb (i : ℕ) : Fn := ds uns uL fun s m => uD i s m • upr s m
def upc (z : ℕ) : Fn := HS (upa z) (upA z) (upL z) (uH z)
theorem uea_pos (s) : 0 < uea s := posv_pos _
theorem upa_pos (z) : 0 < upa z := add_pos (uea_pos _) (uea_pos _)
theorem uL_lt (s) : uL s < 6 := by unfold uL; /-> ⊢ min (uL0 s) 3 < 6 -/ omega

theorem uorb_on (h : Up.Facts) : ∀ i < 23, ∀ j < 23, ip (uorb i) (uorb j) = if i = j then 1 else 0 := by
  have := schmidt (n := 23) (fun i => ds uns uL fun s m => uC i s m • upr s m) uO uW uU (fun i j => by
    --> i j : ℕ
    --> ⊢ (ip (ds uns uL fun s m => uC i s m • upr s m)) (ds uns uL fun s m => uC j s m • upr s m) = uO i j
    rw [ds_l]; simp only [ds_r]; unfold uO uSC ds
    --> ⊢ ∑ s ∈ range uns, ∑ m ∈ range (nlf (uL s)), (fun s m => uC i s m * ∑ s_1 ∈ range uns, ∑ m_1 ∈ range (nlf (uL s_1)), (fun s_2 m_2 => uC j s_2 m_2 * (ip (upr s m)) (upr s_2 m_2)) s_1 m_1) s m = ∑ s ∈ range uns, ∑ m ∈ range (nlf (uL s)), uC i s m * ∑ r ∈ range uns, ∑ n ∈ range (nlf (uL r)), uC j r n * uS s m r n
    sc s hs; sc m hm; refine congrArg _ ?_; sc r hr; sc n hn
    --> s : ℕ;  hs : s < uns;  m : ℕ;  hm : m < nlf (uL s);  r : ℕ;  hr : r < uns;  n : ℕ
    --> hn : n < nlf (uL r)
    --> ⊢ (fun s_1 m_1 => uC j s_1 m_1 * (ip (upr s m)) (upr s_1 m_1)) r n = uC j r n * uS s m r n
    rw [uS, if_pos ⟨hm, hn⟩]; simp only [upr, ip_Hm (uea_pos _) (uea_pos _)]) (fun i j => by rw [uW]) (fun i p => by rw [uU]) h.1
  --> this : ∀ i < 23, ∀ j < 23, (ip (lc 23 (uU i) fun i => ds uns uL fun s m => uC i s m • upr s m)) (lc 23 (uU j) fun i => ds uns uL fun s m => uC i s m • upr s m) = if i = j then 1 else 0
  simpa only [lc, smul_ds, sum_ds, smul_smul, ← sum_smul, uorb, uD] using this

theorem HS_smul (w a A L c) : HS a A L (fun t u v => w * c t u v) = w • HS a A L c := by simp only [HS, tri, smul_sum, smul_smul]

theorem urho (hB : Base.Facts) : ∑ i ∈ range 23, mu (uorb i) (uorb i) = ∑ z ∈ range unz, upc z := by
  obtain ⟨F, hF⟩ : ∃ F : ℕ → ℕ → Fn, ∀ s r, F s r = ∑ m ∈ range (nlf (uL s)), ∑ n ∈ range (nlf (uL r)), uP s m r n • mu (upr s m) (upr r n) := ⟨_, fun _ _ => rfl⟩
  have sy (s r) : F s r = F r s := by
    rw [hF, hF, sum_comm]; sc n hn; sc m hm; rw [mu_comm]; /-> n : ℕ;  hn : n < nlf (uL r);  m : ℕ;  hm : m < nlf (uL s)  ⊢ uP s m r n • (mu (upr r n)) (upr s m) = uP r n s m • (mu (upr r n)) (upr s m) -/ simp only [uP, mul_comm]
  have e (z) : upc z = (if z % uns < z / uns then (2 : ℝ) else if z % uns = z / uns then 1 else 0) • F (z / uns) (z % uns) := by
    rw [hF]; unfold upr; rw [synth_eq hB (uea_pos _) (uea_pos _) _ _ (uL_lt _) (uL_lt _), ← HS_smul]; /-> ⊢ upc z = HS (uea (z / uns) + uea (z % uns)) (ctr (uea (z / uns)) (uA (z / uns)) (uea (z % uns)) (uA (z % uns))) (uL (z / uns) + uL (z % uns)) fun t u v => … * synth (uea (z / uns)) (uA (z / uns)) (uL (z / uns)) (uea (z % uns)) (uA (z % uns)) (uL (z % uns)) (fun m => uP (z / uns) m (z % uns)) t u v -/ rfl
  simp only [e]
  --> ⊢ … = ∑ x ∈ range unz, (if x % uns < x / uns then 2 else if x % uns = x / uns then 1 else 0) • F (x / uns) (x % uns)
  rw [unz, sum_range_div_mod uns uns fun s r => (if r < s then (2 : ℝ) else if r = s then 1 else 0) • F s r]
  --> ⊢ … = ∑ i ∈ range uns, ∑ j ∈ range uns, (if j < i then 2 else if j = i then 1 else 0) • F i j
  trans ∑ s ∈ range uns, ∑ r ∈ range uns, F s r
  --> ⊢ ∑ i ∈ range 23, (mu (uorb i)) (uorb i) = ∑ s ∈ range uns, ∑ r ∈ range uns, F s r
  · simp only [uorb, mu_ds, sum_ds, ← sum_smul, hF]; unfold ds; sc s hs; /-> s : ℕ;  hs : s < uns  ⊢ ∑ m ∈ range (nlf (uL s)), (fun s m => ∑ s_1 ∈ range uns, ∑ m_1 ∈ range (nlf (uL s_1)), (fun s_2 m_2 => (∑ i ∈ range 23, uD i s m * uD i s_2 m_2) • (mu (upr s m)) (upr s_2 m_2)) s_1 m_1) s m = ∑ x ∈ range uns, ∑ m ∈ range (nlf (uL s)), ∑ n ∈ range (nlf (uL x)), uP s m x n • (mu (upr s m)) (upr x n) -/ exact sum_comm
  --> ⊢ ∑ s ∈ range uns, ∑ r ∈ range uns, F s r = …
  apply smul_right_injective Fn (two_ne_zero (α := ℝ))
  --> ⊢ (fun x => 2 • x) (∑ s ∈ range uns, ∑ r ∈ range uns, F s r) = (fun x => 2 • x) (∑ i ∈ range uns, …)
  simp only; rw [two_smul, two_smul]; nth_rw 4 [sum_comm]
  --> ⊢ ∑ s ∈ range uns, ∑ r ∈ range uns, F s r + ∑ s ∈ range uns, ∑ r ∈ range uns, F s r = ∑ i ∈ range uns, … + ∑ y ∈ range uns, ∑ x ∈ range uns, (if y < x then 2 else if y = x then 1 else 0) • F x y
  simp only [← sum_add_distrib]; sc s hs; sc r hr
  --> s : ℕ;  hs : s < uns;  r : ℕ;  hr : r < uns
  --> ⊢ F s r + F s r = (if r < s then 2 else if r = s then 1 else 0) • F s r + (if s < r then 2 else if s = r then 1 else 0) • F r s
  rw [sy r s]; /-> ⊢ F s r + F s r = … + … • F s r -/ split_ifs <;> first | omega | module

theorem ulin (φ : Fn →ₗ[ℝ] ℝ) : φ (∑ z ∈ range unz, upc z) =
    ∑ z ∈ range unz, if z % uns ≤ z / uns then tri (upL z) fun t u v => uH z t u v * φ (H (upa z) (upA z) t u v) else 0 := by
  rw [map_sum]; sc z hz; rw [upc, HS_r]; split_ifs with h
  --> z : ℕ;  hz : z < unz;  h : z % uns ≤ z / uns
  --> ⊢ (tri (upL z) …) = tri (upL z) fun t u v => uH z t u v * φ (H (upa z) (upA z) t u v)
  · rfl
  --> z : ℕ;  hz : z < unz;  h : ¬z % uns ≤ z / uns
  --> ⊢ (tri (upL z) fun t u v => uH z t u v * φ (H (upa z) (upA z) t u v)) = 0
  · have : uwt z = 0 := by rw [uwt, if_neg (by omega), if_neg (by omega)]
    simp [tri, uH, this]

theorem uJ_le : cou (∑ z ∈ range unz, upc z) (∑ z ∈ range unz, upc z) ≤ (√uJ1 + uJ2) ^ 2 := by
  have e (z y) : cou (upc z) (upc y) = uJ z y := cou_HS (upa_pos z) (upa_pos y) ..
  have s : ∑ z ∈ range unz, upc z = ∑ z ∈ range unz, (if ukp z = 1 then upc z else 0) + ∑ z ∈ range unz, (if ukp z = 1 then 0 else upc z) := by
    rw [← sum_add_distrib]; sc z hz; /-> z : ℕ;  hz : z < unz  ⊢ upc z = (if ukp z = 1 then upc z else 0) + if ukp z = 1 then 0 else upc z -/ split_ifs <;> simp
  refine (sqrt_le_iff.1 ?_).2
  --> ⊢ √((cou (∑ z ∈ range unz, upc z)) (∑ z ∈ range unz, upc z)) ≤ √uJ1 + uJ2
  rw [s]; refine (cou_tri _ _).trans (add_le_add (le_of_eq (congrArg _ ?_)) ?_)
  --> ⊢ (cou (∑ z ∈ range unz, if ukp z = 1 then upc z else 0)) (∑ z ∈ range unz, if ukp z = 1 then upc z else 0) = uJ1
  · rw [form_sums, sum_sym _ _ fun _ _ => cou_comm _ _, uJ1]; sc z hz
    --> z : ℕ;  hz : z < unz
    --> ⊢ (cou (if ukp z = 1 then upc z else 0)) (if ukp z = 1 then upc z else 0) + 2 * ∑ j ∈ range z, (cou (if ukp z = 1 then upc z else 0)) (if ukp j = 1 then upc j else 0) = uJrow z
    unfold uJrow; split_ifs
    --> h✝ : ukp z = 1
    --> ⊢ (cou (upc z)) (upc z) + 2 * ∑ x ∈ range z, (cou (upc z)) (if ukp x = 1 then upc x else 0) = uJ z z + 2 * ∑ y ∈ range z, if ukp y = 1 then uJ z y else 0
    · simp only [apply_ite (cou (upc z)), e, map_zero]
    --> h✝ : ¬ukp z = 1  ⊢ (cou 0) 0 + 2 * ∑ x ∈ range z, (cou 0) (if ukp x = 1 then upc x else 0) = 0
    · simp
  --> ⊢ √((cou (∑ z ∈ range unz, if ukp z = 1 then 0 else upc z)) (∑ z ∈ range unz, if ukp z = 1 then 0 else upc z)) ≤ uJ2
  · refine (le_sum_of_subadditive (fun f => √(cou f f)) (by simp) cou_tri _ _).trans_eq ?_
    --> ⊢ ∑ i ∈ range unz, √((cou (if ukp i = 1 then 0 else upc i)) (if ukp i = 1 then 0 else upc i)) = uJ2
    unfold uJ2; sc z hz; /-> z : ℕ;  hz : z < unz  ⊢ √((cou (if ukp z = 1 then 0 else upc z)) (if ukp z = 1 then 0 else upc z)) = if ukp z = 1 then 0 else √(uJ z z) -/ split_ifs <;> simp [e]

theorem uK_le (hB : Base.Facts) (h : Up.Facts) : 2 * π * (2 * ∑ s ∈ range uns, xpart s - xkin) ≤
    ∑ i ∈ range 23, ∑ j ∈ range 23, cou (mu (uorb i) (uorb j)) (mu (uorb i) (uorb j)) := by
  obtain ⟨x, hx⟩ : ∃ x : ℕ → Fn, ∀ l, x l = Hm (xea (xsh l)) (xA (xsh l)) (xmi l) := ⟨_, fun _ => rfl⟩
  have xp (s) : 0 < xea s := posv_pos _
  have := sum_le_sum (s := range 23) fun i _ => sum_le_sum (s := range 23) fun j _ => poisson (mu (uorb i) (uorb j)) (lc xn (xV i j) x)
  --> this : ∑ i ∈ range 23, ∑ i_1 ∈ range 23, (2 * (ip ((mu (uorb i)) (uorb i_1))) (lc xn (xV i i_1) x) - (cou ((mu (uorb i)) (uorb i_1))) ((mu (uorb i)) (uorb i_1)) / (2 * π)) ≤ ∑ i ∈ range 23, ∑ i_1 ∈ range 23, (kin (lc xn (xV i i_1) x)) (lc xn (xV i i_1) x)
  have e1 : ∑ i ∈ range 23, ∑ j ∈ range 23, kin (lc xn (xV i j) x) (lc xn (xV i j) x) = xkin := by
    unfold xkin; sc i hi; sc j hj; rw [lc_l]; /-> i : ℕ;  hi : i < 23;  j : ℕ;  hj : j < 23  ⊢ ∑ p ∈ range xn, xV i j p * (kin (x p)) (lc xn (xV i j) x) = ∑ l ∈ range xn, xV i j l * ∑ p ∈ range xn, xV i j p * xT l p -/ simp only [lc_r, hx, kin_Hm (xp _) (xp _), xT]
  have e2 (s) : xpart s = ∑ m ∈ range (nlf (uL s)), ∑ l ∈ range xn, ∑ j ∈ range 23, (∑ i ∈ range 23, xV i j l * uD i s m) * pf (x l) (upr s m) (uorb j) := by
    simp only [uorb, ds_r]; unfold xpart ds; simp only; sc m hm; sc l hl; sc j hj
    --> m : ℕ;  hm : m < nlf (uL s);  l : ℕ;  hl : l < xn;  j : ℕ;  hj : j < 23  ⊢ (long)
    by_cases z : xz j l = 0
    --> z : xz j l = 0  ⊢ (long)
    · rw [if_pos z, sum_eq_zero (s := range 23) fun i _ => by rw [xV, if_pos z, zero_mul], zero_mul]
    --> z : ¬xz j l = 0  ⊢ (long)
    rw [if_neg z]; congr 1; sc r hr; sc n hn; congr 1
    --> r : ℕ;  hr : r < uns;  n : ℕ;  hn : n < nlf (uL r)  ⊢ (long)
    have d1 := hB.1 _ (uL_lt s) m hm
    --> d1 : mon m 0 + mon m 1 + mon m 2 ≤ uL s  ⊢ (long)
    have d2 := hB.1 _ (uL_lt r) n hn
    --> d2 : mon n 0 + mon n 1 + mon n 2 ≤ uL r  ⊢ (long)
    have d := h.2.1 l hl
    --> d : ∀ k < 3, xs1 (xo1 l + mon (xmi l) k) = xsh l ∧ xt1 (xo1 l + mon (xmi l) k) = mon (xmi l) k
    --> ⊢ (long)
    rw [if_pos hn, pf_eq, hx]; unfold upr Hm; rw [ip_HHH (uea_pos _) (uea_pos _) (xp _)]
    simp only [d 0 (by omega), d 1 (by omega), d 2 (by omega), tr1, uE]
    refine congrArg₂ _ (congrArg₂ _ ?_ ?_) ?_ <;> sc t ht <;> rw [if_neg (by omega), if_neg (by omega)]
  have e3 : ∑ i ∈ range 23, ∑ j ∈ range 23, ip (mu (uorb i) (uorb j)) (lc xn (xV i j) x) = ∑ s ∈ range uns, xpart s := by
    simp only [e2, lc_r, ← pf_eq]
    --> ⊢ ∑ x_1 ∈ range 23, ∑ j ∈ range 23, ∑ p ∈ range xn, xV x_1 j p * ((pf (x p)) (uorb x_1)) (uorb j) = ∑ x_1 ∈ range uns, ∑ m ∈ range (nlf (uL x_1)), ∑ l ∈ range xn, ∑ j ∈ range 23, (∑ i ∈ range 23, xV i j l * uD i x_1 m) * ((pf (x l)) (upr x_1 m)) (uorb j)
    have this (i j l) : xV i j l * pf (x l) (uorb i) (uorb j) = ds uns uL fun s m => xV i j l * uD i s m * pf (x l) (upr s m) (uorb j) := by
      rw [uorb, ds_l]; /-> ⊢ (xV i j l * ds uns uL fun s m => uD i s m * ((pf (x l)) (upr s m)) (uorb j)) = … -/ simp only [ds, mul_sum, mul_assoc]
    simp only [this, sum_ds, sum_mul]; unfold ds; sc s hs; sc m hm
    --> s : ℕ;  hs : s < uns;  m : ℕ;  hm : m < nlf (uL s)
    --> ⊢ (fun s m => ∑ a ∈ range 23, ∑ a_1 ∈ range 23, ∑ a_2 ∈ range xn, xV a a_1 a_2 * uD a s m * ((pf (x a_2)) (upr s m)) (uorb a_1)) s m = ∑ x_1 ∈ range xn, ∑ x_2 ∈ range 23, ∑ i ∈ range 23, xV i x_2 x_1 * uD i s m * ((pf (x x_1)) (upr s m)) (uorb x_2)
    refine ((sum_congr rfl fun _ _ => sum_comm).trans sum_comm).trans (sum_congr rfl fun _ _ => sum_comm)
  simp only [sum_sub_distrib, ← sum_div, ← mul_sum, e1, e3] at this
  --> this : 2 * ∑ s ∈ range uns, xpart s - (∑ i ∈ range 23, ∑ i_1 ∈ range 23, …) / (2 * π) ≤ xkin
  rw [mul_comm, ← le_div_iff₀ (by positivity)]; /-> ⊢ 2 * ∑ s ∈ range uns, xpart s - xkin ≤ (∑ i ∈ range 23, …) / (2 * π) -/ linarith

theorem upper_state (hB : Base.Facts) (h : Up.Facts) : ∃ ψ : Config 46 → ℝ, Trial ψ ∧ Pauli 23 ψ ∧ ∫ x, ψ x ^ 2 = 1 ∧
    (molecule 46 23 nuclei).energy ψ + wLam * ∫ x, (∑ i, step wx0 (x i)) * ψ x ^ 2 ≤ upper := by
  have on : Orbitals 23 fun i => (uorb i).f := ⟨fun _ _ => Fn.tr _, uorb_on h⟩
  obtain ⟨a, b, c⟩ := occupy_spec (N := 46) on on rfl
  --> a : Trial (occupy 46 23 (fun i => ↑(uorb i)) fun i => ↑(uorb i))
  --> b : Pauli 23 (occupy 46 23 (fun i => ↑(uorb i)) fun i => ↑(uorb i))
  --> c : ∫ (x : Config 46), occupy 46 23 (fun i => ↑(uorb i)) (fun i => ↑(uorb i)) x ^ 2 = 1
  refine ⟨_, a, b, c, ?_⟩
  --> ⊢ (molecule 46 23 nuclei).energy (occupy 46 23 (fun i => ↑(uorb i)) fun i => ↑(uorb i)) + wLam * ∫ (x : Config 46), (∑ i, step wx0 (x i)) * occupy 46 23 (fun i => ↑(uorb i)) (fun i => ↑(uorb i)) x ^ 2 ≤ upper
  have E1 := (elements_molecule 46 23 nuclei).single on on rfl
  have E2 := (elements_mean (N := 46) (V := fun x => ∑ i, step wx0 (x i)) (c := 0) (v := step wx0) (w := fun _ _ => 0)
    ⟨by simp, by simp, (slow_step _).weight, fun _ _ _ => Weight.const 0⟩).single on on rfl
  have k1 (f : Fn) : form₁ (fun y => -(nuclei.map fun n => n.1 / ‖y - n.2‖).sum) f.f f.f = kin f f - ∑ a ∈ range 10, nucZ a * wi _ (nuc_weight (pt (nucX a))) (mu f f) := by
    simp only [sum_nuclei]
    --> ⊢ form₁ (fun y => -∑ a ∈ range 10, nucZ a / ‖y - pt (nucX a)‖) ↑f ↑f = …
    rw [form₁_self (by fun_prop) f.tr, kin_self, sub_eq_add_neg]; congr 1
    --> ⊢ ∫ (x : Space), (-∑ a ∈ range 10, nucZ a / ‖x - pt (nucX a)‖) * ↑f x ^ 2 = -…
    exact (((HI.sum (range 10) fun a _ => (hi_wi (nuc_weight (pt (nucX a))) (mu f f)).mul (nucZ a)).mul (-1)).congr
      (fun x => by simp only [neg_mul, one_mul, sum_mul, mu_f]; congr 1; scr) (by ring)).2
  --> k1 : ∀ (f : Fn), form₁ (fun y => -(List.map (fun n => n.1 / ‖y - n.2‖) nuclei).sum) ↑f ↑f = (kin f) f - ∑ a ∈ range 10, nucZ a * (wi (fun x => 1 / ‖x - pt (nucX a)‖) ⋯) ((mu f) f)
  have k2 (f g p q : Fn) : ∫ y, ∫ z, (f.f * g.f) y * (p.f * q.f) z / ‖y - z‖ = cou (mu f g) (mu p q) := rfl
  have k3 (f : Fn) : ∫ y, step wx0 y * (f y * f y) = wi _ (slow_step wx0).weight (mu f f) := rfl
  --> k3 : ∀ (f : Fn), ∫ (y : Space), step wx0 y * (↑f y * ↑f y) = (wi (step wx0) ⋯) ((mu f) f)
  have k4 (f g : Fn) : cou (mu f g) (mu g f) = cou (mu f g) (mu f g) := by rw [mu_comm g]
  simp only [k1, k2, form_self, enuc_eq, sum_sub_distrib] at E1
  simp only [k3, mul_zero, integral_zero, sub_self, sum_const_zero, ← map_sum, urho hB] at E2
  --> E2 : ∫ (x : Config 46), (∑ i, step wx0 (x i)) * (occupy 46 23 (fun i => ↑(uorb i)) (fun i => ↑(uorb i)) x * occupy 46 23 (fun i => ↑(uorb i)) (fun i => ↑(uorb i)) x) = 0 + (wi (step wx0) ⋯) (∑ z ∈ range unz, upc z) + (wi (step wx0) ⋯) (∑ z ∈ range unz, upc z) + (0 + 0 + 0 + 0) / 2
  have J := uJ_le
  --> J : (cou (∑ z ∈ range unz, upc z)) (∑ z ∈ range unz, upc z) ≤ (√uJ1 + uJ2) ^ 2
  rw [← urho hB, form_sums] at J
  --> J : ∑ i ∈ range 23, ∑ j ∈ range 23, (cou ((mu (uorb i)) (uorb i))) ((mu (uorb j)) (uorb j)) ≤ (√uJ1 + uJ2) ^ 2
  have K := (uK_le hB h).trans_eq (sum_congr rfl fun i _ => sum_congr rfl fun j _ => (k4 _ _).symm)
  --> K : 2 * π * (2 * ∑ s ∈ range uns, xpart s - xkin) ≤ ∑ i ∈ range 23, ∑ j ∈ range 23, (cou ((mu (uorb i)) (uorb j))) ((mu (uorb j)) (uorb i))
  have T : ∑ i ∈ range 23, kin (uorb i) (uorb i) = ukin := by
    have this (i) : kin (uorb i) (uorb i) = ds uns uL fun s m => ds uns uL fun r n => uD i s m * uD i r n * kin (upr s m) (upr r n) := by
      unfold uorb; rw [ds_l]; simp only [ds_r]; /-> ⊢ (ds uns uL fun s m => uD i s m * ds uns uL fun s_1 m_1 => uD i s_1 m_1 * (kin (upr s m)) (upr s_1 m_1)) = … -/ simp only [ds, mul_sum, mul_assoc]
    simp only [this, sum_ds, ← sum_mul, upr, kin_Hm (uea_pos _) (uea_pos _)]; /-> ⊢ (ds uns uL fun s m => ds uns uL fun s_1 m_1 => (∑ i ∈ range 23, uD i s m * uD i s_1 m_1) * kin3 m (uea s) (uA s 0) (uA s 1) (uA s 2) m_1 (uea s_1) (uA s_1 0) (uA s_1 1) (uA s_1 2)) = ukin -/ rfl
  have N : ∑ i ∈ range 23, ∑ a ∈ range 10, nucZ a * wi _ (nuc_weight (pt (nucX a))) (mu (uorb i) (uorb i)) = unuc := by
    rw [sum_comm, unuc]; sc a ha; rw [← mul_sum, ← map_sum, urho hB, ulin]; simp only [nuc_H (upa_pos _)]; /-> a : ℕ;  ha : a < 10  ⊢ (long) -/ rfl
  --> N : ∑ i ∈ range 23, ∑ a ∈ range 10, nucZ a * (wi (fun x => 1 / ‖x - pt (nucX a)‖) ⋯) ((mu (uorb i)) (uorb i)) = unuc
  have W : wi _ (slow_step wx0).weight (∑ z ∈ range unz, upc z) = uwall := by rw [ulin]; simp only [wall_H (upa_pos _) h.2.2.1.1]; /-> ⊢ (∑ x ∈ range unz, if x % uns ≤ x / uns then tri (upL x) fun t u v => uH x t u v * ((tail t (upa x) (upA x 0 - wx0) + total t (upa x) - tail t (upa x) (upA x 0 + wx0)) * total u (upa x) * total v (upa x)) else 0) = uwall -/ rfl
  --> W : (wi (step wx0) ⋯) (∑ z ∈ range unz, upc z) = uwall
  simp only [sq]
  --> ⊢ … + wLam * ∫ (x : Config 46), (∑ i, step wx0 (x i)) * (… * occupy 46 23 (fun i => ↑(uorb i)) (fun i => ↑(uorb i)) x) ≤ upper
  rw [E1, E2, W, T, N, upper]; linarith
end PA
end
end

-- Module Main
def Main.Facts : Prop :=
  ((-(354.164 : ℝ)) ≤ Numerics.«lower») ∧
  (((Numerics.«upper») < (-(339.6732 : ℝ))) ∧ (((((Numerics.«wk») ^ (2 : ℕ)) / (2 : ℝ)) + ((-(339.6732 : ℝ)) - (-(354.164 : ℝ)))) ≤ (Numerics.«wLam»))) ∧
  True
theorem Facts.Base (h : _root_.Facts) : Base.Facts :=
  ⟨h.1, trivial⟩
theorem Facts.Rad (h : _root_.Facts) : Rad.Facts := …  -- left out, as it's much like another proof
theorem Facts.Bas (h : _root_.Facts) : Bas.Facts := …  -- left out, as it's much like another proof
theorem Facts.One (h : _root_.Facts) : One.Facts := …  -- left out, as it's much like another proof
theorem Facts.Fld (h : _root_.Facts) : Fld.Facts := …  -- left out, as it's much like another proof
theorem Facts.GX (h : _root_.Facts) : GX.Facts :=
  ⟨h.2.2.2.2.2.2.2.2.2.2.2.2.2.2.2.2.2.2.2.2.2.2.2.2.2.2.1, h.2.2.2.2.2.2.2.2.2.2.2.2.2.2.2.2.2.2.2.2.2.2.2.2.2.2.2.1, h.2.2.2.2.2.2.2.2.2.2.2.2.2.2.2.2.2.2.2.2.2.2.2.2.2.2.2.2.1, h.2.2.2.2.2.2.2.2.2.2.2.2.2.2.2.2.2.2.2.2.2.2.2.2.2.2.2.2.2.1, h.2.2.2.2.2.2.2.2.2.2.2.2.2.2.2.2.2.2.2.2.2.2.2.2.2.2.2.2.2.2.1, trivial⟩
theorem Facts.Pair (h : _root_.Facts) : Pair.Facts := …  -- left out, as it's much like another proof
theorem Facts.Frag (h : _root_.Facts) : Frag.Facts := …  -- left out, as it's much like another proof
theorem Facts.Low (h : _root_.Facts) : Low.Facts :=
  ⟨h.2.2.2.2.2.2.2.2.2.2.2.2.2.2.2.2.2.2.2.2.2.2.2.2.2.2.2.2.2.2.2.2.2.2.2.2.2.2.2.2.2.1, h.2.2.2.2.2.2.2.2.2.2.2.2.2.2.2.2.2.2.2.2.2.2.2.2.2.2.2.2.2.2.2.2.2.2.2.2.2.2.2.2.2.2.1, trivial⟩
theorem Facts.Up (h : _root_.Facts) : Up.Facts := …  -- left out, as it's much like another proof
theorem Facts.Main (h : _root_.Facts) : Main.Facts :=
  ⟨h.2.2.2.2.2.2.2.2.2.2.2.2.2.2.2.2.2.2.2.2.2.2.2.2.2.2.2.2.2.2.2.2.2.2.2.2.2.2.2.2.2.2.2.2.2.2.1, h.2.2.2.2.2.2.2.2.2.2.2.2.2.2.2.2.2.2.2.2.2.2.2.2.2.2.2.2.2.2.2.2.2.2.2.2.2.2.2.2.2.2.2.2.2.2.2.1, trivial⟩
section
theorem main : Facts → Claim (-354.164) ∧ ¬Claim (-339.6732) := fun h => by
  --> ⊢ Claim (-354.164) ∧ ¬Claim (-339.6732)
  obtain ⟨l, ⟨u, w⟩, -⟩ := h.Main
  --> l : -354.164 ≤ Numerics.lower;  u : Numerics.upper < -339.6732
  --> w : Numerics.wk ^ 2 / 2 + (-339.6732 - -354.164) ≤ Numerics.wLam
  obtain ⟨ψ, a, b, c, d⟩ := PA.upper_state h.Base h.Up
  --> ψ : QM.Config 46 → ℝ;  a : QM.Trial ψ;  b : Pauli 23 ψ;  c : ∫ (x : QM.Config 46), ψ x ^ 2 = 1
  --> d : (molecule 46 23 nuclei).energy ψ + Numerics.wLam * ∫ (x : QM.Config 46), (∑ i, PA.step Numerics.wx0 (x i)) * ψ x ^ 2 ≤ Numerics.upper
  have := PA.confined (PA.lower_bound h.Base h.Rad h.Bas h.One h.Fld h.GX h.Pair h.Frag h.Low l) h.Up.2.2.1.2.1 h.Up.2.2.1.2.2 (by norm_num) w a b c (d.trans_lt u)
  --> this : -354.164 ≤ ((molecule 46 23 nuclei).confine region).groundEnergy ∧ ((molecule 46 23 nuclei).confine region).groundEnergy < -339.6732
  exact ⟨this.1, not_le.2 this.2⟩
end
```
